# A tetraquark whose strings flip: bounds proved in Lean

## Problem

I want a rigorous lower bound on the ground-state energy of two quarks and two antiquarks in the flip-flop model of confinement. Two straight strings join each quark to an antiquark, in whichever of the two pairings makes their total length least, and the potential is that length. The kinetic energy is the sum of p²/2 over the four particles, in units in which ħ, their mass and the string tension are 1. The particles all differ in flavour, so the wavefunction need have no symmetry. The known value, from my own diffusion Monte Carlo calculation, is 4.6326. Two mesons far apart have 4.6762, so the strings' freedom to flip is just enough to bind a tetraquark, with no long-range force between the mesons.

## Result

The exact value is between 4.6325373772623849 and 4.6325373772674069. The bounds differ by 1.1e-12 of the upper one. The known value quoted above is only approximate.

## The claim in Lean 4

```lean
import Mathlib

open MeasureTheory

abbrev Space := EuclideanSpace ℝ (Fin 3)

/-- The mass of the first quark. The second antiquark has mass 1. -/
noncomputable def firstQuarkMass : ℝ := 1

/-- The mass of the second quark. -/
noncomputable def secondQuarkMass : ℝ := 1

/-- The mass of the first antiquark. -/
noncomputable def antiquarkMass : ℝ := 1

noncomputable def kinetic {N : ℕ} (mass : Fin N → ℝ) (ψ : (Fin N → Space) → ℝ)
    (x : Fin N → Space) : ℝ :=
  ∑ i, ∑ k, fderiv ℝ ψ x (Pi.single i (EuclideanSpace.single k 1)) ^ 2 / (2 * mass i)

/-- Every state of `N` moving particles with potential energy `V` has energy at least `E`. -/
def EnergyAtLeast (N : ℕ) (mass : Fin N → ℝ) (V : (Fin N → Space) → ℝ) (E : ℝ) : Prop :=
  ∀ ψ : (Fin N → Space) → ℝ, ContDiff ℝ (⊤ : ℕ∞) ψ → HasCompactSupport ψ →
    E * ∫ x, ψ x ^ 2 ≤ ∫ x, (kinetic mass ψ x + V x * ψ x ^ 2)

/-- Particles 0 and 1 are the quarks, and 2 and 3 are the antiquarks. -/
noncomputable def stringLength (x : Fin 4 → Space) : ℝ :=
  min (‖x 0 - x 2‖ + ‖x 1 - x 3‖) (‖x 0 - x 3‖ + ‖x 1 - x 2‖)

def Claim (bound : ℝ) : Prop :=
  EnergyAtLeast 4 ![firstQuarkMass, secondQuarkMass, antiquarkMass, 1] stringLength bound
```

## Numerical facts

These assertions were checked in ball arithmetic. The proof assumes them, as the proposition `Facts` about exact real numbers, with their definitions in the namespace `Numerics`. A body of `...` stands for an array in the certificate.

```python
bits = 384
sides = 1
levels = 5
alpha = real(4)
Lm = real(4)
Lq = real(2)
energy = real(46325373772623849 / 10000000000000000)
upper = real(46325373772674069 / 10000000000000000)
ceiling = real(75901 / 16384)
gap = real(421 / 2048)
scale = real(152587890625)

def beta(l: Nat) -> Real:
    return (((real(5 / 4) if l < 1 else real(5)) if l < 2 else (real(20) if l < 3 else real(112))) if l < 4 else ((real(4) if l < 5 else real(5 / 4)) if l < 6 else real(5 / 4)))

def weight(i: Nat) -> Real:
    return ((real(1) if i < 1 else real(-3 / 8)) if i < 2 else (real(3 / 64) if i < 3 else real(0)))

# Left out here: 25 repetitive lines, which define textx0x0x0, textx0x0x1, textx0x0x2, textx0x0x3, textx0x0x4, textx0x0x5, textx0x0x6, textx0x0x7, textx0x0x8, textx0x0x9, textx0x0x10, textx0x0x11.

def textx0x0(i: Nat) -> Nat:
    return (((textx0x0x0(i) if i < 12 else (textx0x0x1(i) if i < 24 else textx0x0x2(i))) if i < 36 else (textx0x0x3(i) if i < 48 else (textx0x0x4(i) if i < 60 else textx0x0x5(i)))) if i < 72 else ((textx0x0x6(i) if i < 84 else (textx0x0x7(i) if i < 96 else textx0x0x8(i))) if i < 108 else (textx0x0x9(i) if i < 120 else (textx0x0x10(i) if i < 132 else textx0x0x11(i)))))
# Left out here: 286 repetitive lines, which define textx0x1x0, textx0x1x1, textx0x1x2, textx0x1x3, textx0x1x4, textx0x1x5, textx0x1x6, textx0x1x7, textx0x1x8, textx0x1x9, textx0x1x10, textx0x1x11 and more.

def textx0(i: Nat) -> Nat:
    return (((textx0x0(i) if i < 144 else (textx0x1(i) if i < 288 else textx0x2(i))) if i < 432 else (textx0x3(i) if i < 576 else (textx0x4(i) if i < 720 else textx0x5(i)))) if i < 864 else ((textx0x6(i) if i < 1008 else (textx0x7(i) if i < 1152 else textx0x8(i))) if i < 1296 else (textx0x9(i) if i < 1440 else (textx0x10(i) if i < 1584 else textx0x11(i)))))
# Left out here: 50 repetitive lines, which define textx1x0x0, textx1x0x1, textx1x0x2, textx1x0x3, textx1x0x4, textx1x0x5, textx1x0x6, textx1x0x7, textx1x0x8, textx1x0x9, textx1x0x10, textx1x0x11 and more.

def textx1x1(i: Nat) -> Nat:
    return (((textx1x1x0(i) if i < 1884 else (textx1x1x1(i) if i < 1896 else textx1x1x2(i))) if i < 1908 else (textx1x1x3(i) if i < 1920 else (textx1x1x4(i) if i < 1932 else textx1x1x5(i)))) if i < 1944 else ((textx1x1x6(i) if i < 1956 else (textx1x1x7(i) if i < 1968 else textx1x1x8(i))) if i < 1980 else (textx1x1x9(i) if i < 1992 else (textx1x1x10(i) if i < 2004 else textx1x1x11(i)))))
# Left out here: 208 repetitive lines, which define textx1x2x0, textx1x2x1, textx1x2x2, textx1x2x3, textx1x2x4, textx1x2x5, textx1x2x6, textx1x2x7, textx1x2x8, textx1x2x9, textx1x2x10, textx1x2x11 and more.

def textx1x10(i: Nat) -> Nat:
    return (1056800 if i < 3169 else (4611686018427387906 if i < 3170 else 1048608))
def textx1(i: Nat) -> Nat:
    return (((textx1x0(i) if i < 1872 else textx1x1(i)) if i < 2016 else (textx1x2(i) if i < 2160 else (textx1x3(i) if i < 2304 else textx1x4(i)))) if i < 2448 else ((textx1x5(i) if i < 2592 else (textx1x6(i) if i < 2736 else textx1x7(i))) if i < 2880 else (textx1x8(i) if i < 3024 else (textx1x9(i) if i < 3168 else textx1x10(i)))))
def text(i: Nat) -> Nat:
    return (textx0(i) if i < 1728 else textx1(i))
def entryx0x0(i: Nat) -> Nat:
    return ((0 if i < 3 else (0 if i < 4 else (0 if i < 5 else 3))) if i < 6 else (0 if i < 9 else (0 if i < 10 else (49 if i < 11 else 72))))
def entryx0x1(i: Nat) -> Nat:
    return ((0 if i < 15 else (128 if i < 16 else (147 if i < 17 else 184))) if i < 18 else ((0 if i < 19 else (0 if i < 20 else 254)) if i < 21 else (273 if i < 22 else (300 if i < 23 else 335))))
def entryx0x2(i: Nat) -> Nat:
    return (((0 if i < 25 else (373 if i < 26 else 392)) if i < 27 else (413 if i < 28 else (444 if i < 29 else 473))) if i < 30 else ((22 if i < 31 else (95 if i < 32 else 219)) if i < 33 else (354 if i < 34 else (510 if i < 35 else 533))))
def entryx0x3(i: Nat) -> Nat:
    return (((574 if i < 37 else (643 if i < 38 else 662)) if i < 39 else (0 if i < 40 else (694 if i < 41 else 711))) if i < 42 else ((716 if i < 43 else (721 if i < 44 else 726)) if i < 45 else (779 if i < 46 else (798 if i < 47 else 731))))
def entryx0x4(i: Nat) -> Nat:
    return (((738 if i < 49 else (745 if i < 50 else 770)) if i < 51 else (681 if i < 52 else 0)) if i < 54 else 0)
def entryx0x5(i: Nat) -> Nat:
    return ((0 if i < 63 else (0 if i < 64 else (893 if i < 65 else 0))) if i < 66 else (0 if i < 69 else (0 if i < 70 else (0 if i < 71 else 945))))
def entryx0x6(i: Nat) -> Nat:
    return (((968 if i < 73 else 0) if i < 75 else 0) if i < 78 else ((1062 if i < 79 else (1081 if i < 80 else 1118)) if i < 81 else 0))
def entryx0x7(i: Nat) -> Nat:
    return (((0 if i < 85 else (1198 if i < 86 else 1217)) if i < 87 else (1244 if i < 88 else (1279 if i < 89 else 0))) if i < 90 else ((0 if i < 91 else (0 if i < 92 else 1343)) if i < 93 else (1362 if i < 94 else (1383 if i < 95 else 1414))))
def entryx0x8(i: Nat) -> Nat:
    return (((1443 if i < 97 else 0) if i < 99 else (1547 if i < 100 else (1570 if i < 101 else 1607))) if i < 102 else ((1646 if i < 103 else (1689 if i < 104 else 1732)) if i < 105 else (0 if i < 106 else (858 if i < 107 else 912))))
def entryx0x9(i: Nat) -> Nat:
    return (((991 if i < 109 else (1153 if i < 110 else 1298)) if i < 111 else (1480 if i < 112 else (803 if i < 113 else 893))) if i < 114 else 0)
def entryx0x10(i: Nat) -> Nat:
    return (((945 if i < 121 else (968 if i < 122 else 0)) if i < 123 else 0) if i < 126 else ((0 if i < 127 else (1062 if i < 128 else 1081)) if i < 129 else (1118 if i < 130 else 0)))
def entryx0x11(i: Nat) -> Nat:
    return (((0 if i < 133 else (0 if i < 134 else 1198)) if i < 135 else (1217 if i < 136 else (1244 if i < 137 else 1279))) if i < 138 else (0 if i < 141 else (1343 if i < 142 else (1362 if i < 143 else 1383))))
def entryx0(i: Nat) -> Nat:
    return (((entryx0x0(i) if i < 12 else (entryx0x1(i) if i < 24 else entryx0x2(i))) if i < 36 else (entryx0x3(i) if i < 48 else (entryx0x4(i) if i < 60 else entryx0x5(i)))) if i < 72 else ((entryx0x6(i) if i < 84 else (entryx0x7(i) if i < 96 else entryx0x8(i))) if i < 108 else (entryx0x9(i) if i < 120 else (entryx0x10(i) if i < 132 else entryx0x11(i)))))
# Left out here: 22 repetitive lines, which define entryx1x0, entryx1x1, entryx1x2, entryx1x3, entryx1x4, entryx1x5, entryx1x6, entryx1x7, entryx1x8, entryx1x9, entryx1x10.

def entryx1x11(i: Nat) -> Nat:
    return (((1118 if i < 277 else 0) if i < 279 else (0 if i < 280 else (0 if i < 281 else 1198))) if i < 282 else ((1217 if i < 283 else (1244 if i < 284 else 1279)) if i < 285 else 0))
def entryx1(i: Nat) -> Nat:
    return (((entryx1x0(i) if i < 156 else (entryx1x1(i) if i < 168 else entryx1x2(i))) if i < 180 else (entryx1x3(i) if i < 192 else (entryx1x4(i) if i < 204 else entryx1x5(i)))) if i < 216 else ((entryx1x6(i) if i < 228 else (entryx1x7(i) if i < 240 else entryx1x8(i))) if i < 252 else (entryx1x9(i) if i < 264 else (entryx1x10(i) if i < 276 else entryx1x11(i)))))
def entryx2x0(i: Nat) -> Nat:
    return (((1343 if i < 289 else (1362 if i < 290 else 1383)) if i < 291 else (1414 if i < 292 else (1443 if i < 293 else 0))) if i < 294 else ((0 if i < 295 else (1547 if i < 296 else 1570)) if i < 297 else (1607 if i < 298 else (1646 if i < 299 else 1689))))
def entryx2x1(i: Nat) -> Nat:
    return (((1732 if i < 301 else (0 if i < 302 else 2931)) if i < 303 else (2956 if i < 304 else (2989 if i < 305 else 3046))) if i < 306 else ((3085 if i < 307 else (3122 if i < 308 else 2888)) if i < 309 else 0))
def entryx2(i: Nat) -> Nat:
    return (((entryx2x0(i) if i < 300 else (entryx2x1(i) if i < 312 else 0)) if i < 324 else 0) if i < 360 else 0)
def entry(i: Nat) -> Nat:
    return ((entryx0(i) if i < 144 else entryx1(i)) if i < 288 else (entryx2(i) if i < 432 else 0))
def word(n: Nat, i: Nat) -> Nat:
    return text(entry(n) + i)

# Polynomials in six variables are held in numbered registers h = 64 * side + r. Each has a list of channels, which are
# monomials in the last four variables, and each channel has a dense polynomial in the first two.
#   r = 0: the constant 1       1: W       2..9: parts of the local energy of exp(-W)       10: D       11: the pointwise inequality
#   16 + l: term l of the trial function       24 + l: a copy of it       32 + l: rho (H - E) applied to it
#   23, 31, 15: a rough trial function that bounds the norm, a copy of it, and rho times it
def channels() -> Nat: ...
def inputs() -> Nat: ...
def most(i: Nat) -> Nat: ...
def nch(h: Nat) -> Nat: ...
def nj(h: Nat) -> Nat: ...
def nk(h: Nat) -> Nat: ...
def top(h: Nat) -> Nat: ...
def first(h: Nat) -> Nat: ...
def owner(g: Nat) -> Nat: ...
def expo(g: Nat, v: Nat) -> Nat: ...
def mirror(g: Nat) -> Nat: ...
def page(h: Nat) -> Nat: ...
def index(p: Nat, i: Nat, l: Nat, k: Nat, n: Nat) -> Nat: ...
def nbytes(g: Nat, k: Nat) -> Nat: ...
def bstart(g: Nat, k: Nat) -> Nat: ...
def byte(n: Nat) -> Nat: ...
def unit(g: Nat) -> Real: ...

# ---------------------------------------------------------------- The input polynomials
@table(inputs(), most(0), most(1))
def stored(g: Nat, j: Nat, k: Nat) -> Real:
    h = owner(g)
    return sum((real(byte(bstart(g, k) + b * nj(h) + j)) - 128) * real(256) ** b for b in range(nbytes(g, k))) * unit(g) if j < nj(h) and k < nk(h) else 0

@table(most(0), most(0))
def lagm(j: Nat, i: Nat) -> Real:
    return choose(j + 3, i + 3) * (-2 * alpha) ** i / factorial(i) / sqrt(choose(j + 3, 3))

@table(8, most(1), most(1))
def lagq(l: Nat, k: Nat, i: Nat) -> Real:
    return choose(k, i) * (-2 * beta(l)) ** i / factorial(i)

@table(inputs(), most(0), most(1))
def halfway(g: Nat, j: Nat, k: Nat) -> Real:
    return sum(stored(g, j, k + i) * lagq(owner(g) % 8, k + i, k) for i in range(nk(owner(g)) - k)) if j < nj(owner(g)) else 0

@table(inputs(), most(0), most(1))
def raw(g: Nat, j: Nat, k: Nat) -> Real:
    return sum(halfway(g, j + i, k) * lagm(j + i, j) for i in range(nj(owner(g)) - j)) if k < nk(owner(g)) else 0

def mate(h: Nat) -> Nat:
    return (h + 64) % (64 * sides)

def degree(g: Nat) -> Nat:
    return 2 * expo(g, 0) + expo(g, 1) + expo(g, 2) + expo(g, 3)

# The trial function's value and slope at q = 0 are defined so that it is exactly C^1.
def edge(n: Nat, d: Nat, g: Nat, o: Nat, j: Nat) -> Real:
    return 0 if n <= j or (j == 0 and d != 0) else (raw(g, j, 0) + raw(o, j, 0)) / 2

def joined(h: Nat, g: Nat, o: Nat, j: Nat, k: Nat) -> Real:
    return edge(nj(h), degree(g), g, o, j) if k == 0 else (raw(g, j, 1) - raw(o, j, 1) + (real(j) + 1 - degree(g)) * edge(nj(h), degree(g), g, o, j + 1) - (alpha - 2 * beta(h % 8)) * edge(nj(h), degree(g), g, o, j)) / 2 if k == 1 else raw(g, j, k)

@table(inputs(), most(0), most(1))
def T0(g: Nat, j: Nat, k: Nat) -> Real:
    return stored(g, j, k) if owner(g) % 64 < 16 else joined(owner(g), g, first(mate(owner(g))) + mirror(g), j, k)

assert 0 < alpha and 0 < Lm and 0 < Lq and 0 < sides and sides < 3 and levels < 8 and energy <= ceiling and all(0 < beta(l) for l in range(8))
assert all(owner(first(h) + c) == h for h in range(64 * sides) for c in range(nch(h)))
assert all(nch(64 * s) == 1 and nj(64 * s) == 1 and nk(64 * s) == 1 and T0(first(64 * s), 0, 0) == 1 and all(expo(first(64 * s), v) == 0 for v in range(4)) for s in range(sides))

def paired(h: Nat, o: Nat) -> Nat:
    return 1 if nch(o) == nch(h) and nj(o) == nj(h) and 1 < nk(h) and 1 < nk(o) and all(mirror(first(h) + c) < nch(h) and mirror(first(h) + mirror(first(h) + c)) == c and expo(first(o) + mirror(first(h) + c), 0) == expo(first(h) + c, 0) and expo(first(o) + mirror(first(h) + c), 1) == expo(first(h) + c, 2) and expo(first(o) + mirror(first(h) + c), 2) == expo(first(h) + c, 1) and expo(first(o) + mirror(first(h) + c), 3) == expo(first(h) + c, 3) for c in range(nch(h))) else 0

assert all(paired(16 + l, mate(16 + l)) == 1 and all(mirror(first(mate(16 + l)) + mirror(first(16 + l) + c)) == c for c in range(nch(16 + l))) for l in range(levels))

# W is C^1 too. Its coefficients are exact, so this can be asserted.
def Wedge(c: Nat, j: Nat) -> Real:
    return T0(first(1) + c, j, 0) if j + 1 < nj(1) else 0

def Wlag(c: Nat, j: Nat) -> Real:
    return (real(j) - degree(first(1) + c)) * Wedge(c, j) - real(j - 1) * Wedge(c, j - 1)

assert paired(1, mate(1)) == 1 and all(degree(first(1) + c) * Wedge(c, 0) == 0 and all(T0(first(1) + c, j, 0) == Wedge(c, j) and T0(first(mate(1)) + mirror(first(1) + c), j, 0) == Wedge(c, j) and T0(first(1) + c, j, 1) + T0(first(mate(1)) + mirror(first(1) + c), j, 1) == Lq / Lm * (Wlag(c, j + 1) - Wlag(c, j)) for j in range(nj(1))) for c in range(nch(1)))
assert all(expo(first(64 * s + 1) + c, 3) == 0 for s in range(sides) for c in range(nch(64 * s + 1)))

# ---------------------------------------------------------------- Differential operators
def der(i: Nat, j: Nat, v: Nat) -> Nat:
    return (1 if v == i else 0) + (1 if v == j else 0)

def fall(n: Nat, d: Nat) -> Nat:
    return prod(n - i for i in range(d))

def flat(h: Nat, a: Nat, v: Nat) -> Nat:
    return a // nk(h) % nj(h) if v == 0 else a % nk(h) if v == 1 else expo(first(h) + a // nk(h) // nj(h), v - 2)

# Multiplier p < 5 is a derivative of W. The others are lists of terms in the data.
def tcount(s: Nat, p: Nat) -> Nat: ...
def tstart(s: Nat, p: Nat) -> Nat: ...
def tcoef(n: Nat, i: Nat) -> Real: ...
def texpo(n: Nat, v: Nat) -> Nat: ...
def parent(s: Nat, p: Nat) -> Nat: ...
def which(s: Nat, p: Nat) -> Nat: ...
def powers(s: Nat, p: Nat, i: Nat) -> Nat: ...
def factor(s: Nat, p: Nat, a: Nat) -> Nat: ...

@table(sides, most(2))
def opA(s: Nat, p: Nat) -> Nat:
    return nch(64 * s + 1) * nj(64 * s + 1) * nk(64 * s + 1) if p < 5 else tcount(s, p)

@table(sides, most(2), most(3))
def opc(s: Nat, p: Nat, a: Nat) -> Real:
    h = 64 * s + 1
    return T0(first(h) + a // nk(h) // nj(h), a // nk(h) % nj(h), a % nk(h)) * flat(h, a, p) if p < 5 else sum(tcoef(tstart(s, p) + a, i) for i in range(6))

@table(sides, most(2), most(3), 6)
def ope(s: Nat, p: Nat, a: Nat, v: Nat) -> Nat:
    return flat(64 * s + 1, a, v) - der(p, 6, v) if p < 5 else texpo(tstart(s, p) + a, v)

# Multipliers 47 to 51 are the five atoms. Multiplier 512 is 1, and each later one is an atom times an earlier one.
# Those below 512 are the expansions of the polynomials in the variables and atoms that `word` spells out.
def expands(s: Nat, p: Nat) -> Nat:
    A = word(512 * s + p, 0) if p < 512 else opA(s, 47 + which(s, p))
    @table(A)
    def c(a: Nat) -> Real:
        return real(word(512 * s + p, 1)) / real(2) ** word(512 * s + p, 2) * ((real(word(512 * s + p, 3 + 2 * a)) - 2 ** 62) * real(2) ** (word(512 * s + p, 4 + 2 * a) // 16 ** 11)) if p < 512 else opc(s, 47 + which(s, p), a)
    @table(A, 6)
    def e(a: Nat, v: Nat) -> Nat:
        return word(512 * s + p, 4 + 2 * a) // 16 ** v % 16 if p < 512 else ope(s, 47 + which(s, p), a, v)
    def via(a: Nat) -> Nat:
        return factor(s, p, a) if p < 512 else parent(s, p)
    def far(n: Nat, a: Nat, b: Nat) -> Nat:
        return sum((ope(s, p, n, v) - (e(a, v) + ope(s, via(a), b, v))) + (e(a, v) + ope(s, via(a), b, v) - ope(s, p, n, v)) for v in range(6))
    return 1 if all(sum(1 if far(n, a, b) == 0 else 0 for n in range(opA(s, p))) == 1 for a in range(A) for b in range(opA(s, via(a)))) and all(opc(s, p, n) == sum(c(a) * opc(s, via(a), b) if far(n, a, b) == 0 else 0 for a in range(A) for b in range(opA(s, via(a)))) for n in range(opA(s, p))) else 0

def find(h: Nat, i: Nat, l: Nat, k: Nat, n: Nat) -> Nat:
    return index(page(h), i % 32, l % 32, k % 32, n % 10)

# Multiplier p times the derivative (u, v) of register h is added to register o.
def src(s: Nat, p: Nat, u: Nat, v: Nat, h: Nat, o: Nat, a: Nat, c: Nat) -> Nat:
    def back(i: Nat) -> Nat:
        return expo(first(o) + c, i) - ope(s, p, a, i + 2) + der(u, v, i + 2)
    return find(h, back(0), back(1), back(2), back(3)) if sum(ope(s, p, a, i + 2) - expo(first(o) + c, i) for i in range(4)) == 0 else nch(h)

def tgt(s: Nat, p: Nat, u: Nat, v: Nat, h: Nat, o: Nat, a: Nat, c: Nat) -> Nat:
    def forth(i: Nat) -> Nat:
        return expo(first(h) + c, i) - der(u, v, i + 2) + ope(s, p, a, i + 2)
    return find(o, forth(0), forth(1), forth(2), forth(3))

def fits(s: Nat, p: Nat, u: Nat, v: Nat, h: Nat, o: Nat) -> Nat:
    return 1 if all(opc(s, p, a) == 0 or ope(s, p, a, 0) + nj(h) <= nj(o) + der(u, v, 0) and ope(s, p, a, 1) + nk(h) <= nk(o) + der(u, v, 1) and all(nch(h) <= src(s, p, u, v, h, o, a, c) or tgt(s, p, u, v, h, o, a, src(s, p, u, v, h, o, a, c)) == c for c in range(nch(o))) and all(prod(fall(expo(first(h) + c, i), der(u, v, i + 2)) for i in range(4)) == 0 or (tgt(s, p, u, v, h, o, a, c) < nch(o) and src(s, p, u, v, h, o, a, tgt(s, p, u, v, h, o, a, c)) == c and all(expo(first(o) + tgt(s, p, u, v, h, o, a, c), i) == expo(first(h) + c, i) - der(u, v, i + 2) + ope(s, p, a, i + 2) for i in range(4))) for c in range(nch(h))) for a in range(opA(s, p))) else 0

def gather0(s: Nat, p: Nat, u: Nat, v: Nat, h: Nat, o: Nat, c: Nat, j: Nat, k: Nat) -> Real:
    def term(a: Nat, b: Nat, J: Nat, K: Nat) -> Real:
        return opc(s, p, a) * (fall(J, der(u, v, 0)) * fall(K, der(u, v, 1)) * prod(fall(expo(first(h) + b, i), der(u, v, i + 2)) for i in range(4))) * T0(first(h) + b, J, K) if ope(s, p, a, 0) <= j and ope(s, p, a, 1) <= k and J < nj(h) and K < nk(h) and b < nch(h) else 0
    return sum(term(a, src(s, p, u, v, h, o, a, c), j - ope(s, p, a, 0) + der(u, v, 0), k - ope(s, p, a, 1) + der(u, v, 1)) for a in range(opA(s, p)))

# Register r is the sum of steps(r) such terms. Term n has the multiplier mult(r, n), the derivative (du, dv) and the input arg(r, n).
def steps(r: Nat) -> Nat:
    return 0 if r < 2 else 5 if r < 7 else 31 if r == 7 else 2 if r == 8 or r == 10 else 1 if r == 9 or r == 15 or r == 31 else 0 if r < 24 or 40 <= r or levels <= r % 8 else 1 if r < 32 else 49

def du(r: Nat, n: Nat) -> Nat:
    return n % 5 if r < 8 and n < 30 else 6 if r < 32 else n % 7

def dv(r: Nat, n: Nat) -> Nat:
    return n // 5 if r == 7 and n < 25 else 6 if r < 32 else n // 7

def mult(r: Nat, n: Nat) -> Nat:
    return 5 + min(r - 2, n) + 5 * max(r - 2, n) if r < 7 else (5 + min(n // 5, n % 5) + 5 * max(n // 5, n % 5) if n < 25 else 5 + n) if r == 7 else 20 + 2 * r + n if r < 11 else 45 if r == 15 else 46 if r < 32 else 64 + 49 * (r - 32) + n

def arg(r: Nat, n: Nat) -> Nat:
    return (1 if n < 30 else 0) if r < 8 else n if r < 11 else 16 + r % 8

assert all(fits(s, mult(r, n), du(r, n), dv(r, n), 64 * s + arg(r, n), 64 * s + r) == 1 for s in range(sides) for r in range(64) for n in range(steps(r)))

def stage1(s: Nat, r: Nat, c: Nat, j: Nat, k: Nat) -> Real:
    return sum(gather0(s, mult(r, n), du(r, n), dv(r, n), 64 * s + arg(r, n), 64 * s + r, c, j, k) for n in range(steps(r)))

@table(channels(), most(0), most(1))
def T1(g: Nat, j: Nat, k: Nat) -> Real:
    return stage1(owner(g) // 64, owner(g) % 64, g - first(owner(g)), j, k) if j < nj(owner(g)) and k < nk(owner(g)) else 0

# ---------------------------------------------------------------- The pointwise inequalities
def gather1(s: Nat, p: Nat, h: Nat, o: Nat, c: Nat, j: Nat, k: Nat) -> Real:
    def term(a: Nat, b: Nat, J: Nat, K: Nat) -> Real:
        return opc(s, p, a) * (fall(J, der(6, 6, 0)) * fall(K, der(6, 6, 1)) * prod(fall(expo(first(h) + b, i), der(6, 6, i + 2)) for i in range(4))) * T1(first(h) + b, J, K)
    return sum(term(a, src(s, p, 6, 6, h, o, a, c), j - ope(s, p, a, 0) + der(6, 6, 0), k - ope(s, p, a, 1) + der(6, 6, 1)) if ope(s, p, a, 0) <= j and ope(s, p, a, 1) <= k and j - ope(s, p, a, 0) + der(6, 6, 0) < nj(h) and k - ope(s, p, a, 1) + der(6, 6, 1) < nk(h) and src(s, p, 6, 6, h, o, a, c) < nch(h) else 0 for a in range(opA(s, p)))

assert all(fits(s, n if n < 5 else 37 + n, 6, 6, 64 * s + (n + 2), 64 * s + 11) == 1 for s in range(sides) for n in range(8))

@table(sides, 2, most(4), most(0), most(1))
def T2(s: Nat, o: Nat, c: Nat, j: Nat, k: Nat) -> Real:
    return (T1(first(64 * s + 10) + c, j, k) if o == 0 else sum(gather1(s, n if n < 5 else 37 + n, 64 * s + (n + 2), 64 * s + 11, c, j, k) for n in range(8))) if c < nch(64 * s + (10 + o)) and j < nj(64 * s + (10 + o)) and k < nk(64 * s + (10 + o)) else 0

# Partition p cuts an interval into cells, for Bernstein polynomials of one degree.
def cut(p: Nat, i: Nat) -> Real: ...
def cells(p: Nat) -> Nat: ...
def deg(p: Nat) -> Nat: ...
def part(s: Nat, o: Nat, i: Nat) -> Nat: ...
def refine(s: Nat, o: Nat, f: Nat, g: Nat, i: Nat) -> Nat: ...
def pattern(p: Nat, i: Nat) -> Nat: ...
def width(s: Nat, o: Nat) -> Nat: ...
def gstart(s: Nat, o: Nat, g: Nat) -> Nat: ...
def gsize(s: Nat, o: Nat, g: Nat) -> Nat: ...

def count(p: Nat) -> Nat:
    return cells(p) * (deg(p) + 1)

@table(most(7), most(7))
def binom(n: Nat, k: Nat) -> Real:
    return choose(n, k)

@table(most(5), most(6), most(7))
def bz(p: Nat, f: Nat, e: Nat) -> Real:
    return sum(cut(p, f // (deg(p) + 1) + 1) ** i * cut(p, f // (deg(p) + 1)) ** (e - i) * binom(e, i) * binom(deg(p) - e, j) if i + j == f % (deg(p) + 1) else 0 for i in range(e + 1) for j in range(deg(p) - e + 1))

def covers(p: Nat, low: Real) -> Nat:
    return 1 if 0 < cells(p) and cut(p, 0) <= low and 1 <= cut(p, cells(p)) else 0

def positive(s: Nat, o: Nat, h: Nat, f: Nat) -> Nat:
    n = width(s, o)
    @table(nch(h), nk(h))
    def r1(c: Nat, k: Nat) -> Real:
        return sum(T2(s, o, c, j, k) * bz(part(s, o, 0), f, j) for j in range(nj(h)))
    def angular(g: Nat, px: Nat, pat: Nat) -> Nat:
        @table(nch(h))
        def r2(c: Nat) -> Real:
            return sum(r1(c, k) * bz(part(s, o, 3 + f), g, k) for k in range(nk(h)))
        def square(fx: Nat, fz: Nat, pe: Nat) -> Nat:
            def r3(c: Nat) -> Real:
                return r2(c) * (bz(px, fx, 2 * expo(first(h) + c, 0) + expo(first(h) + c, 1) + expo(first(h) + c, 2)) * bz(part(s, o, 2), fz, expo(first(h) + c, 3)))
            @table(n, n)
            def r4(k: Nat, l: Nat) -> Real:
                return sum(r3(gstart(s, o, k * n + l) + i) for i in range(gsize(s, o, k * n + l)))
            @table(count(pe), n)
            def r5(fu: Nat, k: Nat) -> Real:
                return sum(r4(k, l) * bz(pe, fu, l) for l in range(n))
            return 1 if covers(pe, 0 if sides == 1 else -1) == 1 and n <= deg(pe) + 1 and all(0 <= sum(r5(fu, k) * bz(pe, fv, k) for k in range(n)) for fu in range(count(pe)) for fv in range(count(pe))) else 0
        return 1 if covers(px, 0) == 1 and all(2 * expo(first(h) + c, 0) + expo(first(h) + c, 1) + expo(first(h) + c, 2) <= deg(px) and expo(first(h) + c, 3) <= deg(part(s, o, 2)) for c in range(nch(h))) and (sides != 1 or (all((expo(first(h) + c, 1) + expo(first(h) + c, 3)) % 2 == 0 and (expo(first(h) + c, 2) + expo(first(h) + c, 3)) % 2 == 0 for c in range(nch(h))))) and all(square(fx, fz, pattern(pat, 2 * fx + fz)) == 1 for fx in range(count(px)) for fz in range(count(part(s, o, 2)))) else 0
    return 1 if covers(part(s, o, 3 + f), 0) == 1 and nk(h) <= deg(part(s, o, 3 + f)) + 1 and all(angular(g, refine(s, o, f, g, 0), refine(s, o, f, g, 1)) == 1 for g in range(count(part(s, o, 3 + f)))) else 0

def nonneg(s: Nat, o: Nat, h: Nat) -> Nat:
    n = width(s, o)
    return 1 if covers(part(s, o, 0), 0) == 1 and covers(part(s, o, 2), -1) == 1 and nj(h) <= deg(part(s, o, 0)) + 1 and (gstart(s, o, 0) == 0 and gstart(s, o, n * n) == nch(h) and all(gstart(s, o, g + 1) == gstart(s, o, g) + gsize(s, o, g) for g in range(n * n)) and all(expo(first(h) + (gstart(s, o, k * n + l) + i), 1) == l and expo(first(h) + (gstart(s, o, k * n + l) + i), 2) == k for k in range(n) for l in range(n) for i in range(gsize(s, o, k * n + l)))) and all(positive(s, o, h, f) == 1 for f in range(count(part(s, o, 0)))) else 0

assert all(nonneg(s, o, 64 * s + (10 + o)) == 1 for s in range(sides) for o in range(2))

# ---------------------------------------------------------------- Integrals
@table(most(9))
def cosm(n: Nat) -> Real:
    return prod((2 * i + 1) / (2 * i + 2) for i in range(n // 2)) if n % 2 == 0 else 0

@table(most(8), most(9))
def xim(h: Nat, n: Nat) -> Real:
    return sum((-1) ** i * choose(h, i) * (1 / (n + 2 * i + 3)) for i in range(h + 1))

@table(2, most(8), most(9) - 2 * most(8))
def etam(kind: Nat, h: Nat, n: Nat) -> Real:
    return sum((-1) ** i * choose(h, i) * ((2 / (n + 2 * i + 1) if (n + 2 * i) % 2 == 0 else 0) if kind == 0 else pi * cosm(n + 2 * i)) for i in range(h + 1))

@table(20, 20, 20)
def azimuth(n: Nat, g: Nat, e: Nat) -> Real:
    return binom(n, g) * cosm(g) * binom(g // 2, e) * (-1) ** e

def mom(kind: Nat, D: Nat, l: Nat, k: Nat, n: Nat, e: Nat) -> Real:
    return sum(azimuth(n, g, e) * xim(g // 2, D + 2 * e) * etam(kind, g // 2, l + (n - g)) * etam(kind, g // 2, k + (n - g)) if g % 2 == 0 else 0 for g in range(n + 1))

def gam(b: Real, n: Nat) -> Real:
    return factorial(n) / b ** (n + 1)

def wt(kind: Nat, i: Nat) -> Real:
    return (real(1) if i == 3 else 0) if kind == 0 else weight(i)

@table(2, most(9))
def radm(kind: Nat, n: Nat) -> Real:
    return sum(wt(kind, i) * gam(alpha + alpha, n + i) for i in range(4))

@table(8, 8, most(9))
def radq(l: Nat, k: Nat, n: Nat) -> Real:
    return gam(beta(l) + beta(k), n)

# Channel b of register o against all of register h. If they are the same, it is against the channels up to b.
def row(kind: Nat, h: Nat, o: Nat, b: Nat) -> Real:
    g = first(o) + b
    G = top(h) + expo(g, 3)
    @table(nk(h) + G, nj(o))
    def z1(k: Nat, j: Nat) -> Real:
        return sum(T1(g, j, i) * radq(h % 8, o % 8, k + i) for i in range(nk(o)))
    @table(nj(h) + G, nk(h) + G)
    def z2(j: Nat, k: Nat) -> Real:
        return sum(radm(kind, j + i) * z1(k, i) for i in range(nj(o)))
    @table(top(h) + 1, G // 2 + 1, nj(h), nk(h))
    def z3(n: Nat, e: Nat, j: Nat, k: Nat) -> Real:
        return sum(binom(n + expo(g, 3) - 2 * e, i) * z2(j + 2 * e + i, k + (n + expo(g, 3) - 2 * e - i)) for i in range(n + expo(g, 3) - 2 * e + 1))
    def pair(a: Nat) -> Real:
        return sum(mom(kind, 2 * (expo(a, 0) + expo(g, 0)) + (expo(a, 1) + expo(g, 1)) + (expo(a, 2) + expo(g, 2)), expo(a, 1) + expo(g, 1), expo(a, 2) + expo(g, 2), expo(a, 3) + expo(g, 3), e) * sum(T1(a, j, k) * z3(expo(a, 3), e, j, k) for j in range(nj(h)) for k in range(nk(h))) for e in range((expo(a, 3) + expo(g, 3)) // 2 + 1))
    return 2 * sum(pair(first(h) + a) for a in range(b)) + pair(first(h) + b) if h == o else sum(pair(first(h) + a) for a in range(nch(h)))

# The same integrals, with the sums over the powers of R, x and y in register o done one at a time. This is for its channels with w^n.
def ycount(o: Nat, n: Nat) -> Nat: ...
def xcount(o: Nat, n: Nat, y: Nat) -> Nat: ...
def rcount(o: Nat, n: Nat, y: Nat, x: Nat) -> Nat: ...
def rstart(o: Nat, n: Nat, y: Nat, x: Nat) -> Nat: ...
def xypower(o: Nat, n: Nat, i: Nat) -> Nat: ...
def span(h: Nat, i: Nat) -> Nat: ...
def method(h: Nat, o: Nat) -> Nat: ...

def rpower(g: Nat) -> Nat:
    return 2 * expo(g, 0) + expo(g, 1) + expo(g, 2)

def layer(kind: Nat, h: Nat, o: Nat, n: Nat) -> Real:
    G = top(h) + n
    @table(ycount(o, n), ycount(o, n), span(o, 4), nk(h) + G, nj(o))
    def z1(y: Nat, x: Nat, r: Nat, k: Nat, j: Nat) -> Real:
        return sum(T1(first(o) + (rstart(o, n, y, x) + r), j, i) * radq(h % 8, o % 8, k + i) for i in range(nk(o))) if r < rcount(o, n, y, x) else 0
    @table(ycount(o, n), ycount(o, n), nj(h) + G, nk(h) + G, span(o, 4))
    def z2(y: Nat, x: Nat, j: Nat, k: Nat, r: Nat) -> Real:
        return sum(radm(kind, j + i) * z1(y, x, r, k, i) for i in range(nj(o))) if r < rcount(o, n, y, x) else 0
    @table(nj(h) + G, nk(h) + G, ycount(o, n), G // 2 + 1, span(h, 2) + G // span(h, 0), ycount(o, n))
    def y1(j: Nat, k: Nat, y: Nat, u: Nat, d: Nat, x: Nat) -> Real:
        return sum(xim(u, span(h, 1) + span(h, 0) * d + rpower(first(o) + (rstart(o, n, y, x) + r))) * z2(y, x, j, k, r) for r in range(rcount(o, n, y, x)))
    @table(nj(h) + G, nk(h) + G, G // 2 + 1, span(h, 2) + G // span(h, 0), span(h, 3), ycount(o, n))
    def y2(j: Nat, k: Nat, u: Nat, d: Nat, l: Nat, y: Nat) -> Real:
        return sum(etam(kind, u, span(h, 0) * l + xypower(o, n, x) + n - 2 * u) * y1(j, k, y, u, d, x) for x in range(xcount(o, n, y)))
    @table(nj(h) + G, nk(h) + G, nch(h), G // 2 + 1)
    def y3(j: Nat, k: Nat, c: Nat, e: Nat) -> Real:
        a = first(h) + c
        return sum(azimuth(expo(a, 3) + n, g, e) * sum(etam(kind, g // 2, expo(a, 2) + xypower(o, n, y) + (expo(a, 3) + n - g)) * y2(j, k, g // 2, (rpower(a) + 2 * e - span(h, 1)) // span(h, 0), (expo(a, 1) + expo(a, 3)) // span(h, 0), y) for y in range(ycount(o, n))) if g % 2 == 0 and e <= g // 2 else 0 for g in range(expo(a, 3) + n + 1))
    return sum(T1(first(h) + c, j, k) * sum(binom(expo(first(h) + c, 3) + n - 2 * e, i) * y3(j + 2 * e + i, k + (expo(first(h) + c, 3) + n - 2 * e - i), c, e) for i in range(expo(first(h) + c, 3) + n - 2 * e + 1)) for c in range(nch(h)) for e in range((expo(first(h) + c, 3) + n) // 2 + 1) for j in range(nj(h)) for k in range(nk(h)))

def ordered(kind: Nat, h: Nat, o: Nat) -> Real:
    return sum(row(kind, h, o, b) for b in range(nch(o))) if method(h, o) == 1 else sum(0 if ycount(o, i * 4 + n) == 0 else layer(kind, h, o, i * 4 + n) for i in range(3) for n in range(4))

def inner(kind: Nat, h: Nat, o: Nat) -> Real:
    return ordered(kind, o, h) if method(h, o) == 0 else ordered(kind, h, o)

# The multipliers are what `word` says, and the loops of `layer` visit every channel once.
assert all(opA(s, 512) == 1 and opc(s, 512, 0) == 1 and all(ope(s, 512, 0, v) == 0 and powers(s, 512, v) == 0 for v in range(6)) and all(p < 5 or p == 512 or expands(s, p) == 1 for p in range(most(2))) and 512 < most(2) and all(p <= 512 or (512 <= parent(s, p) and parent(s, p) < p and which(s, p) < 5 and all(powers(s, p, i) == powers(s, parent(s, p), i) + (1 if i == which(s, p) else 0) for i in range(5))) for p in range(most(2))) and all(512 <= factor(s, p, a) and factor(s, p, a) < most(2) and all(powers(s, factor(s, p, a), i) == word(512 * s + p, 4 + 2 * a) // 16 ** (i + 6) % 16 for i in range(5)) for p in range(512) for a in range(word(512 * s + p, 0))) for s in range(sides))
assert all(o % 64 < 15 or (span(o, 0) == 1 or span(o, 0) == 2) and all(span(o, 1) <= rpower(first(o) + c) and (rpower(first(o) + c) - span(o, 1)) % span(o, 0) == 0 and (expo(first(o) + c, 1) + expo(first(o) + c, 3)) % span(o, 0) == 0 for c in range(nch(o))) and all(sum(1 if rstart(o, n, y, x) + r == c else 0 for n in range(12) for y in range(ycount(o, n)) for x in range(xcount(o, n, y)) for r in range(rcount(o, n, y, x))) == 1 for c in range(nch(o))) and all(rstart(o, n, y, x) + r < nch(o) and expo(first(o) + (rstart(o, n, y, x) + r), 1) == xypower(o, n, x) and expo(first(o) + (rstart(o, n, y, x) + r), 2) == xypower(o, n, y) and expo(first(o) + (rstart(o, n, y, x) + r), 3) == n for n in range(12) for y in range(ycount(o, n)) for x in range(xcount(o, n, y)) for r in range(rcount(o, n, y, x))) for o in range(64 * sides))

@table(sides)
def variance(s: Nat) -> Real:
    return sum(2 * sum(inner(1, 64 * s + (32 + k), 64 * s + (32 + l)) for k in range(l)) + inner(1, 64 * s + (32 + l), 64 * s + (32 + l)) for l in range(levels))

@table(sides)
def mean(s: Nat) -> Real:
    return sum(inner(0, 64 * s + (24 + k), 64 * s + (32 + l)) for k in range(levels) for l in range(levels))

@table(sides)
def mass(s: Nat) -> Real:
    return 2 * sum(inner(0, 64 * s + 15, 64 * s + (24 + l)) for l in range(levels)) + -1 * inner(0, 64 * s + 15, 64 * s + 31)

# Temple's inequality and the variational principle. The residual registers carry the factor `scale`.
assert levels == 0 or (0 < gap and 0 < scale and show((variance(0) + variance(sides - 1)) / (gap * scale ** 2)) < show((mean(0) + mean(sides - 1)) / scale) and (upper == 0 or (energy < upper and (mean(0) + mean(sides - 1)) / scale < (upper - energy) * show(mass(0) + mass(sides - 1)))))
```

The certificate's arrays, by value or by size: nch: 64; nj: 64; nk: 64; top: 64; first: 64; page: 64; owner: 13866; expo: 13866 × 4; mirror: 13866; index: 30 × 32 × 32 × 32 × 10; tcount: 1 × 1024; tstart: 1 × 1024; parent: 1 × 1024; which: 1 × 1024; tcoef: 13599 × 6; texpo: 13599 × 6; powers: 1 × 1024 × 6; factor: 1 × 512 × 39; inputs = 3171; channels = 13866; nbytes: 3171 × 44; unit: 3171; byte: 9049593; bstart: 3171 × 44; part: 1 × 2 × 183; refine: 1 × 2 × 180 × 168 × 2; width = [[5, 12]]; gsize: 1 × 2 × 1024; pattern: 695 × 150; gstart: 1 × 2 × 1024; cells = [3, 1, 1, 2, 3, 5, 10, 1, 2, 3, 5, 10, 2, 6, 1, 2, 3, 5, 10, 1, 2, 3, 5, 10, 2, 4, 8]; deg = [12, 1, 6, 6, 6, 6, 6, 4, 4, 4, 4, 4, 10, 29, 14, 14, 14, 14, 14, 11, 11, 11, 11, 11, 20, 20, 20]; cut: 27 × 182; ycount: 64 × 12; xcount: 64 × 12 × 32; rcount: 64 × 12 × 32 × 32; rstart: 64 × 12 × 32 × 32; xypower: 64 × 12 × 32; span: 64 × 5; method: 64 × 64; most = [33, 44, 600, 990, 164, 27, 180, 30, 12, 840].

The calls to `show` printed:

```text
[3.957708232116078293790010e-11 +/- 4.16e-36]
[3.926697887232716977170189e-11 +/- 2.74e-36]
[7.947943829793756602191428 +/- 4.19e-25]
```

## Proof

Comments that start with `-->` or `/->` are Lean's own output: what is new in the first goal and its hypotheses before the next tactic, apart from very long entries. In them, … is a subterm that hasn't changed since that goal or hypothesis was last shown.

```lean
/-! # Functions that are absolutely continuous on almost every line, and the Gaussian Poincaré inequality -/
noncomputable section
namespace FF
open MeasureTheory Set Filter Topology ENNReal

def AC (f g : ℝ → ℝ) : Prop := Continuous f ∧ ∃ s : Set ℝ, s.Countable ∧ ∀ t ∉ s, HasDerivAt f (g t) t

lemma AC.ftc {f g : ℝ → ℝ} (h : AC f g) {a b : ℝ} (hi : IntervalIntegrable g volume a b) :
    ∫ t in a..b, g t = f b - f a := by
  obtain ⟨hc, s, hs, hd⟩ := h
  --> hc : Continuous f;  s : Set ℝ;  hs : s.Countable;  hd : ∀ t ∉ s, HasDerivAt f (g t) t
  exact integral_eq_of_hasDerivAt_off_countable f g hs hc.continuousOn (fun x hx => hd x hx.2) hi

def gw (t : ℝ) : ℝ := Real.exp (-(1/2) * t ^ 2)
lemma gw_pos (t : ℝ) : 0 < gw t := Real.exp_pos _
@[fun_prop] lemma gw_cont : Continuous gw := by unfold gw; fun_prop
lemma gw_int : Integrable gw := integrable_exp_neg_mul_sq (by norm_num)
lemma gw_int_pos : 0 < ∫ t, gw t := integral_exp_pos gw_int

lemma hardy_half {f g : ℝ → ℝ} (h : AC f g) (hm : Measurable g) (hi : Integrable fun t => g t ^ 2 * gw t)
    {T : ℝ} (hT : 0 ≤ T) : 0.999 * ∫ t in 0..T, (f t - f 0) ^ 2 * gw t ≤ ∫ t in 0..T, g t ^ 2 * gw t := by
  obtain ⟨hc, s, hs, hd⟩ := h
  --> hc : Continuous f;  s : Set ℝ;  hs : s.Countable;  hd : ∀ t ∉ s, HasDerivAt f (g t) t
  have hg : Integrable fun t => g t * gw t := by
    refine (hi.add gw_int).mono' (hm.mul gw_cont.measurable).aestronglyMeasurable (ae_of_all _ fun t => ?_)
    --> t : ℝ  ⊢ ‖g t * gw t‖ ≤ ((fun t => g t ^ 2 * gw t) + gw) t
    have h0 := gw_pos t
    --> h0 : 0 < gw t
    have : |g t| ≤ g t ^ 2 + 1 := by nlinarith [sq_abs (g t), sq_nonneg (|g t| - 1)]
    simp only [Real.norm_eq_abs, abs_mul, abs_of_pos h0, Pi.add_apply]; /-> ⊢ |g t| * gw t ≤ g t ^ 2 * gw t + gw t -/ nlinarith
  set x : ℝ → ℝ := fun t => (t + 0.0005)⁻¹ with hx
  have hxc : ContinuousOn x (uIcc 0 T) := by
    rw [uIcc_of_le hT]; /-> ⊢ ContinuousOn x (Icc 0 T) -/ exact ContinuousOn.inv₀ (by fun_prop) fun t ht => by have := ht.1; /-> t : ℝ;  ht : t ∈ Icc 0 T;  this : 0 ≤ t  ⊢ t + 5e-4 ≠ 0 -/ positivity
  have hI : IntervalIntegrable (fun t => g t * gw t * (0.9995 * 2 * (f t - f 0) * x t)
      - 0.9995 * (f t - f 0) ^ 2 * gw t * (x t ^ 2 + t * x t)) volume 0 T :=
    (hg.intervalIntegrable.mul_continuousOn (by fun_prop)).sub (ContinuousOn.intervalIntegrable (by fun_prop))
  have key := integral_eq_of_hasDerivAt_off_countable (fun t => 0.9995 * (f t - f 0) ^ 2 * gw t * x t) _ hs
    (by fun_prop) (fun t ht => by
      --> t : ℝ;  ht : t ∈ Ioo (min 0 T) (max 0 T) \ s
      --> ⊢ HasDerivAt (fun t => 0.9995 * (f t - f 0) ^ 2 * gw t * x t) (g t * gw t * (0.9995 * 2 * (f t - f 0) * x t) - 0.9995 * (f t - f 0) ^ 2 * gw t * (x t ^ 2 + t * x t)) t
      have h0 : 0 < t := by have := ht.1.1; /-> this : min 0 T < t -/ rwa [min_eq_left hT] at this
      have h1 := ((((hd t ht.2).sub_const (f 0)).fun_pow 2).const_mul 0.9995).fun_mul
        ((((hasDerivAt_id' t).fun_pow 2).const_mul (-(1/2))).exp) |>.fun_mul
        (((hasDerivAt_id' t).add_const 0.0005).fun_inv (by positivity))
      --> h1 : HasDerivAt (fun i => 0.9995 * (f i - f 0) ^ 2 * Real.exp (-(1 / 2) * i ^ 2) * (i + 5e-4)⁻¹) ((0.9995 * (↑2 * (f t - f 0) ^ (2 - 1) * g t) * Real.exp (-(1 / 2) * t ^ 2) + 0.9995 * (f t - f 0) ^ 2 * (Real.exp (-(1 / 2) * t ^ 2) * (-(1 / 2) * (↑2 * t ^ (2 - 1) * 1)))) * (t + 5e-4)⁻¹ + 0.9995 * (f t - f 0) ^ 2 * Real.exp (-(1 / 2) * t ^ 2) * (-1 / (t + 5e-4) ^ 2)) t
      refine h1.congr_deriv ?_
      --> ⊢ (0.9995 * (↑2 * (f t - f 0) ^ (2 - 1) * g t) * Real.exp (-(1 / 2) * t ^ 2) + 0.9995 * (f t - f 0) ^ 2 * (Real.exp (-(1 / 2) * t ^ 2) * (-(1 / 2) * (↑2 * t ^ (2 - 1) * 1)))) * (t + 5e-4)⁻¹ + 0.9995 * (f t - f 0) ^ 2 * Real.exp (-(1 / 2) * t ^ 2) * (-1 / (t + 5e-4) ^ 2) = … - …
      simp only [gw, hx, div_eq_mul_inv, ← inv_pow]; norm_num; ring) hI
  --> key : ∫ (x_1 : ℝ) in 0..T, g x_1 * gw x_1 * (0.9995 * 2 * (f x_1 - f 0) * x x_1) - 0.9995 * (f x_1 - f 0) ^ 2 * gw x_1 * (x x_1 ^ 2 + x_1 * x x_1) = 0.9995 * (f T - f 0) ^ 2 * gw T * x T - 0.9995 * (f 0 - f 0) ^ 2 * gw 0 * x 0
  have hJ : IntervalIntegrable (fun t => 0.999 * ((f t - f 0) ^ 2 * gw t)) volume 0 T :=
    Continuous.intervalIntegrable (by fun_prop) _ _
  have h2 := intervalIntegral.integral_mono_on hT (hJ.add hI) hi.intervalIntegrable (fun t ht => by
    --> t : ℝ;  ht : t ∈ Icc 0 T
    --> ⊢ 0.999 * ((f t - f 0) ^ 2 * gw t) + (g t * gw t * (0.9995 * 2 * (f t - f 0) * x t) - 0.9995 * (f t - f 0) ^ 2 * gw t * (x t ^ 2 + t * x t)) ≤ g t ^ 2 * gw t
    have h0 := ht.1
    --> h0 : 0 ≤ t
    have h1 : t * x t = 1 - 0.0005 * x t := by simp only [hx]; field_simp; /-> ⊢ t = t + 5e-4 - 5e-4 -/ ring
    have h2 := gw_pos t
    --> h2 : 0 < gw t
    have h3 : 0 ≤ gw t * ((g t - 0.9995 * (f t - f 0) * x t) ^ 2 + (f t - f 0) ^ 2 * (0.9995 * 0.0005 * (x t - 1/2) ^ 2 + 0.0003750625)) := by positivity
    simp only [h1]; /-> ⊢ 0.999 * ((f t - f 0) ^ 2 * gw t) + (… - 0.9995 * (f t - f 0) ^ 2 * gw t * (x t ^ 2 + (1 - 5e-4 * x t))) ≤ g t ^ 2 * gw t -/ linarith)
  --> h2 : ∫ (u : ℝ) in 0..T, 0.999 * ((f u - f 0) ^ 2 * gw u) + (g u * gw u * (0.9995 * 2 * (f u - f 0) * x u) - 0.9995 * (f u - f 0) ^ 2 * gw u * (x u ^ 2 + u * x u)) ≤ ∫ (u : ℝ) in 0..T, g u ^ 2 * gw u
  rw [intervalIntegral.integral_add hJ hI, key, intervalIntegral.integral_const_mul] at h2
  --> h2 : (0.999 * ∫ (x : ℝ) in 0..T, (f x - f 0) ^ 2 * gw x) + (0.9995 * (f T - f 0) ^ 2 * gw T * x T - 0.9995 * (f 0 - f 0) ^ 2 * gw 0 * x 0) ≤ ∫ (u : ℝ) in 0..T, g u ^ 2 * gw u
  have h3 : 0 ≤ 0.9995 * (f T - f 0) ^ 2 * gw T * x T := by have := gw_pos T; simp only [hx]; /-> this : 0 < gw T  ⊢ 0 ≤ 0.9995 * (f T - f 0) ^ 2 * gw T * (T + 5e-4)⁻¹ -/ positivity
  simp only [sub_self] at h2; /-> h2 : … + (… - 0.9995 * 0 ^ 2 * gw 0 * x 0) ≤ ∫ (u : ℝ) in 0..T, g u ^ 2 * gw u -/ linarith

lemma bdd_gw {f : ℝ → ℝ} (hm : Measurable f) {B : ℝ} (hb : ∀ t, |f t| ≤ B) (n : ℕ) : Integrable fun t => f t ^ n * gw t :=
  gw_int.bdd_mul (c := B ^ n) (hm.pow_const n).aestronglyMeasurable (ae_of_all _ fun t => by
    --> ⊢ ‖f t ^ n‖ ≤ B ^ n
    rw [norm_pow]; /-> ⊢ ‖f t‖ ^ n ≤ B ^ n -/ exact pow_le_pow_left₀ (norm_nonneg _) (hb t) n)

lemma hardy {f g : ℝ → ℝ} (h : AC f g) (hm : Measurable g) (hi : Integrable fun t => g t ^ 2 * gw t)
    (hf : Integrable fun t => (f t - f 0) ^ 2 * gw t) :
    0.999 * ∫ t, (f t - f 0) ^ 2 * gw t ≤ ∫ t, g t ^ 2 * gw t := by
  have hn : ∀ t, gw (-t) = gw t := fun t => by simp [gw]
  have h' : AC (fun t => f (-t)) (fun t => -g (-t)) := by
    obtain ⟨hc, s, hs, hd⟩ := h
    --> hc : Continuous f;  s : Set ℝ;  hs : s.Countable;  hd : ∀ t ∉ s, HasDerivAt f (g t) t
    refine ⟨by fun_prop, _, hs.preimage neg_injective, fun t ht => ?_⟩
    --> t : ℝ;  ht : t ∉ Neg.neg ⁻¹' s  ⊢ HasDerivAt (fun t => f (-t)) ((fun t => -g (-t)) t) t
    exact ((hd (-t) ht).comp t (hasDerivAt_neg' t)).congr_deriv (by ring)
  refine le_of_tendsto_of_tendsto ((intervalIntegral_tendsto_integral hf tendsto_neg_atTop_atBot tendsto_id).const_mul _)
    (intervalIntegral_tendsto_integral hi tendsto_neg_atTop_atBot tendsto_id) ?_
  --> ⊢ (fun x => 0.999 * ∫ (x : ℝ) in -x..id x, (f x - f 0) ^ 2 * gw x) ≤ᶠ[atTop] fun i => ∫ (x : ℝ) in -i..id i, g x ^ 2 * gw x
  filter_upwards [eventually_ge_atTop (0:ℝ)] with T hT
  --> T : ℝ;  hT : 0 ≤ T
  --> ⊢ 0.999 * ∫ (x : ℝ) in -T..id T, (f x - f 0) ^ 2 * gw x ≤ ∫ (x : ℝ) in -T..id T, g x ^ 2 * gw x
  have h1 := hardy_half h hm hi hT
  --> h1 : 0.999 * ∫ (t : ℝ) in 0..T, (f t - f 0) ^ 2 * gw t ≤ ∫ (t : ℝ) in 0..T, g t ^ 2 * gw t
  have h2 := hardy_half h' (by fun_prop) (by simpa [hn] using hi.comp_neg) hT
  --> h2 : 0.999 * ∫ (t : ℝ) in 0..T, (f (-t) - f (-0)) ^ 2 * gw t ≤ ∫ (t : ℝ) in 0..T, (-g (-t)) ^ 2 * gw t
  have e1 := intervalIntegral.integral_comp_neg (a := 0) (b := T) fun t => (f t - f 0) ^ 2 * gw t
  --> e1 : ∫ (x : ℝ) in 0..T, (f (-x) - f 0) ^ 2 * gw (-x) = ∫ (x : ℝ) in -T..-0, (f x - f 0) ^ 2 * gw x
  have e2 := intervalIntegral.integral_comp_neg (a := 0) (b := T) fun t => g t ^ 2 * gw t
  --> e2 : ∫ (x : ℝ) in 0..T, g (-x) ^ 2 * gw (-x) = ∫ (x : ℝ) in -T..-0, g x ^ 2 * gw x
  simp only [hn, neg_zero, neg_sq] at e1 e2 h2
  --> e1 : ∫ (x : ℝ) in 0..T, (f (-x) - f 0) ^ 2 * gw x = ∫ (x : ℝ) in -T..0, (f x - f 0) ^ 2 * gw x
  --> e2 : ∫ (x : ℝ) in 0..T, g (-x) ^ 2 * gw x = ∫ (x : ℝ) in -T..0, g x ^ 2 * gw x
  --> h2 : 0.999 * ∫ (t : ℝ) in 0..T, (f (-t) - f 0) ^ 2 * gw t ≤ ∫ (t : ℝ) in 0..T, g (-t) ^ 2 * gw t
  rw [← intervalIntegral.integral_add_adjacent_intervals (b := 0) hf.intervalIntegrable hf.intervalIntegrable,
    ← intervalIntegral.integral_add_adjacent_intervals (b := 0) hi.intervalIntegrable hi.intervalIntegrable]
  --> ⊢ 0.999 * ((∫ (x : ℝ) in -T..0, (f x - f 0) ^ 2 * gw x) + ∫ (x : ℝ) in 0..id T, (f x - f 0) ^ 2 * gw x) ≤ (∫ (x : ℝ) in -T..0, g x ^ 2 * gw x) + ∫ (x : ℝ) in 0..id T, g x ^ 2 * gw x
  simp only [id]; /-> ⊢ 0.999 * (… + ∫ (x : ℝ) in 0..T, (f x - f 0) ^ 2 * gw x) ≤ … + ∫ (x : ℝ) in 0..T, g x ^ 2 * gw x -/ linarith

def avg (f : ℝ → ℝ) : ℝ := (∫ t, f t * gw t) / ∫ t, gw t

lemma avg_le {f : ℝ → ℝ} {B : ℝ} (hb : ∀ t, |f t| ≤ B) : |avg f| ≤ B := by
  rw [avg, abs_div, abs_of_pos gw_int_pos, div_le_iff₀ gw_int_pos, ← integral_const_mul, ← Real.norm_eq_abs]
  --> ⊢ ‖∫ (t : ℝ), f t * gw t‖ ≤ ∫ (a : ℝ), B * gw a
  refine norm_integral_le_of_norm_le (gw_int.const_mul B) (ae_of_all _ fun t => ?_)
  --> t : ℝ  ⊢ ‖f t * gw t‖ ≤ B * gw t
  rw [Real.norm_eq_abs, abs_mul, abs_of_pos (gw_pos t)]; /-> ⊢ |f t| * gw t ≤ B * gw t -/ exact mul_le_mul_of_nonneg_right (hb t) (gw_pos t).le

lemma avg_expand {f : ℝ → ℝ} (hm : Measurable f) {B : ℝ} (hb : ∀ t, |f t| ≤ B) (c : ℝ) :
    ∫ t, (f t - c) ^ 2 * gw t = (∫ t, f t ^ 2 * gw t) + (c ^ 2 - 2 * c * avg f) * ∫ t, gw t := by
  have h1 : Integrable fun t => f t * gw t := by simpa using bdd_gw hm hb 1
  have : ∀ t, (f t - c) ^ 2 * gw t = f t ^ 2 * gw t + (c ^ 2 * gw t - 2 * c * (f t * gw t)) := fun t => by ring
  simp only [this]
  --> ⊢ ∫ (t : ℝ), f t ^ 2 * gw t + (c ^ 2 * gw t - 2 * c * (f t * gw t)) = …
  rw [integral_add (bdd_gw hm hb 2) (by exact (gw_int.const_mul _).sub (h1.const_mul _)),
    integral_sub (gw_int.const_mul _) (h1.const_mul _), integral_const_mul, integral_const_mul, avg]
  --> ⊢ (∫ (a : ℝ), f a ^ 2 * gw a) + ((c ^ 2 * ∫ (a : ℝ), gw a) - 2 * c * ∫ (a : ℝ), f a * gw a) = (∫ (t : ℝ), f t ^ 2 * gw t) + (c ^ 2 - 2 * c * ((∫ (t : ℝ), f t * gw t) / ∫ (t : ℝ), gw t)) * ∫ (t : ℝ), gw t
  have := gw_int_pos; /-> this : 0 < ∫ (t : ℝ), gw t -/ field_simp

lemma poincare_step {f g h : ℝ → ℝ} (H : AC f g) (hm : Measurable g) (hh : Measurable h) {B : ℝ}
    (hb : ∀ t, |f t| ≤ B) (hb' : ∀ t, |h t| ≤ B) :
    ∫⁻ t, ENNReal.ofReal ((f t - avg h) ^ 2 * gw t) ≤ ∫⁻ t, ENNReal.ofReal ((g t ^ 2 / 0.999 + (f t - h t) ^ 2) * gw t) := by
  have hf := H.1.measurable
  --> hf : Measurable f
  have p1 : ∀ t, 0 ≤ (g t ^ 2 / 0.999 + (f t - h t) ^ 2) * gw t := fun t => by have := gw_pos t; /-> t : ℝ;  this : 0 < gw t  ⊢ 0 ≤ (g t ^ 2 / 0.999 + (f t - h t) ^ 2) * gw t -/ positivity
  have p2 : ∀ (k : ℝ → ℝ) t, 0 ≤ k t ^ 2 * gw t := fun k t => by have := gw_pos t; /-> k : ℝ → ℝ;  t : ℝ;  this : 0 < gw t  ⊢ 0 ≤ k t ^ 2 * gw t -/ positivity
  by_cases hi : ∫⁻ t, ENNReal.ofReal ((g t ^ 2 / 0.999 + (f t - h t) ^ 2) * gw t) = ∞
  --> hi : ∫⁻ (t : ℝ), ENNReal.ofReal ((g t ^ 2 / 0.999 + (f t - h t) ^ 2) * gw t) = ∞
  · rw [hi]; /-> ⊢ ∫⁻ (t : ℝ), ENNReal.ofReal ((f t - avg h) ^ 2 * gw t) ≤ ∞ -/ exact le_top
  --> hi : ¬∫⁻ (t : ℝ), ENNReal.ofReal ((g t ^ 2 / 0.999 + (f t - h t) ^ 2) * gw t) = ∞
  replace hi := (lintegral_ofReal_ne_top_iff_integrable (Measurable.aestronglyMeasurable (by fun_prop)) (ae_of_all _ p1)).1 hi
  --> hi : Integrable (fun a => (g a ^ 2 / 0.999 + (f a - h a) ^ 2) * gw a) volume
  have b1 : ∀ t, |f t - h t| ≤ B + B := fun t => (abs_sub _ _).trans (add_le_add (hb t) (hb' t))
  have i1 := bdd_gw (f := fun t => f t - h t) (by fun_prop) b1 2
  --> i1 : Integrable (fun t => (f t - h t) ^ 2 * gw t) volume
  have i2 : ∀ c, Integrable fun t => (f t - c) ^ 2 * gw t := fun c =>
    bdd_gw (f := fun t => f t - c) (by fun_prop) (fun t => (abs_sub _ _).trans (add_le_add (hb t) le_rfl)) 2
  have e : ∀ t, g t ^ 2 * gw t = 0.999 * ((g t ^ 2 / 0.999 + (f t - h t) ^ 2) * gw t - (f t - h t) ^ 2 * gw t) := fun t => by ring
  have h1 := hardy H hm (by simp only [e]; exact (hi.sub i1).const_mul _) (i2 _)
  --> h1 : 0.999 * ∫ (t : ℝ), (f t - f 0) ^ 2 * gw t ≤ ∫ (t : ℝ), g t ^ 2 * gw t
  simp only [e] at h1
  --> h1 : … ≤ ∫ (t : ℝ), 0.999 * ((g t ^ 2 / 0.999 + (f t - h t) ^ 2) * gw t - (f t - h t) ^ 2 * gw t)
  rw [integral_const_mul, integral_sub hi i1, avg_expand hf hb] at h1
  --> h1 : 0.999 * ((∫ (t : ℝ), f t ^ 2 * gw t) + (f 0 ^ 2 - 2 * f 0 * avg f) * ∫ (t : ℝ), gw t) ≤ 0.999 * ((∫ (a : ℝ), (g a ^ 2 / 0.999 + (f a - h a) ^ 2) * gw a) - ∫ (a : ℝ), (f a - h a) ^ 2 * gw a)
  rw [← ofReal_integral_eq_lintegral_ofReal hi (ae_of_all _ p1), ← ofReal_integral_eq_lintegral_ofReal (i2 _) (ae_of_all _ (p2 _))]
  --> ⊢ ENNReal.ofReal (∫ (x : ℝ), (f x - avg h) ^ 2 * gw x ∂volume) ≤ ENNReal.ofReal (∫ (x : ℝ), (g x ^ 2 / 0.999 + (f x - h x) ^ 2) * gw x)
  refine ENNReal.ofReal_le_ofReal ?_
  --> ⊢ ∫ (x : ℝ), (f x - avg h) ^ 2 * gw x ∂volume ≤ ∫ (x : ℝ), (g x ^ 2 / 0.999 + (f x - h x) ^ 2) * gw x
  have h2 : 0 ≤ ∫ t, (f t - h t - (avg f - avg h)) ^ 2 * gw t := integral_nonneg (p2 _)
  have h3 : avg (fun t => f t - h t) = avg f - avg h := by
    simp only [avg, sub_mul]
    --> ⊢ (∫ (t : ℝ), f t * gw t - h t * gw t) / ∫ (t : ℝ), gw t = ((∫ (t : ℝ), f t * gw t) / ∫ (t : ℝ), gw t) - (∫ (t : ℝ), h t * gw t) / ∫ (t : ℝ), gw t
    rw [integral_sub (by simpa using bdd_gw hf hb 1) (by simpa using bdd_gw hh hb' 1), _root_.sub_div]
  rw [avg_expand (f := fun t => f t - h t) (by fun_prop) b1, h3] at h2
  --> h2 : 0 ≤ (∫ (t : ℝ), (f t - h t) ^ 2 * gw t) + ((avg f - avg h) ^ 2 - 2 * (avg f - avg h) * (avg f - avg h)) * ∫ (t : ℝ), gw t
  rw [avg_expand hf hb]
  --> ⊢ (∫ (t : ℝ), f t ^ 2 * gw t) + (avg h ^ 2 - 2 * avg h * avg f) * ∫ (t : ℝ), gw t ≤ …
  have := mul_nonneg (sq_nonneg (f 0 - avg f)) gw_int_pos.le
  --> this : 0 ≤ (f 0 - avg f) ^ 2 * ∫ (t : ℝ), gw t
  linarith

variable {E : Type} [NormedAddCommGroup E] [NormedSpace ℝ E] [MeasureSpace E]

def ACL (v : E) (f g : E → ℝ) : Prop := ∀ᵐ y : E, AC (fun t => f (y + t • v)) (fun t => g (y + t • v))

lemma ACL.op {v : E} {f g f' g' F G : E → ℝ} (h : ACL v f g) (h' : ACL v f' g')
    (hc : ∀ γ : ℝ → E, Continuous (fun t => f (γ t)) → Continuous (fun t => f' (γ t)) → Continuous fun t => F (γ t))
    (hd : ∀ (γ : ℝ → E) t, HasDerivAt (fun t => f (γ t)) (g (γ t)) t → HasDerivAt (fun t => f' (γ t)) (g' (γ t)) t →
      HasDerivAt (fun t => F (γ t)) (G (γ t)) t) : ACL v F G := by
  filter_upwards [h, h'] with y ⟨c, s, hs, d⟩ ⟨c', s', hs', d'⟩
  --> y : E;  c : Continuous fun t => f (y + t • v);  s : Set ℝ;  hs : s.Countable
  --> d : ∀ t ∉ s, HasDerivAt (fun t => f (y + t • v)) ((fun t => g (y + t • v)) t) t
  --> c' : Continuous fun t => f' (y + t • v);  s' : Set ℝ;  hs' : s'.Countable
  --> d' : ∀ t ∉ s', HasDerivAt (fun t => f' (y + t • v)) ((fun t => g' (y + t • v)) t) t
  --> ⊢ AC (fun t => F (y + t • v)) fun t => G (y + t • v)
  exact ⟨hc _ c c', _, hs.union hs', fun t ht => hd (fun t => y + t • v) t (d t fun h => ht (.inl h)) (d' t fun h => ht (.inr h))⟩

lemma ACL.mul {v : E} {f g f' g' : E → ℝ} (h : ACL v f g) (h' : ACL v f' g') :
    ACL v (fun y => f y * f' y) (fun y => g y * f' y + f y * g' y) :=
  h.op h' (fun _ a b => a.mul b) fun _ _ a b => a.mul b

lemma ACL.add_mul {v : E} {f g f' g' : E → ℝ} (h : ACL v f g) (c : ℝ) (h' : ACL v f' g') :
    ACL v (fun y => f y + c * f' y) (fun y => g y + c * g' y) :=
  h.op h' (fun _ a b => a.add (continuous_const.mul b)) fun _ _ a b => a.add (b.const_mul c)

lemma ACL.exp {v : E} {f g : E → ℝ} (h : ACL v f g) : ACL v (fun y => Real.exp (f y)) (fun y => Real.exp (f y) * g y) :=
  h.op h (fun _ a _ => a.rexp) fun _ _ a _ => a.exp

lemma line_deriv (y v : E) (t : ℝ) : HasDerivAt (fun t : ℝ => y + t • v) v t := by
  simpa using ((hasDerivAt_id' t).smul_const v).const_add y

lemma ACL.of_diff (v : E) {f : E → ℝ} (h : Differentiable ℝ f) : ACL v f fun y => fderiv ℝ f y v :=
  ae_of_all _ fun y => ⟨h.continuous.comp (by fun_prop), ∅, countable_empty,
    fun t _ => (h _).hasFDerivAt.comp_hasDerivAt t (line_deriv y v t)⟩

variable [FiniteDimensional ℝ E] [BorelSpace E] [(volume : Measure E).IsAddHaarMeasure]

lemma ACL.integral_zero {v : E} {f g : E → ℝ} (h : ACL v f g) (hf : Integrable f) (hm : Measurable g) (hg : Integrable g) :
    ∫ y, g y = 0 := by
  have hI : Integrable (Function.uncurry fun (t : ℝ) (y : E) => g (y + t • v)) ((volume.restrict (Ioc 0 1)).prod volume) := by
    refine (integrable_prod_iff (hm.comp (by fun_prop)).aestronglyMeasurable).2 ⟨ae_of_all _ fun t => hg.comp_add_right (t • v), ?_⟩
    --> ⊢ Integrable (fun x => ∫ (y : E), ‖(g ∘ fun a => a.2 + a.1 • v) (x, y)‖) (volume.restrict (Ioc 0 1))
    have : ∀ t : ℝ, ∫ y, ‖g (y + t • v)‖ = ∫ y, ‖g y‖ := fun t => integral_add_right_eq_self (fun y => ‖g y‖) _
    simp only [Function.comp, this]; /-> ⊢ Integrable (fun x => ∫ (y : E), ‖g y‖) (volume.restrict (Ioc 0 1)) -/ exact integrable_const _
  have h1 := integral_integral_swap hI
  --> h1 : ∫ (x : ℝ) in Ioc 0 1, ∫ (y : E), g (y + x • v) = ∫ (y : E), ∫ (x : ℝ) in Ioc 0 1, g (y + x • v)
  simp only [integral_add_right_eq_self] at h1
  --> h1 : ∫ (x : ℝ) in Ioc 0 1, ∫ (x : E), g x = ∫ (y : E), ∫ (x : ℝ) in Ioc 0 1, g (y + x • v)
  have h2 : ∫ y, ∫ t in Ioc (0:ℝ) 1, g (y + t • v) = ∫ y, (f (y + v) - f y) := by
    refine integral_congr_ae ?_
    --> ⊢ (fun y => ∫ (t : ℝ) in Ioc 0 1, g (y + t • v)) =ᵐ[volume] fun y => f (y + v) - f y
    filter_upwards [h, hI.prod_left_ae] with y hy hi
    --> y : E;  hy : AC (fun t => f (y + t • v)) fun t => g (y + t • v)
    --> hi : Integrable (fun x => Function.uncurry (fun t y => g (y + t • v)) (x, y)) (volume.restrict (Ioc 0 1))
    --> ⊢ ∫ (t : ℝ) in Ioc 0 1, g (y + t • v) = f (y + v) - f y
    rw [← intervalIntegral.integral_of_le zero_le_one, hy.ftc ((intervalIntegrable_iff_integrableOn_Ioc_of_le zero_le_one).2 hi)]
    --> ⊢ f (y + 1 • v) - f (y + 0 • v) = f (y + v) - f y
    simp
  rw [h2, integral_sub (hf.comp_add_right v) hf, integral_add_right_eq_self] at h1
  --> h1 : ∫ (x : ℝ) in Ioc 0 1, ∫ (x : E), g x = (∫ (x : E), f x) - ∫ (a : E), f a
  simpa using h1

lemma lintegral_lines (v : E) (l : E →L[ℝ] ℝ) (hl : l v = 1) {F : E → ℝ≥0∞} (hF : Measurable F) :
    ∫⁻ y, F y = ∫⁻ y, (Ioc (0:ℝ) 1).indicator 1 (l y) * ∫⁻ t : ℝ, F (y + t • v) := by
  have hp : Measurable ((Ioc (0:ℝ) 1).indicator (1 : ℝ → ℝ≥0∞)) := measurable_one.indicator measurableSet_Ioc
  have h1 : ∫⁻ t, (Ioc (0:ℝ) 1).indicator (1 : ℝ → ℝ≥0∞) t = 1 := by simp
  generalize (Ioc (0:ℝ) 1).indicator (1 : ℝ → ℝ≥0∞) = p at *
  --> p : ℝ → ℝ≥0∞;  hp : Measurable p;  h1 : ∫⁻ (t : ℝ), p t = 1
  --> ⊢ ∫⁻ (y : E), F y = ∫⁻ (y : E), p (l y) * ∫⁻ (t : ℝ), F (y + t • v)
  symm
  --> ⊢ ∫⁻ (y : E), p (l y) * ∫⁻ (t : ℝ), F (y + t • v) = ∫⁻ (y : E), F y
  calc _ = ∫⁻ y, ∫⁻ t : ℝ, p (l y) * F (y + t • v) := lintegral_congr fun y => (lintegral_const_mul _ (by fun_prop)).symm
    _ = ∫⁻ t : ℝ, ∫⁻ y, p (l y) * F (y + t • v) := lintegral_lintegral_swap (Measurable.aemeasurable (by fun_prop))
    _ = ∫⁻ t : ℝ, ∫⁻ y, p (l y - t) * F y := lintegral_congr fun t => by
      --> t : ℝ  ⊢ ∫⁻ (y : E), p (l y) * F (y + t • v) = ∫⁻ (y : E), p (l y - t) * F y
      rw [← lintegral_add_right_eq_self (fun y => p (l y - t) * F y) (t • v)]; /-> ⊢ ∫⁻ (y : E), p (l y) * F (y + t • v) = ∫⁻ (x : E), p (l (x + t • v) - t) * F (x + t • v) -/ simp [hl]
    _ = ∫⁻ y, ∫⁻ t : ℝ, p (l y - t) * F y := lintegral_lintegral_swap (Measurable.aemeasurable (by fun_prop))
    _ = _ := lintegral_congr fun y => by
      --> y : E  ⊢ ∫⁻ (t : ℝ), p (l y - t) * F y = F y
      rw [lintegral_mul_const _ (by fun_prop), lintegral_sub_left_eq_self p, h1, one_mul]

def gauss {ι : Type} [Fintype ι] (l : ι → E →L[ℝ] ℝ) (y : E) : ℝ := ∏ i, gw (l i y)

theorem poincare {ι : Type} [Fintype ι] [DecidableEq ι] (v : ι → E) (l : ι → E →L[ℝ] ℝ)
    (hl : ∀ i j, l i (v j) = if i = j then 1 else 0) (hv : ∀ y, ∑ i, l i y • v i = y)
    {f : E → ℝ} {g : ι → E → ℝ} (hf : Measurable f) (hg : ∀ i, Measurable (g i)) {B : ℝ} (hb : ∀ y, |f y| ≤ B)
    (H : ∀ i, ACL (v i) f (g i)) :
    ∃ c, ∫⁻ y, ENNReal.ofReal ((f y - c) ^ 2 * gauss l y) ≤ ∑ i, ∫⁻ y, ENNReal.ofReal (g i y ^ 2 / 0.999 * gauss l y) := by
  have gp : ∀ y, 0 < gauss l y := fun y => Finset.prod_pos fun i _ => gw_pos _
  have gm : Measurable (gauss l) := by unfold gauss; /-> ⊢ Measurable fun y => ∏ i, gw ((l i) y) -/ fun_prop
  have key : ∀ S : Finset ι, ∃ h : E → ℝ, Measurable h ∧ (∀ y, |h y| ≤ B) ∧ (∀ y (a : ι → ℝ), h (y + ∑ i ∈ S, a i • v i) = h y) ∧
      ∫⁻ y, ENNReal.ofReal ((f y - h y) ^ 2 * gauss l y) ≤ ∑ i ∈ S, ∫⁻ y, ENNReal.ofReal (g i y ^ 2 / 0.999 * gauss l y) := by
    intro S
    --> S : Finset ι
    induction S using Finset.induction_on with
    --> ⊢ ∃ h, Measurable h ∧ (∀ (y : E), |h y| ≤ B) ∧ (∀ (y : E) (a : ι → ℝ), h (y + ∑ i ∈ ∅, a i • v i) = h y) ∧ … ≤ ∑ i ∈ ∅, …
    | empty => exact ⟨f, hf, hb, by simp, by simp⟩
    | insert i S hi ih =>
      --> i : ι;  hi : i ∉ S
      --> ih : ∃ h, Measurable h ∧ (∀ (y : E), |h y| ≤ B) ∧ (∀ (y : E) (a : ι → ℝ), h (y + ∑ i ∈ S, a i • v i) = h y) ∧ ∫⁻ (y : E), ENNReal.ofReal ((f y - h y) ^ 2 * gauss l y) ≤ ∑ i ∈ S, ∫⁻ (y : E), ENNReal.ofReal (g i y ^ 2 / 0.999 * gauss l y)
      --> ⊢ ∃ h, Measurable h ∧ (∀ (y : E), |h y| ≤ B) ∧ (∀ (y : E) (a : ι → ℝ), h (y + ∑ i ∈ insert i S, a i • v i) = h y) ∧ … ≤ ∑ i ∈ insert i S, …
      obtain ⟨h, hm, hB, hinv, hle⟩ := ih
      --> h : E → ℝ;  hm : Measurable h;  hB : ∀ (y : E), |h y| ≤ B
      --> hinv : ∀ (y : E) (a : ι → ℝ), h (y + ∑ i ∈ S, a i • v i) = h y
      --> hle : ∫⁻ (y : E), ENNReal.ofReal ((f y - h y) ^ 2 * gauss l y) ≤ ∑ i ∈ S, ∫⁻ (y : E), ENNReal.ofReal (g i y ^ 2 / 0.999 * gauss l y)
      set k : E → ℝ := fun y => avg fun t => h (y + (t - l i y) • v i) with hk
      have km : Measurable k := by
        refine Measurable.div_const (StronglyMeasurable.measurable ?_) _
        --> ⊢ StronglyMeasurable fun y => ∫ (t : ℝ), (fun t => h (y + (t - (l i) y) • v i)) t * gw t
        exact StronglyMeasurable.integral_prod_right (f := fun y t => h (y + (t - l i y) • v i) * gw t) (Measurable.stronglyMeasurable (by fun_prop))
      have k1 : ∀ y (s : ℝ), k (y + s • v i) = k y := fun y s => by
        --> y : E;  s : ℝ  ⊢ k (y + s • v i) = k y
        simp only [hk]; congr 1; ext t; congr 1; simp [hl]; /-> t : ℝ  ⊢ y + s • v i + (t - ((l i) y + s)) • v i = y + (t - (l i) y) • v i -/ module
      refine ⟨k, km, fun y => avg_le fun t => hB _, fun y a => ?_, ?_⟩
      --> y : E;  a : ι → ℝ  ⊢ k (y + ∑ i ∈ insert i S, a i • v i) = k y
      · rw [Finset.sum_insert hi, add_comm (a i • v i), ← add_assoc, k1]
        --> ⊢ k (y + ∑ x ∈ S, a x • v x) = k y
        simp only [hk]; congr 1; ext t
        --> t : ℝ
        --> ⊢ h (y + ∑ x ∈ S, a x • v x + (t - (l i) (y + ∑ x ∈ S, a x • v x)) • v i) = h (y + (t - (l i) y) • v i)
        rw [add_right_comm, hinv]; /-> ⊢ h (y + (t - (l i) (y + ∑ x ∈ S, a x • v x)) • v i) = h (y + (t - (l i) y) • v i) -/ simp [hl, hi]
      --> ⊢ ∫⁻ (y : E), ENNReal.ofReal ((f y - k y) ^ 2 * gauss l y) ≤ …
      rw [Finset.sum_insert hi]
      --> ⊢ … ≤ (∫⁻ (y : E), …) + ∑ x ∈ S, ∫⁻ (y : E), ENNReal.ofReal (g x y ^ 2 / 0.999 * gauss l y)
      refine le_trans ?_ (add_le_add le_rfl hle)
      --> ⊢ … ≤ … + ∫⁻ (y : E), ENNReal.ofReal ((f y - h y) ^ 2 * gauss l y)
      have := hg i
      --> this : Measurable (g i)
      rw [← lintegral_add_left (by fun_prop), lintegral_lines (v i) (l i) (by simp [hl]) (by fun_prop)]
      --> ⊢ ∫⁻ (y : E), (Ioc 0 1).indicator 1 ((l i) y) * ∫⁻ (t : ℝ), ENNReal.ofReal ((f (y + t • v i) - k (y + t • v i)) ^ 2 * gauss l (y + t • v i)) ≤ ∫⁻ (a : E), ENNReal.ofReal (g i a ^ 2 / 0.999 * gauss l a) + ENNReal.ofReal ((f a - h a) ^ 2 * gauss l a)
      conv_rhs => rw [lintegral_lines (v i) (l i) (by simp [hl]) (by fun_prop)]
      --> ⊢ … ≤ ∫⁻ (y : E), (Ioc 0 1).indicator 1 ((l i) y) * ∫⁻ (t : ℝ), ENNReal.ofReal (g i (y + t • v i) ^ 2 / 0.999 * gauss l (y + t • v i)) + ENNReal.ofReal ((f (y + t • v i) - h (y + t • v i)) ^ 2 * gauss l (y + t • v i))
      refine lintegral_mono_ae ?_
      --> ⊢ ∀ᵐ (a : E), (Ioc 0 1).indicator 1 ((l i) a) * ∫⁻ (t : ℝ), ENNReal.ofReal ((f (a + t • v i) - k (a + t • v i)) ^ 2 * gauss l (a + t • v i)) ≤ (Ioc 0 1).indicator 1 ((l i) a) * ∫⁻ (t : ℝ), ENNReal.ofReal (g i (a + t • v i) ^ 2 / 0.999 * gauss l (a + t • v i)) + ENNReal.ofReal ((f (a + t • v i) - h (a + t • v i)) ^ 2 * gauss l (a + t • v i))
      filter_upwards [H i] with y ⟨hc, s, hs, hd⟩
      --> y : E;  hc : Continuous fun t => f (y + t • v i);  s : Set ℝ;  hs : s.Countable
      --> hd : ∀ t ∉ s, HasDerivAt (fun t => f (y + t • v i)) ((fun t => g i (y + t • v i)) t) t
      --> ⊢ (Ioc 0 1).indicator 1 ((l i) y) * ∫⁻ (t : ℝ), ENNReal.ofReal ((f (y + t • v i) - k (y + t • v i)) ^ 2 * gauss l (y + t • v i)) ≤ (Ioc 0 1).indicator 1 ((l i) y) * ∫⁻ (t : ℝ), ENNReal.ofReal (g i (y + t • v i) ^ 2 / 0.999 * gauss l (y + t • v i)) + ENNReal.ofReal ((f (y + t • v i) - h (y + t • v i)) ^ 2 * gauss l (y + t • v i))
      refine mul_le_mul' le_rfl ?_
      --> ⊢ ∫⁻ (t : ℝ), ENNReal.ofReal ((f (y + t • v i) - k (y + t • v i)) ^ 2 * gauss l (y + t • v i)) ≤ ∫⁻ (t : ℝ), ENNReal.ofReal (g i (y + t • v i) ^ 2 / 0.999 * gauss l (y + t • v i)) + ENNReal.ofReal ((f (y + t • v i) - h (y + t • v i)) ^ 2 * gauss l (y + t • v i))
      rw [← lintegral_sub_right_eq_self _ (l i y)]
      --> ⊢ ∫⁻ (x : ℝ), ENNReal.ofReal ((f (y + (x - (l i) y) • v i) - k (y + (x - (l i) y) • v i)) ^ 2 * gauss l (y + (x - (l i) y) • v i)) ∂volume ≤ …
      conv_rhs => rw [← lintegral_sub_right_eq_self _ (l i y)]
      --> ⊢ … ≤ ∫⁻ (x : ℝ), ENNReal.ofReal (g i (y + (x - (l i) y) • v i) ^ 2 / 0.999 * gauss l (y + (x - (l i) y) • v i)) + ENNReal.ofReal ((f (y + (x - (l i) y) • v i) - h (y + (x - (l i) y) • v i)) ^ 2 * gauss l (y + (x - (l i) y) • v i)) ∂volume
      have e : ∀ t, gauss l (y + (t - l i y) • v i) = gw t * ∏ j ∈ Finset.univ.erase i, gw (l j y) := fun t => by
        --> t : ℝ  ⊢ gauss l (y + (t - (l i) y) • v i) = gw t * ∏ j ∈ Finset.univ.erase i, gw ((l j) y)
        rw [gauss, ← Finset.mul_prod_erase _ _ (Finset.mem_univ i)]
        --> ⊢ gw ((l i) (y + (t - (l i) y) • v i)) * ∏ x ∈ Finset.univ.erase i, gw ((l x) (y + (t - (l i) y) • v i)) = …
        congr 1
        --> ⊢ gw ((l i) (y + (t - (l i) y) • v i)) = gw t
        · simp [hl]
        --> ⊢ ∏ x ∈ Finset.univ.erase i, gw ((l x) (y + (t - (l i) y) • v i)) = ∏ j ∈ Finset.univ.erase i, gw ((l j) y)
        · exact Finset.prod_congr rfl fun j hj => by simp [hl, Finset.ne_of_mem_erase hj]
      have p : 0 ≤ ∏ j ∈ Finset.univ.erase i, gw (l j y) := Finset.prod_nonneg fun _ _ => (gw_pos _).le
      have e2 : ∀ (a b : ℝ) z, ENNReal.ofReal (a ^ 2 / 0.999 * gauss l z) + ENNReal.ofReal (b ^ 2 * gauss l z)
          = ENNReal.ofReal ((a ^ 2 / 0.999 + b ^ 2) * gauss l z) := fun a b z => by
        --> a b : ℝ;  z : E
        --> ⊢ ENNReal.ofReal (a ^ 2 / 0.999 * gauss l z) + ENNReal.ofReal (b ^ 2 * gauss l z) = ENNReal.ofReal ((a ^ 2 / 0.999 + b ^ 2) * gauss l z)
        have := gp z
        --> this : 0 < gauss l z
        rw [add_mul, ENNReal.ofReal_add (by positivity) (by positivity)]
      simp only [e2]
      --> ⊢ … ≤ ∫⁻ (x : ℝ), ENNReal.ofReal ((… + …) * gauss l (y + (x - (l i) y) • v i)) ∂volume
      simp only [e, k1, ← mul_assoc, ENNReal.ofReal_mul' p, lintegral_mul_const' _ _ ofReal_ne_top]
      --> ⊢ (∫⁻ (a : ℝ), ENNReal.ofReal ((f (y + (a - (l i) y) • v i) - k y) ^ 2 * gw a) ∂volume) * ENNReal.ofReal (∏ j ∈ Finset.univ.erase i, gw ((l j) y)) ≤ (∫⁻ (a : ℝ), ENNReal.ofReal ((g i (y + (a - (l i) y) • v i) ^ 2 / 0.999 + (f (y + (a - (l i) y) • v i) - h (y + (a - (l i) y) • v i)) ^ 2) * gw a) ∂volume) * ENNReal.ofReal (∏ j ∈ Finset.univ.erase i, gw ((l j) y))
      refine mul_le_mul' ?_ le_rfl
      --> ⊢ ∫⁻ (a : ℝ), … ∂volume ≤ ∫⁻ (a : ℝ), … ∂volume
      refine poincare_step (f := fun t => f (y + (t - l i y) • v i)) (h := fun t => h (y + (t - l i y) • v i)) ?_
        (by fun_prop) (by fun_prop) (fun t => hb _) (fun t => hB _)
      --> ⊢ AC (fun t => f (y + (t - (l i) y) • v i)) fun a => g i (y + (a - (l i) y) • v i)
      exact ⟨hc.comp (continuous_sub_right _), _, hs.preimage (sub_left_injective (b := l i y)),
        fun t ht => HasDerivAt.comp_sub_const (f := fun t => f (y + t • v i)) t (l i y) (hd _ ht)⟩
  obtain ⟨h, -, -, hinv, hle⟩ := key Finset.univ
  --> h : E → ℝ;  hinv : ∀ (y : E) (a : ι → ℝ), h (y + ∑ i, a i • v i) = h y
  --> hle : ∫⁻ (y : E), ENNReal.ofReal ((f y - h y) ^ 2 * gauss l y) ≤ ∑ i, ∫⁻ (y : E), ENNReal.ofReal (g i y ^ 2 / 0.999 * gauss l y)
  refine ⟨h 0, le_trans (le_of_eq (lintegral_congr fun y => ?_)) hle⟩
  --> y : E  ⊢ ENNReal.ofReal ((f y - h 0) ^ 2 * gauss l y) = ENNReal.ofReal ((f y - h y) ^ 2 * gauss l y)
  rw [← hinv 0 fun i => l i y, hv, zero_add]

end FF
end

/-! # The internal Hamiltonian: the ground-state representation, a spectral gap, and Temple's inequality -/
noncomputable section
namespace FF
open MeasureTheory Set Filter Topology

/-- The internal coordinates (z, u, v). -/
abbrev Y := Space × Space × Space
instance : (volume : Measure (Space × Space)).IsAddHaarMeasure := Measure.prod.instIsAddHaarMeasure _ _
instance : (volume : Measure Y).IsAddHaarMeasure := Measure.prod.instIsAddHaarMeasure _ _

def Ln (n : Fin 3 → ℝ) : Y →L[ℝ] Space where
  toFun y := n 0 • y.1 + n 1 • y.2.1 + n 2 • y.2.2
  map_add' a b := by simp only [Prod.fst_add, Prod.snd_add]; /-> ⊢ n 0 • (a.1 + b.1) + n 1 • (a.2.1 + b.2.1) + n 2 • (a.2.2 + b.2.2) = n 0 • a.1 + n 1 • a.2.1 + n 2 • a.2.2 + (n 0 • b.1 + n 1 • b.2.1 + n 2 • b.2.2) -/ module
  map_smul' a b := by simp only [Prod.smul_fst, Prod.smul_snd, RingHom.id_apply]; /-> ⊢ n 0 • a • b.1 + n 1 • a • b.2.1 + n 2 • a • b.2.2 = a • (n 0 • b.1 + n 1 • b.2.1 + n 2 • b.2.2) -/ module
  cont := by fun_prop
lemma Ln_apply (n : Fin 3 → ℝ) (y : Y) : Ln n y = n 0 • y.1 + n 1 • y.2.1 + n 2 • y.2.2 := rfl

def ax (k : Fin 3) : Space := EuclideanSpace.single k 1
def dir (n : Fin 3 → ℝ) (k : Fin 3) : Y := (n 0 • ax k, n 1 • ax k, n 2 • ax k)
def nv : Fin 5 → Fin 3 → ℝ := ![![1, 1, 0], ![1, -1, 0], ![1, 0, 1], ![1, 0, -1], ![1, 0, 0]]
/-- The four string lengths, and |z|. -/
def len (i : Fin 5) (y : Y) : ℝ := ‖Ln (nv i) y‖
@[fun_prop] lemma len_cont (i : Fin 5) : Continuous (len i) := by unfold len; /-> ⊢ Continuous fun y => ‖(Ln (nv i)) y‖ -/ fun_prop
lemma len_nonneg (i : Fin 5) (y : Y) : 0 ≤ len i y := norm_nonneg _
def sing (y : Y) : ℝ := ∑ i, (1 + (len i y)⁻¹)
lemma le_sing (i : Fin 5) (y : Y) : 1 + (len i y)⁻¹ ≤ sing y :=
  Finset.single_le_sum (f := fun i => 1 + (len i y)⁻¹) (fun i _ => by have := len_nonneg i y; positivity) (Finset.mem_univ i)
lemma one_le_sing (y : Y) : 1 ≤ sing y := by linarith [le_sing 0 y, inv_nonneg.2 (len_nonneg 0 y)]

/-- Polynomial growth times `exp (-δ |y|)`, with poles of order at most `k`. -/
def Tame (U : Set Y) (δ : ℝ) (k : ℕ) (f : Y → ℝ) : Prop :=
  Measurable f ∧ ∃ n : ℕ, ∀ y ∈ U, |f y| ≤ (2 + ‖y‖) ^ n * (sing y ^ k * Real.exp (-δ * ‖y‖))

namespace Tame
variable {U : Set Y} {δ : ℝ} {j k l : ℕ} {f g : Y → ℝ}

lemma of_le (h : Tame U δ k f) (hm : Measurable g) (hl : ∀ y ∈ U, |g y| ≤ |f y|) : Tame U δ k g :=
  ⟨hm, h.2.imp fun _ H y hy => (hl y hy).trans (H y hy)⟩
lemma congr (h : Tame U δ k f) (e : ∀ y, g y = f y) : Tame U δ k g := by rwa [funext e]
lemma neg (h : Tame U δ k f) : Tame U δ k fun y => -f y := h.of_le h.1.neg (by simp)

lemma add (h : Tame U δ k f) (h' : Tame U δ k g) : Tame U δ k fun y => f y + g y := by
  obtain ⟨m, n, H⟩ := h
  --> m : Measurable f;  n : ℕ;  H : ∀ y ∈ U, |f y| ≤ (2 + ‖y‖) ^ n * (sing y ^ k * Real.exp (-δ * ‖y‖))
  obtain ⟨m', n', H'⟩ := h'
  --> m' : Measurable g;  n' : ℕ;  H' : ∀ y ∈ U, |g y| ≤ (2 + ‖y‖) ^ n' * (sing y ^ k * Real.exp (-δ * ‖y‖))
  refine ⟨m.add m', n + n' + 1, fun y hy => (abs_add_le _ _).trans ((add_le_add (H y hy) (H' y hy)).trans ?_)⟩
  --> y : Y;  hy : y ∈ U
  --> ⊢ (2 + ‖y‖) ^ n * (sing y ^ k * Real.exp (-δ * ‖y‖)) + (2 + ‖y‖) ^ n' * (sing y ^ k * Real.exp (-δ * ‖y‖)) ≤ (2 + ‖y‖) ^ (n + n' + 1) * (sing y ^ k * Real.exp (-δ * ‖y‖))
  have := one_le_sing y
  --> this : 1 ≤ sing y
  have h1 : 1 ≤ 2 + ‖y‖ := by linarith [norm_nonneg y]
  rw [← add_mul]; gcongr
  --> ⊢ (2 + ‖y‖) ^ n + (2 + ‖y‖) ^ n' ≤ (2 + ‖y‖) ^ (n + n' + 1)
  have a := pow_le_pow_right₀ h1 (Nat.le_add_right n n')
  --> a : (2 + ‖y‖) ^ n ≤ (2 + ‖y‖) ^ (n + n')
  have b := pow_le_pow_right₀ h1 (Nat.le_add_left n' n)
  --> b : (2 + ‖y‖) ^ n' ≤ (2 + ‖y‖) ^ (n + n')
  have : 0 ≤ (2 + ‖y‖) ^ (n + n') * ‖y‖ := by positivity
  rw [pow_succ]; /-> ⊢ (2 + ‖y‖) ^ n + (2 + ‖y‖) ^ n' ≤ (2 + ‖y‖) ^ (n + n') * (2 + ‖y‖) -/ linarith

lemma mul (h : Tame U δ j f) (h' : Tame U 0 k g) (hl : j + k ≤ l := by omega) : Tame U δ l fun y => f y * g y := by
  obtain ⟨m, n, H⟩ := h
  --> m : Measurable f;  n : ℕ;  H : ∀ y ∈ U, |f y| ≤ (2 + ‖y‖) ^ n * (sing y ^ j * Real.exp (-δ * ‖y‖))
  obtain ⟨m', n', H'⟩ := h'
  --> m' : Measurable g;  n' : ℕ;  H' : ∀ y ∈ U, |g y| ≤ (2 + ‖y‖) ^ n' * (sing y ^ k * Real.exp (-0 * ‖y‖))
  refine ⟨m.mul m', n + n', fun y hy => ?_⟩
  --> y : Y;  hy : y ∈ U
  --> ⊢ |(fun y => f y * g y) y| ≤ (2 + ‖y‖) ^ (n + n') * (sing y ^ l * Real.exp (-δ * ‖y‖))
  have := one_le_sing y
  --> this : 1 ≤ sing y
  calc _ ≤ _ := (abs_mul _ _).le.trans (mul_le_mul (H y hy) (H' y hy) (abs_nonneg _) (by positivity))
    _ = (2 + ‖y‖) ^ (n + n') * (sing y ^ (j + k) * Real.exp (-δ * ‖y‖)) := by simp; /-> ⊢ (2 + ‖y‖) ^ n * (sing y ^ j * Real.exp (-(δ * ‖y‖))) * ((2 + ‖y‖) ^ n' * sing y ^ k) = (2 + ‖y‖) ^ (n + n') * (sing y ^ (j + k) * Real.exp (-(δ * ‖y‖))) -/ ring
    _ ≤ _ := by gcongr

lemma mul' (h : Tame U 0 j f) (h' : Tame U δ k g) (hl : j + k ≤ l := by omega) : Tame U δ l fun y => f y * g y :=
  (h'.mul h).congr fun _ => mul_comm _ _

lemma const (c : ℝ) : Tame U 0 k fun _ => c := by
  obtain ⟨n, hn⟩ := pow_unbounded_of_one_lt |c| (one_lt_two (α := ℝ))
  --> n : ℕ;  hn : |c| < 2 ^ n
  refine ⟨measurable_const, n, fun y _ => hn.le.trans ?_⟩
  --> y : Y;  x✝ : y ∈ U  ⊢ 2 ^ n ≤ (2 + ‖y‖) ^ n * (sing y ^ k * Real.exp (-0 * ‖y‖))
  have := one_le_pow₀ (n := k) (one_le_sing y)
  --> this : 1 ≤ sing y ^ k
  calc _ = (2 + 0 : ℝ) ^ n * (1 * Real.exp (-0 * ‖y‖)) := by simp
    _ ≤ _ := by gcongr; /-> ⊢ 0 ≤ ‖y‖ -/ exact norm_nonneg _

lemma smul (c : ℝ) (h : Tame U δ k f) : Tame U δ k fun y => c * f y := (const (k := 0) c).mul' h
lemma sub (h : Tame U δ k f) (h' : Tame U δ k g) : Tame U δ k fun y => f y - g y := (h.add h'.neg).congr fun _ => sub_eq_add_neg _ _
lemma mono (h : Tame U δ k f) (hl : k ≤ l := by omega) : Tame U δ l f := (h.mul (const (k := 0) 1)).congr (by simp)

lemma weaken (h : Tame U δ k f) (hδ : 0 ≤ δ) : Tame U 0 k f :=
  ⟨h.1, h.2.imp fun _ H y hy => (H y hy).trans (by have := one_le_sing y; /-> this : 1 ≤ sing y  ⊢ (2 + ‖y‖) ^ x✝ * (sing y ^ k * Real.exp (-δ * ‖y‖)) ≤ (2 + ‖y‖) ^ x✝ * (sing y ^ k * Real.exp (-0 * ‖y‖)) -/ gcongr)⟩

lemma sum {ι : Type} (s : Finset ι) {f : ι → Y → ℝ} (h : ∀ i ∈ s, Tame U δ k (f i)) : Tame U δ k fun y => ∑ i ∈ s, f i y := by
  classical
  induction s using Finset.induction_on with
  --> h : ∀ i ∈ ∅, Tame U δ k (f i)  ⊢ Tame U δ k fun y => ∑ i ∈ ∅, f i y
  | empty => exact ⟨by simp, 0, fun y _ => by have := one_le_sing y; simp only [Finset.sum_empty, abs_zero]; /-> y : Y;  x✝ : y ∈ U;  this : 1 ≤ sing y  ⊢ 0 ≤ (2 + ‖y‖) ^ 0 * (sing y ^ k * Real.exp (-δ * ‖y‖)) -/ positivity⟩
  --> i : ι;  hi : i ∉ s;  ih : (∀ i ∈ s, Tame U δ k (f i)) → Tame U δ k fun y => ∑ i ∈ s, f i y
  --> h : ∀ i_1 ∈ insert i s, Tame U δ k (f i_1)  ⊢ Tame U δ k fun y => ∑ i ∈ insert i s, f i y
  | insert i s hi ih => exact ((h i (by simp)).add (ih fun j hj => h j (by simp [hj]))).congr fun y => Finset.sum_insert hi

lemma linear {F : Type} [NormedAddCommGroup F] [NormedSpace ℝ F] (L : Y →L[ℝ] F) : Tame U 0 0 fun y => ‖L y‖ := by
  have : Tame U 0 0 fun y => ‖y‖ := ⟨by fun_prop, 1, fun y _ => by simp⟩
  exact (this.smul ‖L‖).of_le L.continuous.norm.measurable fun y _ => by simpa [abs_mul] using L.le_opNorm y

lemma compact (hc : Continuous f) (hs : HasCompactSupport f) : Tame U δ 0 f := by
  obtain ⟨C, hC⟩ := (hs.mul_right (f' := fun y => Real.exp (δ * ‖y‖))).exists_bound_of_continuous (by fun_prop)
  --> C : ℝ;  hC : ∀ (x : Y), ‖(f * fun y => Real.exp (δ * ‖y‖)) x‖ ≤ C
  have : Tame U δ 0 fun y => Real.exp (-δ * ‖y‖) := ⟨by fun_prop, 0, fun y _ => by simp⟩
  refine (this.smul C).of_le hc.measurable fun y _ => le_trans ?_ (le_abs_self _)
  --> y : Y;  x✝ : y ∈ U  ⊢ |f y| ≤ C * Real.exp (-δ * ‖y‖)
  rw [neg_mul, Real.exp_neg, le_mul_inv_iff₀ (Real.exp_pos _)]
  --> ⊢ |f y| * Real.exp (δ * ‖y‖) ≤ C
  simpa using hC y
end Tame

lemma poly_le_exp {δ : ℝ} (hδ : 0 < δ) (n : ℕ) : ∃ C, 0 ≤ C ∧ ∀ x : ℝ, 0 ≤ x → (2 + x) ^ n ≤ C * Real.exp (δ * x) := by
  refine ⟨n.factorial / δ ^ n * Real.exp (δ * 2), by positivity, fun x hx => ?_⟩
  --> x : ℝ;  hx : 0 ≤ x  ⊢ (2 + x) ^ n ≤ ↑n.factorial / δ ^ n * Real.exp (δ * 2) * Real.exp (δ * x)
  have := Real.pow_div_factorial_le_exp (x := δ * (2 + x)) (by positivity) n
  --> this : (δ * (2 + x)) ^ n / ↑n.factorial ≤ Real.exp (δ * (2 + x))
  rw [mul_assoc, ← Real.exp_add, ← mul_add]
  --> ⊢ (2 + x) ^ n ≤ ↑n.factorial / δ ^ n * Real.exp (δ * (2 + x))
  refine le_trans (le_of_eq ?_) (mul_le_mul_of_nonneg_left this (by positivity))
  --> ⊢ (2 + x) ^ n = ↑n.factorial / δ ^ n * ((δ * (2 + x)) ^ n / ↑n.factorial)
  rw [mul_pow]; /-> ⊢ (2 + x) ^ n = ↑n.factorial / δ ^ n * (δ ^ n * (2 + x) ^ n / ↑n.factorial) -/ field_simp

lemma Tame.bounded {δ : ℝ} {f : Y → ℝ} (h : Tame univ δ 0 f) (hδ : 0 < δ) : ∃ B, ∀ y, |f y| ≤ B := by
  obtain ⟨-, n, H⟩ := h
  --> n : ℕ;  H : ∀ y ∈ univ, |f y| ≤ (2 + ‖y‖) ^ n * (sing y ^ 0 * Real.exp (-δ * ‖y‖))
  obtain ⟨C, -, hC⟩ := poly_le_exp hδ n
  --> C : ℝ;  hC : ∀ (x : ℝ), 0 ≤ x → (2 + x) ^ n ≤ C * Real.exp (δ * x)
  refine ⟨C, fun y => (H y trivial).trans ?_⟩
  --> y : Y  ⊢ (2 + ‖y‖) ^ n * (sing y ^ 0 * Real.exp (-δ * ‖y‖)) ≤ C
  rw [pow_zero, one_mul, neg_mul, Real.exp_neg, mul_inv_le_iff₀ (Real.exp_pos _)]
  --> ⊢ (2 + ‖y‖) ^ n ≤ C * Real.exp (δ * ‖y‖)
  exact hC _ (norm_nonneg y)

lemma gamma_int {b : ℝ} (hb : 0 < b) (n : ℕ) : ∫ x in Ioi (0:ℝ), x ^ n * Real.exp (-b * x) = n.factorial / b ^ (n + 1) := by
  have := Real.integral_rpow_mul_exp_neg_mul_Ioi (a := n + 1) (by positivity) hb
  rw [Real.Gamma_nat_eq_factorial, add_sub_cancel_right] at this
  norm_cast at this
  simp only [neg_mul, this, one_div, inv_pow]; field_simp

lemma gamma_integrable {b : ℝ} (hb : 0 < b) (n : ℕ) : IntegrableOn (fun x : ℝ => x ^ n * Real.exp (-b * x)) (Ioi 0) :=
  Integrable.of_integral_ne_zero (by rw [gamma_int hb]; positivity)

lemma pole_integrable {δ : ℝ} (hδ : 0 < δ) (i : Fin 5) : Integrable fun y : Y => (1 + (len i y)⁻¹) ^ 2 * Real.exp (-δ * ‖y‖) := by
  set c := δ / (‖Ln (nv i)‖ + 1) with hc
  have c0 : 0 < c := by positivity
  set h : Space → ℝ := fun x => (1 + ‖x‖⁻¹) ^ 2 * Real.exp (-c * ‖x‖) with hh
  have h1 : Integrable h := by
    refine (integrable_fun_norm_addHaar volume (f := fun r => (1 + r⁻¹) ^ 2 * Real.exp (-c * r))).2 ?_
    --> ⊢ IntegrableOn (fun y => y ^ (Module.finrank ℝ Space - 1) • ((1 + y⁻¹) ^ 2 * Real.exp (-c * y))) (Ioi 0) volume
    refine IntegrableOn.congr_fun (((gamma_integrable c0 2).add ((gamma_integrable c0 1).const_mul 2)).add (gamma_integrable c0 0))
      (fun r (hr : 0 < r) => ?_) measurableSet_Ioi
    --> r : ℝ;  hr : 0 < r
    --> ⊢ (((fun x => x ^ 2 * Real.exp (-c * x)) + fun x => 2 * (x ^ 1 * Real.exp (-c * x))) + fun x => x ^ 0 * Real.exp (-c * x)) r = r ^ (Module.finrank ℝ Space - 1) • ((1 + r⁻¹) ^ 2 * Real.exp (-c * r))
    simp; field_simp; /-> ⊢ r * (r + 2) + 1 = (r + 1) ^ 2 -/ ring
  have h2 : Integrable fun w : Space × Space => Real.exp (-c * ‖w‖) :=
    (integrable_fun_norm_addHaar volume (f := fun r => Real.exp (-c * r))).2 (gamma_integrable c0 _)
  have e : ∀ y : Y, Ln (nv i) y = y.1 + Ln (nv i) (0, y.2) := fun y => by
    --> y : Y  ⊢ (Ln (nv i)) y = y.1 + (Ln (nv i)) (0, y.2)
    have : nv i 0 = 1 := by fin_cases i <;> rfl
    simp [Ln_apply, this, add_assoc]
  have h3 : Integrable (fun y : Y => h (y.1 + Ln (nv i) (0, y.2)) * Real.exp (-c * ‖y.2‖)) (volume.prod volume) := by
    refine (integrable_prod_iff' (Measurable.aestronglyMeasurable (by simp only [hh]; fun_prop))).2
      ⟨ae_of_all _ fun w => (h1.comp_add_right (Ln (nv i) (0, w))).mul_const (Real.exp (-c * ‖w‖)), ?_⟩
    --> ⊢ Integrable (fun y => ∫ (x : Space), ‖h ((x, y).1 + (Ln (nv i)) (0, (x, y).2)) * Real.exp (-c * ‖(x, y).2‖)‖) volume
    simp only [norm_mul, integral_mul_const, integral_add_right_eq_self (fun x => ‖h x‖)]
    --> ⊢ Integrable (fun y => (∫ (x : Space), ‖h x‖ ∂volume) * ‖Real.exp (-c * ‖y‖)‖) volume
    exact h2.norm.const_mul _
  refine h3.mono' (Measurable.aestronglyMeasurable (by fun_prop)) (ae_of_all _ fun y => ?_)
  --> y : Y
  --> ⊢ ‖(1 + (len i y)⁻¹) ^ 2 * Real.exp (-δ * ‖y‖)‖ ≤ h (y.1 + (Ln (nv i)) (0, y.2)) * Real.exp (-c * ‖y.2‖)
  rw [← e, Real.norm_of_nonneg (by positivity)]
  --> ⊢ (1 + (len i y)⁻¹) ^ 2 * Real.exp (-δ * ‖y‖) ≤ h ((Ln (nv i)) y) * Real.exp (-c * ‖y.2‖)
  simp only [hh, len, mul_assoc, ← Real.exp_add]; gcongr
  --> ⊢ -δ * ‖y‖ ≤ -c * ‖(Ln (nv i)) y‖ + -c * ‖y.2‖
  have a := mul_le_mul_of_nonneg_left (add_le_add ((Ln (nv i)).le_opNorm y) (norm_snd_le y)) c0.le
  --> a : c * (‖(Ln (nv i)) y‖ + ‖y.2‖) ≤ c * (‖Ln (nv i)‖ * ‖y‖ + ‖y‖)
  have : δ = c * (‖Ln (nv i)‖ + 1) := by rw [hc]; /-> ⊢ δ = δ / (‖Ln (nv i)‖ + 1) * (‖Ln (nv i)‖ + 1) -/ field_simp
  rw [this]; /-> ⊢ -(c * (‖Ln (nv i)‖ + 1)) * ‖y‖ ≤ -c * ‖(Ln (nv i)) y‖ + -c * ‖y.2‖ -/ linarith

lemma Tame.integrable {δ : ℝ} {f : Y → ℝ} (h : Tame univ δ 2 f) (hδ : 0 < δ) : Integrable f := by
  obtain ⟨m, n, H⟩ := h
  --> m : Measurable f;  n : ℕ;  H : ∀ y ∈ univ, |f y| ≤ (2 + ‖y‖) ^ n * (sing y ^ 2 * Real.exp (-δ * ‖y‖))
  obtain ⟨C, C0, hC⟩ := poly_le_exp (half_pos hδ) n
  --> C : ℝ;  C0 : 0 ≤ C;  hC : ∀ (x : ℝ), 0 ≤ x → (2 + x) ^ n ≤ C * Real.exp (δ / 2 * x)
  refine ((integrable_finsetSum Finset.univ fun i _ => pole_integrable (half_pos hδ) i).const_mul (5 * C)).mono'
    m.aestronglyMeasurable (ae_of_all _ fun y => (H y trivial).trans ?_)
  --> y : Y
  --> ⊢ (2 + ‖y‖) ^ n * (sing y ^ 2 * Real.exp (-δ * ‖y‖)) ≤ 5 * C * ∑ i, (1 + (len i y)⁻¹) ^ 2 * Real.exp (-(δ / 2) * ‖y‖)
  have h1 : sing y ^ 2 ≤ 5 * ∑ i, (1 + (len i y)⁻¹) ^ 2 := by
    simpa [sing] using sq_sum_le_card_mul_sum_sq (s := Finset.univ) (f := fun i => 1 + (len i y)⁻¹)
  have h2 := hC _ (norm_nonneg y)
  --> h2 : (2 + ‖y‖) ^ n ≤ C * Real.exp (δ / 2 * ‖y‖)
  have h3 : Real.exp (-(δ / 2) * ‖y‖) = Real.exp (δ / 2 * ‖y‖) * Real.exp (-δ * ‖y‖) := by rw [← Real.exp_add]; /-> ⊢ Real.exp (-(δ / 2) * ‖y‖) = Real.exp (δ / 2 * ‖y‖ + -δ * ‖y‖) -/ ring_nf
  calc _ ≤ C * Real.exp (δ / 2 * ‖y‖) * ((5 * ∑ i, (1 + (len i y)⁻¹) ^ 2) * Real.exp (-δ * ‖y‖)) := by gcongr
    _ = _ := by rw [← Finset.sum_mul, h3]; /-> ⊢ … = 5 * C * ((∑ i, (1 + (len i y)⁻¹) ^ 2) * (Real.exp (δ / 2 * ‖y‖) * Real.exp (-δ * ‖y‖))) -/ ring

/-- A function with its derivative, and its second derivative along each direction. -/
structure Fn where
  f : Y → ℝ
  d : Y → Y →ₗ[ℝ] ℝ
  dd : Y → Y → ℝ

structure Sob (δ : ℝ) (f : Y → ℝ) (d : Y → Y →ₗ[ℝ] ℝ) : Prop where
  t : Tame univ δ 0 f
  td : ∀ v, Tame univ δ 1 fun y => d y v
  acl : ∀ v, ACL v f fun y => d y v

structure Sob2 (δ : ℝ) (F : Fn) : Prop extends Sob δ F.f F.d where
  tdd : ∀ v, Tame univ δ 2 fun y => F.dd y v
  acl2 : ∀ v, ACL v (fun y => F.d y v) fun y => F.dd y v

/-- How (z, u, v) change when one particle moves. -/
def eps : Fin 4 → Fin 3 → ℝ := ![![1/2, 1/2, 1/2], ![1/2, -1/2, -1/2], ![-1/2, -1/2, 1/2], ![-1/2, 1/2, -1/2]]
def trace (μ : Fin 4 → ℝ) (F : Y → ℝ) : ℝ := ∑ p, μ p * ∑ k, F (dir (eps p) k)

lemma trace_add (μ : Fin 4 → ℝ) (F G : Y → ℝ) : trace μ (fun v => F v + G v) = trace μ F + trace μ G := by
  simp [trace, Finset.sum_add_distrib, mul_add]
lemma trace_mul (μ : Fin 4 → ℝ) (c : ℝ) (F : Y → ℝ) : trace μ (fun v => c * F v) = c * trace μ F := by
  simp only [trace, Finset.mul_sum, mul_left_comm]
lemma trace_sum {ι : Type} (s : Finset ι) (μ : Fin 4 → ℝ) (F : ι → Y → ℝ) : trace μ (fun v => ∑ i ∈ s, F i v) = ∑ i ∈ s, trace μ (F i) := by
  simp only [trace, Finset.mul_sum, Finset.sum_comm (t := s)]
lemma trace_mono {μ : Fin 4 → ℝ} (hμ : ∀ p, 0 ≤ μ p) {F G : Y → ℝ} (h : ∀ v, F v ≤ G v) : trace μ F ≤ trace μ G :=
  Finset.sum_le_sum fun p _ => mul_le_mul_of_nonneg_left (Finset.sum_le_sum fun _ _ => h _) (hμ p)
lemma trace_nonneg {μ : Fin 4 → ℝ} (hμ : ∀ p, 0 ≤ μ p) (F : Y → ℝ) : 0 ≤ trace μ fun v => F v * F v :=
  le_trans (by simp [trace]) (trace_mono hμ (F := fun _ => 0) fun v => mul_self_nonneg _)
lemma Tame.trace {U : Set Y} {δ : ℝ} {k : ℕ} (μ : Fin 4 → ℝ) {F : Y → Y → ℝ} (h : ∀ v, Tame U δ k fun y => F y v) :
    Tame U δ k fun y => trace μ (F y) := .sum _ fun _ _ => .smul _ (.sum _ fun _ _ => h _)
lemma integrable_trace (μ : Fin 4 → ℝ) {F : Y → Y → ℝ} (h : ∀ v, Integrable fun y => F y v) : Integrable fun y => trace μ (F y) :=
  integrable_finsetSum _ fun _ _ => (integrable_finsetSum _ fun _ _ => h _).const_mul _
lemma integral_trace (μ : Fin 4 → ℝ) {F : Y → Y → ℝ} (h : ∀ v, Integrable fun y => F y v) :
    ∫ y, trace μ (F y) = trace μ fun v => ∫ y, F y v := by
  unfold trace
  --> ⊢ ∫ (y : Y), ∑ p, μ p * ∑ k, F y (dir (eps p) k) = ∑ p, μ p * ∑ k, (fun v => ∫ (y : Y), F y v) (dir (eps p) k)
  rw [integral_finsetSum _ fun _ _ => (integrable_finsetSum _ fun _ _ => h _).const_mul _]
  --> ⊢ ∑ i, ∫ (a : Y), μ i * ∑ i_1, F a (dir (eps i) i_1) ∂volume = …
  simp only [integral_const_mul, integral_finsetSum _ fun _ _ => h _]

variable {δ : ℝ} {f : Y → ℝ} {d : Y → Y →ₗ[ℝ] ℝ} {μ : Fin 4 → ℝ} {U : Y → ℝ}

lemma Sob.add_mul {f' d'} (h : Sob δ f d) (c : ℝ) (h' : Sob δ f' d') : Sob δ (fun y => f y + c * f' y) fun y => d y + c • d' y :=
  ⟨h.t.add (h'.t.smul c), fun v => (h.td v).add ((h'.td v).smul c), fun v => (h.acl v).add_mul c (h'.acl v)⟩

lemma Sob.mul {f' d'} (h : Sob δ f d) (h' : Sob 0 f' d') : Sob δ (fun y => f y * f' y) fun y => f' y • d y + f y • d' y :=
  ⟨h.t.mul h'.t, fun v => Tame.add (h'.t.mul' (h.td v)) (h.t.mul (h'.td v)),
    fun v => by simpa [mul_comm (f' _)] using (h.acl v).mul (h'.acl v)⟩

lemma Sob.weaken (h : Sob δ f d) (hδ : 0 ≤ δ) : Sob 0 f d := ⟨h.t.weaken hδ, fun v => (h.td v).weaken hδ, h.acl⟩

lemma Sob.test (δ : ℝ) (hs : ContDiff ℝ (⊤ : ℕ∞) f) (hc : HasCompactSupport f) : Sob δ f fun y => fderiv ℝ f y :=
  ⟨.compact hs.continuous hc, fun v => (Tame.compact ((hs.continuous_fderiv (by simp)).clm_apply continuous_const) (hc.fderiv_apply ℝ v)).mono,
    fun v => .of_diff v (hs.differentiable (by simp))⟩

lemma Sob.parts (μ : Fin 4 → ℝ) (h : Sob δ f d) (hδ : 0 < δ) {F : Fn} (H : Sob2 0 F) {A B : Y → ℝ} (hB : Integrable B)
    (e : ∀ y, A y = B y + trace μ fun v => d y v * F.d y v + f y * F.dd y v) : ∫ y, A y = ∫ y, B y := by
  have t : ∀ v, Tame univ δ 2 fun y => d y v * F.d y v + f y * F.dd y v := fun v => Tame.add ((h.td v).mul (H.td v)) (h.t.mul (H.tdd v))
  have z : ∀ v, ∫ y, d y v * F.d y v + f y * F.dd y v = 0 := fun v =>
    ((h.acl v).mul (H.acl2 v)).integral_zero (Tame.integrable (h.t.mul (H.td v)) hδ) (t v).1 ((t v).integrable hδ)
  simp only [e]
  --> ⊢ (∫ (y : Y), B y + trace μ fun v => (d y) v * (F.d y) v + f y * F.dd y v) = ∫ (y : Y), B y
  rw [integral_add hB ((Tame.trace μ t).integrable hδ), integral_trace μ fun v => (t v).integrable hδ]
  --> ⊢ ((∫ (a : Y), B a) + trace μ fun v => ∫ (y : Y), (d y) v * (F.d y) v + f y * F.dd y v) = ∫ (y : Y), B y
  simp [z, trace]

def energy (μ : Fin 4 → ℝ) (U f : Y → ℝ) (d : Y → Y →ₗ[ℝ] ℝ) (y : Y) : ℝ := trace μ (fun v => d y v * d y v) + f y * f y * U y
def localEnergy (μ : Fin 4 → ℝ) (U : Y → ℝ) (W : Fn) (y : Y) : ℝ := U y + trace μ (W.dd y) - trace μ fun v => W.d y v * W.d y v
def resid (μ : Fin 4 → ℝ) (U : Y → ℝ) (F : Fn) (y : Y) : ℝ := F.f y * U y - trace μ (F.dd y)
def Nonneg (μ : Fin 4 → ℝ) (U : Y → ℝ) : Prop :=
  ∀ f : Y → ℝ, ContDiff ℝ (⊤ : ℕ∞) f → HasCompactSupport f → 0 ≤ ∫ y, energy μ U f (fun y => fderiv ℝ f y) y

macro "trace_ring" : tactic => `(tactic| (simp only [energy, localEnergy, resid, trace, Fin.sum_univ_four, Fin.sum_univ_three,
  LinearMap.add_apply, LinearMap.smul_apply, smul_eq_mul]; ring))

lemma Sob.int_pot (h : Sob δ f d) (hδ : 0 < δ) (hU : Tame univ 0 2 U) : Integrable fun y => f y * f y * U y :=
  Tame.integrable ((h.mul (h.weaken hδ.le)).t.mul hU) hδ
lemma Sob.tame_kin (h : Sob δ f d) (hδ : 0 < δ) (v : Y) : Tame univ δ 2 fun y => d y v * d y v := (h.td v).mul ((h.td v).weaken hδ.le)
lemma Sob.int_kin (μ : Fin 4 → ℝ) (h : Sob δ f d) (hδ : 0 < δ) : Integrable fun y => trace μ fun v => d y v * d y v :=
  (Tame.trace μ (h.tame_kin hδ)).integrable hδ
lemma Sob.int_energy (μ : Fin 4 → ℝ) (h : Sob δ f d) (hδ : 0 < δ) (hU : Tame univ 0 2 U) : Integrable (energy μ U f d) :=
  (h.int_kin μ hδ).add (h.int_pot hδ hU)
lemma Sob2.tame_local (μ : Fin 4 → ℝ) {W : Fn} (H : Sob2 0 W) (hU : Tame univ 0 2 U) : Tame univ 0 2 (localEnergy μ U W) :=
  (hU.add (.trace μ H.tdd)).sub (.trace μ fun v => (H.td v).mul (H.td v))

lemma Sob.ground (μ : Fin 4 → ℝ) (h : Sob δ f d) (hδ : 0 < δ) (hU : Tame univ 0 2 U) {W : Fn} (H : Sob2 0 W) :
    (Integrable fun y => trace μ fun v => (d y v + f y * W.d y v) * (d y v + f y * W.d y v)) ∧
    ∫ y, energy μ U f d y = (∫ y, trace μ fun v => (d y v + f y * W.d y v) * (d y v + f y * W.d y v)) + ∫ y, f y * f y * localEnergy μ U W y := by
  have t : ∀ v, Tame univ δ 1 fun y => d y v + f y * W.d y v := fun v => (h.td v).add (h.t.mul (H.td v))
  have i := (Tame.trace (k := 2) μ fun v => (t v).mul ((t v).weaken hδ.le)).integrable hδ
  --> i : Integrable (fun y => trace μ fun v => ((d y) v + f y * (W.d y) v) * ((d y) v + f y * (W.d y) v)) volume
  have j := h.int_pot hδ (H.tame_local μ hU)
  --> j : Integrable (fun y => f y * f y * localEnergy μ U W y) volume
  refine ⟨i, ?_⟩
  --> ⊢ ∫ (y : Y), energy μ U f d y = (∫ (y : Y), trace μ fun v => ((d y) v + f y * (W.d y) v) * ((d y) v + f y * (W.d y) v)) + ∫ (y : Y), f y * f y * localEnergy μ U W y
  rw [← integral_add i j]
  --> ⊢ ∫ (y : Y), energy μ U f d y = ∫ (a : Y), (trace μ fun v => ((d a) v + f a * (W.d a) v) * ((d a) v + f a * (W.d a) v)) + f a * f a * localEnergy μ U W a
  exact ((h.mul (h.weaken hδ.le)).parts μ hδ H (h.int_energy μ hδ hU) fun y => by trace_ring).symm

/-- Barta's inequality. -/
theorem barta (hμ : ∀ p, 0 ≤ μ p) (hU : Tame univ 0 2 U) {W : Fn} (H : Sob2 0 W) (h : ∀ᵐ y, 0 ≤ localEnergy μ U W y) : Nonneg μ U := by
  intro f hs hc
  --> f : Y → ℝ;  hs : ContDiff ℝ (↑⊤) f;  hc : HasCompactSupport f
  --> ⊢ 0 ≤ ∫ (y : Y), energy μ U f (fun y => ↑(fderiv ℝ f y)) y
  rw [((Sob.test 1 hs hc).ground μ one_pos hU H).2]
  --> ⊢ 0 ≤ (∫ (y : Y), trace μ fun v => (↑(fderiv ℝ f y) v + f y * (W.d y) v) * (↑(fderiv ℝ f y) v + f y * (W.d y) v)) + ∫ (y : Y), f y * f y * localEnergy μ U W y
  exact add_nonneg (integral_nonneg fun y => trace_nonneg hμ _) (integral_nonneg_of_ae (h.mono fun y hy => mul_nonneg (mul_self_nonneg _) hy))

/-- The Gaussian with inverse widths `B`, whose gap is at least `lam`. -/
structure Gaussian (μ : Fin 4 → ℝ) (lam : ℝ) (A B : Fin 3 → Fin 3 → ℝ) : Prop where
  pos : 0 ≤ lam
  left : ∀ i j, ∑ k, B i k * A j k = if i = j then 1 else 0
  right : ∀ i j, ∑ k, A k i * B k j = if i = j then 1 else 0
  gap : ∀ a : Fin 3 → ℝ, lam / 0.999 * ∑ j, (∑ k, A j k * a k) ^ 2 ≤ ∑ p, μ p * (∑ k, eps p k * a k) ^ 2

def quad (B : Fin 3 → Fin 3 → ℝ) (y : Y) : ℝ := ∑ j, ‖Ln (B j) y‖ ^ 2 / 2

lemma gap (hμ : ∀ p, 0 ≤ μ p) (hδ : 0 < δ) (hU : Tame univ 0 2 U) {W : Fn} (H : Sob2 0 W) {C : ℝ} (hC : ∀ y, W.f y ≤ C)
    {lam c : ℝ} {A B} (G : Gaussian μ lam A B) (hD : ∀ᵐ y, 0 ≤ c + quad B y - 2 * W.f y) :
    ∃ h, Tame univ 0 0 h ∧ Tame univ 0 0 (fun y => Real.exp (-(c + quad B y - 2 * W.f y))) ∧ ∀ f d, Sob δ f d → ∫ y, f y * h y = 0 →
      ∫ y, f y * f y * (localEnergy μ U W y + lam * Real.exp (-(c + quad B y - 2 * W.f y))) ≤ ∫ y, energy μ U f d y := by
  set l : Fin 3 × Fin 3 → Y →L[ℝ] ℝ := fun i => (EuclideanSpace.proj i.2).comp (Ln (B i.1)) with hl
  have lv : ∀ i y, l i y = Ln (B i.1) y i.2 := fun _ _ => rfl
  have ge : ∀ y, gauss l y = Real.exp (-quad B y) := fun y => by
    --> y : Y  ⊢ gauss l y = Real.exp (-quad B y)
    simp only [gauss, gw, ← Real.exp_sum, quad, EuclideanSpace.real_norm_sq_eq, Fintype.sum_prod_type, lv, Fin.sum_univ_three]; ring_nf
  have gp : ∀ y, 0 < gauss l y := fun y => ge y ▸ Real.exp_pos _
  have gm : Measurable (gauss l) := by unfold gauss; fun_prop
  have tg : Tame univ 0 0 (gauss l) := (Tame.const 1).of_le gm fun y _ => by
    --> y : Y;  x✝ : y ∈ univ  ⊢ |gauss l y| ≤ |1|
    have : 0 ≤ quad B y := by unfold quad; /-> ⊢ 0 ≤ ∑ j, ‖(Ln (B j)) y‖ ^ 2 / 2 -/ positivity
    simpa [ge]
  have te : Tame univ 0 0 fun y => Real.exp (W.f y) := (Tame.const (Real.exp C)).of_le H.t.1.exp fun y _ => by simpa using hC y
  have se : Sob 0 (fun y => Real.exp (W.f y)) fun y => Real.exp (W.f y) • W.d y := ⟨te, fun v => te.mul (H.td v), fun v => (H.acl v).exp⟩
  have ee : ∀ y, Real.exp (-(c + quad B y - 2 * W.f y)) = Real.exp (-c) * (Real.exp (W.f y) * (Real.exp (W.f y) * gauss l y)) := fun y => by
    --> y : Y
    --> ⊢ Real.exp (-(c + quad B y - 2 * W.f y)) = Real.exp (-c) * (Real.exp (W.f y) * (Real.exp (W.f y) * gauss l y))
    simp only [ge, ← Real.exp_add]; /-> ⊢ Real.exp (-(c + quad B y - 2 * W.f y)) = Real.exp (-c + (W.f y + (W.f y + -quad B y))) -/ ring_nf
  have th : Tame univ 0 0 fun y => Real.exp (W.f y) * gauss l y := te.mul tg
  have tD : Tame univ 0 0 (fun y => Real.exp (-(c + quad B y - 2 * W.f y))) := Tame.congr (.smul _ (te.mul th)) ee
  refine ⟨_, th, tD, fun f d h h0 => ?_⟩
  --> f : Y → ℝ;  d : Y → Y →ₗ[ℝ] ℝ;  h : Sob δ f d
  --> h0 : ∫ (y : Y), f y * (Real.exp (W.f y) * gauss l y) = 0
  have s := h.mul se
  --> s : Sob δ (fun y => f y * Real.exp (W.f y)) fun y => Real.exp (W.f y) • d y + f y • Real.exp (W.f y) • W.d y
  obtain ⟨b, hb⟩ := s.t.bounded hδ
  --> b : ℝ;  hb : ∀ (y : Y), |f y * Real.exp (W.f y)| ≤ b
  set v : Fin 3 × Fin 3 → Y := fun i => dir (A i.1) i.2 with hv
  obtain ⟨a, ha⟩ := poincare v l (fun i j => by
      --> i j : Fin 3 × Fin 3  ⊢ (l i) (v j) = if i = j then 1 else 0
      have := G.left i.1 j.1
      --> this : ∑ k, B i.1 k * A j.1 k = if i.1 = j.1 then 1 else 0
      simp only [Fin.sum_univ_three] at this
      --> this : B i.1 0 * A j.1 0 + B i.1 1 * A j.1 1 + B i.1 2 * A j.1 2 = if i.1 = j.1 then 1 else 0
      by_cases e : i.2 = j.2 <;> simp [lv, hv, dir, ax, Ln_apply, e, Prod.ext_iff, this])
    (fun y => by
      --> y : Y  ⊢ ∑ i, (l i) y • v i = y
      have r := G.right
      --> r : ∀ (i j : Fin 3), ∑ k, A k i * B k j = if i = j then 1 else 0
      have key : ∀ i k, ∑ j, Ln (B j) y k * A j i = ![y.1 k, y.2.1 k, y.2.2 k] i := fun i k => by
        --> i k : Fin 3  ⊢ ∑ j, ((Ln (B j)) y).ofLp k * A j i = ![y.1.ofLp k, y.2.1.ofLp k, y.2.2.ofLp k] i
        have : ∑ j, Ln (B j) y k * A j i = ∑ n, (∑ j, A j i * B j n) * ![y.1 k, y.2.1 k, y.2.2 k] n := by
          simp [Fin.sum_univ_three, Ln_apply]; ring
        simpa [r] using this
      ext k <;> simp [Prod.fst_sum, Prod.snd_sum, Fintype.sum_prod_type, lv, hv, dir, ax, Pi.single_apply, key])
    s.t.1 (fun i => (s.td (v i)).1) hb (fun i => s.acl (v i))
  --> a : ℝ
  --> ha : ∫⁻ (y : Y), ENNReal.ofReal ((f y * Real.exp (W.f y) - a) ^ 2 * gauss l y) ≤ ∑ i, ∫⁻ (y : Y), ENNReal.ofReal ((Real.exp (W.f y) • d y + f y • Real.exp (W.f y) • W.d y) (v i) ^ 2 / 0.999 * gauss l y)
  set g := fun y => f y * Real.exp (W.f y) with hg
  set dg := fun y => Real.exp (W.f y) • d y + f y • Real.exp (W.f y) • W.d y with hdg
  have i1 : ∀ i, Integrable fun y => dg y (v i) ^ 2 / 0.999 * gauss l y := fun i =>
    Tame.integrable (Tame.congr (.smul (1 / 0.999) ((s.tame_kin hδ (v i)).mul tg)) fun y => by ring) hδ
  have p1 : ∀ i y, 0 ≤ dg y (v i) ^ 2 / 0.999 * gauss l y := fun i y => by have := gp y; /-> i : Fin 3 × Fin 3;  y : Y;  this : 0 < gauss l y  ⊢ 0 ≤ (dg y) (v i) ^ 2 / 0.999 * gauss l y -/ positivity
  have i2 := s.int_pot hδ tg.mono
  --> i2 : Integrable (fun y => g y * g y * gauss l y) volume
  have i3 : Integrable fun y => f y * (Real.exp (W.f y) * gauss l y) := Tame.integrable (h.t.mul th) hδ
  have k1 : ∫ y, g y * g y * gauss l y ≤ ∫ y, ∑ i, dg y (v i) ^ 2 / 0.999 * gauss l y := by
    have p2 : ∀ y, 0 ≤ (g y - a) ^ 2 * gauss l y := fun y => by have := gp y; /-> y : Y;  this : 0 < gauss l y  ⊢ 0 ≤ (g y - a) ^ 2 * gauss l y -/ positivity
    change ∫⁻ y, ENNReal.ofReal ((g y - a) ^ 2 * gauss l y) ≤ ∑ i, ∫⁻ y, ENNReal.ofReal (dg y (v i) ^ 2 / 0.999 * gauss l y) at ha
    simp only [← ofReal_integral_eq_lintegral_ofReal (i1 _) (ae_of_all _ (p1 _))] at ha
    --> ha : … ≤ ∑ x, ENNReal.ofReal (∫ (x_1 : Y), (dg x_1) (v x) ^ 2 / 0.999 * gauss l x_1 ∂volume)
    rw [← ENNReal.ofReal_sum_of_nonneg fun i _ => integral_nonneg (p1 i)] at ha
    --> ha : … ≤ ENNReal.ofReal (∑ i, ∫ (x : Y), (dg x) (v i) ^ 2 / 0.999 * gauss l x ∂volume)
    have i4 : Integrable fun y => (g y - a) ^ 2 * gauss l y := (lintegral_ofReal_ne_top_iff_integrable
      (((s.t.1.sub_const a).pow_const 2).mul gm).aestronglyMeasurable (ae_of_all _ p2)).1 (ne_top_of_le_ne_top ENNReal.ofReal_ne_top ha)
    rw [← ofReal_integral_eq_lintegral_ofReal i4 (ae_of_all _ p2),
      ENNReal.ofReal_le_ofReal_iff (Finset.sum_nonneg fun i _ => integral_nonneg (p1 i)), ← integral_finsetSum _ fun i _ => i1 i] at ha
    --> ha : ∫ (x : Y), (g x - a) ^ 2 * gauss l x ≤ ∫ (a : Y), ∑ i, (dg a) (v i) ^ 2 / 0.999 * gauss l a ∂volume
    have := integral_mono (i2.sub (i3.const_mul (2 * a))) i4 fun y => by
      --> y : Y
      --> ⊢ ((fun y => g y * g y * gauss l y) - fun x => 2 * a * (f x * (Real.exp (W.f x) * gauss l x))) y ≤ (g y - a) ^ 2 * gauss l y
      have := mul_nonneg (sq_nonneg a) (gp y).le
      --> this : 0 ≤ a ^ 2 * gauss l y
      simp only [Pi.sub_apply, hg]; /-> ⊢ f y * Real.exp (W.f y) * (f y * Real.exp (W.f y)) * gauss l y - 2 * a * (f y * (Real.exp (W.f y) * gauss l y)) ≤ (f y * Real.exp (W.f y) - a) ^ 2 * gauss l y -/ linarith
    --> this : ∫ (x : Y), ((fun y => g y * g y * gauss l y) - fun x => 2 * a * (f x * (Real.exp (W.f x) * gauss l x))) x ≤ ∫ (x : Y), (g x - a) ^ 2 * gauss l x
    rw [integral_sub' i2 (i3.const_mul _), integral_const_mul, h0] at this
    --> this : (∫ (a : Y), g a * g a * gauss l a) - 2 * a * 0 ≤ ∫ (x : Y), (g x - a) ^ 2 * gauss l x
    linarith
  obtain ⟨i5, e5⟩ := h.ground μ hδ hU H
  --> i5 : Integrable (fun y => trace μ fun v => ((d y) v + f y * (W.d y) v) * ((d y) v + f y * (W.d y) v)) volume
  --> e5 : ∫ (y : Y), energy μ U f d y = (∫ (y : Y), trace μ fun v => ((d y) v + f y * (W.d y) v) * ((d y) v + f y * (W.d y) v)) + ∫ (y : Y), f y * f y * localEnergy μ U W y
  have k2 := integral_mono_ae ((integrable_finsetSum Finset.univ fun i _ => i1 i).const_mul (lam * Real.exp (-c))) i5 (hD.mono fun y hy => by
    --> y : Y;  hy : 0 ≤ c + quad B y - 2 * W.f y
    --> ⊢ (fun x => lam * Real.exp (-c) * ∑ i, (dg x) (v i) ^ 2 / 0.999 * gauss l x) y ≤ (fun y => trace μ fun v => ((d y) v + f y * (W.d y) v) * ((d y) v + f y * (W.d y) v)) y
    set D := d y + f y • W.d y with hDD
    have e1 : ∀ w, dg y w = Real.exp (W.f y) * D w := fun w => by simp [hdg, hDD]; /-> w : Y  ⊢ Real.exp (W.f y) * (d y) w + f y * (Real.exp (W.f y) * (W.d y) w) = Real.exp (W.f y) * ((d y) w + f y * (W.d y) w) -/ ring
    have e2 : ∀ n k, D (dir n k) = ∑ j, n j * D (dir (Pi.single j 1) k) := fun n k => by
      --> n : Fin 3 → ℝ;  k : Fin 3  ⊢ D (dir n k) = ∑ j, n j * D (dir (Pi.single j 1) k)
      simp only [← smul_eq_mul, ← map_smul, ← map_sum]; /-> ⊢ D (dir n k) = D (∑ x, n x • dir (Pi.single x 1) k) -/ simp [dir, Fin.sum_univ_three]
    have h1 : lam / 0.999 * ∑ i, D (v i) ^ 2 ≤ trace μ fun w => D w * D w := by
      have := fun k => G.gap fun j => D (dir (Pi.single j 1) k)
      --> this : ∀ (k : Fin 3), lam / 0.999 * ∑ j, (∑ k_1, A j k_1 * D (dir (Pi.single k_1 1) k)) ^ 2 ≤ ∑ p, μ p * (∑ k_1, eps p k_1 * D (dir (Pi.single k_1 1) k)) ^ 2
      simp only [← e2] at this
      --> this : ∀ (k : Fin 3), lam / 0.999 * ∑ x, D (dir (A x) k) ^ 2 ≤ ∑ x, μ x * D (dir (eps x) k) ^ 2
      simp only [trace, hv, Fintype.sum_prod_type, Fin.sum_univ_three, Fin.sum_univ_four] at this ⊢
      --> this : ∀ (k : Fin 3), lam / 0.999 * (D (dir (A 0) k) ^ 2 + D (dir (A 1) k) ^ 2 + D (dir (A 2) k) ^ 2) ≤ μ 0 * D (dir (eps 0) k) ^ 2 + μ 1 * D (dir (eps 1) k) ^ 2 + μ 2 * D (dir (eps 2) k) ^ 2 + μ 3 * D (dir (eps 3) k) ^ 2
      --> ⊢ (long)
      linarith [this 0, this 1, this 2]
    have h2 := mul_le_mul h1 (Real.exp_le_one_iff.2 (neg_nonpos.2 hy)) (Real.exp_pos _).le (trace_nonneg hμ _)
    --> h2 : (lam / 0.999 * ∑ i, D (v i) ^ 2) * Real.exp (-(c + quad B y - 2 * W.f y)) ≤ (trace μ fun w => D w * D w) * 1
    refine le_trans (le_of_eq ?_) (h2.trans (mul_one _).le)
    --> ⊢ … = (lam / 0.999 * ∑ i, D (v i) ^ 2) * Real.exp (-(c + quad B y - 2 * W.f y))
    simp only [ee, e1, Finset.mul_sum, Finset.sum_mul]
    --> ⊢ ∑ i, lam * Real.exp (-c) * ((Real.exp (W.f y) * D (v i)) ^ 2 / 0.999 * gauss l y) = ∑ i, lam / 0.999 * D (v i) ^ 2 * (Real.exp (-c) * (Real.exp (W.f y) * (Real.exp (W.f y) * gauss l y)))
    exact Finset.sum_congr rfl fun i _ => by ring)
  --> k2 : ∫ (x : Y), lam * Real.exp (-c) * ∑ i, (dg x) (v i) ^ 2 / 0.999 * gauss l x ∂volume ≤ ∫ (x : Y), trace μ fun v => ((d x) v + f x * (W.d x) v) * ((d x) v + f x * (W.d x) v) ∂volume
  have e6 : ∀ y, f y * f y * (localEnergy μ U W y + lam * Real.exp (-(c + quad B y - 2 * W.f y)))
      = f y * f y * localEnergy μ U W y + lam * Real.exp (-c) * (g y * g y * gauss l y) := fun y => by simp only [ee, hg]; /-> y : Y  ⊢ f y * f y * (localEnergy μ U W y + lam * (Real.exp (-c) * (Real.exp (W.f y) * (Real.exp (W.f y) * gauss l y)))) = f y * f y * localEnergy μ U W y + lam * Real.exp (-c) * (f y * Real.exp (W.f y) * (f y * Real.exp (W.f y)) * gauss l y) -/ ring
  simp only [e6]
  --> ⊢ ∫ (y : Y), f y * f y * localEnergy μ U W y + lam * Real.exp (-c) * (g y * g y * gauss l y) ≤ ∫ (y : Y), energy μ U f d y
  rw [integral_const_mul] at k2
  --> k2 : lam * Real.exp (-c) * ∫ (a : Y), ∑ i, (dg a) (v i) ^ 2 / 0.999 * gauss l a ∂volume ≤ …
  rw [integral_add (h.int_pot hδ (H.tame_local μ hU)) (i2.const_mul _), integral_const_mul, e5]
  --> ⊢ (∫ (a : Y), f a * f a * localEnergy μ U W a) + lam * Real.exp (-c) * ∫ (a : Y), g a * g a * gauss l a ≤ (∫ (y : Y), trace μ fun v => ((d y) v + f y * (W.d y) v) * ((d y) v + f y * (W.d y) v)) + ∫ (y : Y), f y * f y * localEnergy μ U W y
  linarith [mul_le_mul_of_nonneg_left k1 (mul_nonneg G.pos (Real.exp_pos (-c)).le)]

lemma Sob2.tame_resid (μ : Fin 4 → ℝ) {F : Fn} (H : Sob2 δ F) (hU : Tame univ 0 2 U) : Tame univ δ 2 (resid μ U F) :=
  Tame.sub (H.t.mul hU) (.trace μ H.tdd)
lemma Sob2.weak {F : Fn} (H : Sob2 δ F) (hδ : 0 ≤ δ) : Sob2 0 F := ⟨H.weaken hδ, fun v => (H.tdd v).weaken hδ, H.acl2⟩

lemma Sob2.energy_eq (μ : Fin 4 → ℝ) {F : Fn} (H : Sob2 δ F) (hδ : 0 < δ) (hU : Tame univ 0 2 U) :
    ∫ y, energy μ U F.f F.d y = ∫ y, F.f y * resid μ U F y :=
  H.parts μ hδ (H.weak hδ.le) (Tame.integrable (H.t.mul ((H.tame_resid μ hU).weaken hδ.le)) hδ) fun y => by trace_ring

/-- Temple's inequality, with a gap that depends on the position. `M` bounds the squared residual over the gap. -/
theorem temple (hμ : ∀ p, 0 ≤ μ p) (hδ : 0 < δ) (hU : Tame univ 0 2 U) {W : Fn} (H : Sob2 0 W) {C : ℝ} (hC : ∀ y, W.f y ≤ C)
    {lam c : ℝ} {A B} (G : Gaussian μ lam A B) (hD : ∀ᵐ y, 0 ≤ c + quad B y - 2 * W.f y) {F : Fn} (HF : Sob2 δ F)
    {M : Y → ℝ} (hM : Integrable M) (hlt : ∫ y, M y < ∫ y, F.f y * resid μ U F y)
    (hq : ∀ᵐ y, ∀ a b : ℝ, 0 ≤ a * a * (localEnergy μ U W y + lam * Real.exp (-(c + quad B y - 2 * W.f y)))
      + 2 * b * (a * resid μ U F y) + b ^ 2 * M y) : Nonneg μ U := by
  obtain ⟨h, th, tD, hg⟩ := gap hμ hδ hU H hC G hD
  --> h : Y → ℝ;  th : Tame univ 0 0 h;  tD : Tame univ 0 0 fun y => Real.exp (-(c + quad B y - 2 * W.f y))
  --> hg : ∀ (f : Y → ℝ) (d : Y → Y →ₗ[ℝ] ℝ), Sob δ f d → ∫ (y : Y), f y * h y = 0 → ∫ (y : Y), f y * f y * (localEnergy μ U W y + lam * Real.exp (-(c + quad B y - 2 * W.f y))) ≤ ∫ (y : Y), energy μ U f d y
  have iR : ∀ {f d}, Sob δ f d → Integrable fun y => f y * resid μ U F y := fun s =>
    Tame.integrable (s.t.mul ((HF.tame_resid μ hU).weaken hδ.le)) hδ
  have ih : ∀ {f d}, Sob δ f d → Integrable fun y => f y * h y := fun s => Tame.integrable (s.t.mul th) hδ
  have key : ∀ {f d}, Sob δ f d → ∫ y, f y * h y = 0 → ∀ b,
      0 ≤ (∫ y, energy μ U f d y) + 2 * b * (∫ y, f y * resid μ U F y) + b ^ 2 * ∫ y, M y := by
    intro f d s h0 b
    --> f : Y → ℝ;  d : Y → Y →ₗ[ℝ] ℝ;  s : Sob δ f d;  h0 : ∫ (y : Y), f y * h y = 0;  b : ℝ
    have h1 := integral_nonneg_of_ae (hq.mono fun y hy => hy (f y) b)
    --> h1 : 0 ≤ ∫ (x : Y), f x * f x * (localEnergy μ U W x + lam * Real.exp (-(c + quad B x - 2 * W.f x))) + 2 * b * (f x * resid μ U F x) + b ^ 2 * M x
    have i := s.int_pot hδ ((H.tame_local μ hU).add (tD.smul lam).mono)
    --> i : Integrable (fun y => f y * f y * (localEnergy μ U W y + lam * Real.exp (-(c + quad B y - 2 * W.f y)))) volume
    rw [integral_add (by exact i.add ((iR s).const_mul _)) (hM.const_mul _), integral_add i ((iR s).const_mul _),
      integral_const_mul, integral_const_mul] at h1
    --> h1 : 0 ≤ ((∫ (a : Y), f a * f a * (localEnergy μ U W a + lam * Real.exp (-(c + quad B a - 2 * W.f a)))) + 2 * b * ∫ (a : Y), f a * resid μ U F a) + b ^ 2 * ∫ (a : Y), M a
    linarith [hg f d s h0]
  have ne : ∫ y, F.f y * h y ≠ 0 := fun h0 => by
    --> h0 : ∫ (y : Y), F.f y * h y = 0  ⊢ False
    have := key HF.toSob h0 (-1)
    --> this : 0 ≤ ((∫ (y : Y), energy μ U F.f F.d y) + 2 * -1 * ∫ (y : Y), F.f y * resid μ U F y) + (-1) ^ 2 * ∫ (y : Y), M y
    rw [HF.energy_eq μ hδ hU] at this; /-> this : 0 ≤ ((∫ (y : Y), F.f y * resid μ U F y) + …) + (-1) ^ 2 * ∫ (y : Y), M y -/ linarith
  intro f hs hc
  --> f : Y → ℝ;  hs : ContDiff ℝ (↑⊤) f;  hc : HasCompactSupport f
  --> ⊢ 0 ≤ ∫ (y : Y), energy μ U f (fun y => ↑(fderiv ℝ f y)) y
  have s := Sob.test δ hs hc
  --> s : Sob δ f fun y => ↑(fderiv ℝ f y)
  generalize (fun y => (fderiv ℝ f y : Y →ₗ[ℝ] ℝ)) = d at *
  --> d : Y → Y →ₗ[ℝ] ℝ;  s : Sob δ f d  ⊢ 0 ≤ ∫ (y : Y), energy μ U f d y
  set b := (∫ y, f y * h y) / ∫ y, F.f y * h y with hb
  have s1 := s.add_mul (-b) HF.toSob
  --> s1 : Sob δ (fun y => f y + -b * F.f y) fun y => d y + -b • F.d y
  have h1 := key s1 (by
    --> ⊢ ∫ (y : Y), (f y + -b * F.f y) * h y = 0
    simp only [add_mul, mul_assoc]
    --> ⊢ ∫ (y : Y), f y * h y + -b * (F.f y * h y) = 0
    rw [integral_add (ih s) ((ih HF.toSob).const_mul _), integral_const_mul, hb]; field_simp; ring) b
  --> h1 : 0 ≤ ((∫ (y : Y), energy μ U (fun y => f y + -b * F.f y) (fun y => d y + -b • F.d y) y) + 2 * b * ∫ (y : Y), (f y + -b * F.f y) * resid μ U F y) + b ^ 2 * ∫ (y : Y), M y
  have i1 := (s1.int_energy μ hδ hU).fun_add ((iR s1).const_mul (2 * b))
  --> i1 : Integrable (fun i => energy μ U (fun y => f y + -b * F.f y) (fun y => d y + -b • F.d y) i + 2 * b * ((f i + -b * F.f i) * resid μ U F i)) volume
  have i2 := (iR HF.toSob).const_mul (b ^ 2)
  --> i2 : Integrable (fun x => b ^ 2 * (F.f x * resid μ U F x)) volume
  rw [((s.add_mul (2 * b - 1) s).add_mul (-b ^ 2) HF.toSob).parts μ hδ (HF.weak hδ.le) (i1.fun_add i2) (A := energy μ U f d) fun y => by trace_ring,
    integral_add i1 i2, integral_add (s1.int_energy μ hδ hU) ((iR s1).const_mul _), integral_const_mul, integral_const_mul]
  --> ⊢ 0 ≤ ((∫ (a : Y), energy μ U (fun y => f y + -b * F.f y) (fun y => d y + -b • F.d y) a) + 2 * b * ∫ (a : Y), (f a + -b * F.f a) * resid μ U F a) + b ^ 2 * ∫ (a : Y), F.f a * resid μ U F a
  linarith [mul_le_mul_of_nonneg_left hlt.le (sq_nonneg b)]

end FF
end

/-! # Smoothing a trial function, and removing the centre of mass -/
noncomputable section
namespace FF
open MeasureTheory Set Filter Topology Convolution ContinuousLinearMap

variable {δ : ℝ} {f : Y → ℝ} {d : Y → Y →ₗ[ℝ] ℝ} {μ : Fin 4 → ℝ} {U : Y → ℝ}

instance : (volume : Measure Y).IsNegInvariant :=
  have h := Measure.measurePreserving_neg (volume : Measure Space)
  ⟨(h.prod (h.prod h)).map_eq⟩

lemma mollify_kin (h : Sob δ f d) (hδ : 0 < δ) (b : ContDiffBump (0 : Y)) (v : Y) :
    ∫ y, fderiv ℝ (f ⋆ b.normed volume) y v * fderiv ℝ (f ⋆ b.normed volume) y v ≤ ∫ y, d y v * d y v := by
  have r1 : ContDiff ℝ (⊤ : ℕ∞) (b.normed volume) := b.contDiff_normed
  have r2 := b.hasCompactSupport_normed (μ := volume)
  --> r2 : HasCompactSupport (b.normed volume)
  have r3 := b.integrable_normed (μ := volume)
  --> r3 : Integrable (b.normed volume) volume
  have r4 := b.integral_normed (μ := volume)
  --> r4 : ∫ (x : Y), b.normed volume x = 1
  have r5 := b.nonneg_normed (μ := volume)
  --> r5 : ∀ (x : Y), 0 ≤ b.normed volume x
  generalize b.normed volume = r at *
  --> r : Y → ℝ;  r1 : ContDiff ℝ (↑⊤) r;  r2 : HasCompactSupport r;  r3 : Integrable r volume
  --> r4 : ∫ (x : Y), r x = 1;  r5 : ∀ (x : Y), 0 ≤ r x
  --> ⊢ ∫ (y : Y), (fderiv ℝ (f ⋆[lsmul ℝ ℝ, volume] r) y) v * (fderiv ℝ (f ⋆[lsmul ℝ ℝ, volume] r) y) v ≤ ∫ (y : Y), (d y) v * (d y) v
  have i2 := (h.tame_kin hδ v).integrable hδ
  --> i2 : Integrable (fun y => (d y) v * (d y) v) volume
  have li := (Tame.integrable h.t.mono hδ).locallyIntegrable
  --> li : LocallyIntegrable f volume
  have e := integral_convolution (lsmul ℝ ℝ) i2 r3
  --> e : ∫ (x : Y), ((fun y => (d y) v * (d y) v) ⋆[lsmul ℝ ℝ, volume] r) x = ((lsmul ℝ ℝ) (∫ (x : Y), (d x) v * (d x) v)) (∫ (x : Y), r x)
  simp only [r4, lsmul_apply, smul_eq_mul, mul_one] at e
  --> e : ∫ (x : Y), ((fun y => (d y) v * (d y) v) ⋆[lsmul ℝ ℝ, volume] r) x = ∫ (y : Y), (d y) v * (d y) v
  rw [← e]
  --> ⊢ … ≤ ∫ (x : Y), ((fun y => (d y) v * (d y) v) ⋆[lsmul ℝ ℝ, volume] r) x
  refine integral_mono_of_nonneg (ae_of_all _ fun _ => mul_self_nonneg _) (i2.integrable_convolution _ r3) (ae_of_all _ fun x => ?_)
  --> x : Y  ⊢ (fun y => …) x ≤ …
  have s : Sob 0 (fun y => r (x - y)) _ := Sob.test 0 (r1.comp (by fun_prop)) (r2.comp_homeomorph (Homeomorph.subLeft x))
  --> s : Sob 0 (fun y => r (x - y)) fun y => ↑(fderiv ℝ (fun y => r (x - y)) y)
  have dr : ∀ y, fderiv ℝ (fun y => r (x - y)) y v = -fderiv ℝ r (x - y) v := fun y => by
    --> y : Y  ⊢ (fderiv ℝ (fun y => r (x - y)) y) v = -(fderiv ℝ r (x - y)) v
    have : HasFDerivAt (fun y => r (x - y)) _ y := ((r1.differentiable (by simp)) (x - y)).hasFDerivAt.comp y ((hasFDerivAt_id y).const_sub x)
    --> this : HasFDerivAt (fun y => r (x - y)) (fderiv ℝ r (x - y) ∘SL (-ContinuousLinearMap.id ℝ Y)) y
    simp [this.fderiv]
  have j1 : Integrable fun y => d y v * r (x - y) := Tame.integrable ((h.td v).mul s.t) hδ
  have j2 : Tame univ δ 2 _ := h.t.mul (s.td v)
  --> j2 : Tame univ δ 2 fun y => f y * ↑(fderiv ℝ (fun y => r (x - y)) y) v
  have j3 : Integrable fun y => d y v * d y v * r (x - y) := Tame.integrable ((h.tame_kin hδ v).mul s.t) hδ
  have z := ((h.acl v).mul (s.acl v)).integral_zero (Tame.integrable (h.t.mul s.t) hδ) (((h.td v).1.mul s.t.1).add j2.1) (j1.add (j2.integrable hδ))
  --> z : ∫ (y : Y), (d y) v * r (x - y) + f y * ↑(fderiv ℝ (fun y => r (x - y)) y) v = 0
  rw [integral_add j1 (j2.integrable hδ)] at z
  --> z : (∫ (a : Y), (d a) v * r (x - a)) + ∫ (a : Y), f a * ↑(fderiv ℝ (fun y => r (x - y)) a) v = 0
  simp only [coe_coe, dr, mul_neg, integral_neg] at z
  --> z : (∫ (a : Y), (d a) v * r (x - a)) + -∫ (a : Y), f a * (fderiv ℝ r (x - a)) v = 0
  have : fderiv ℝ (f ⋆ r) x v = ∫ y, d y v * r (x - y) := by
    rw [(r2.hasFDerivAt_convolution_right (lsmul ℝ ℝ) li (r1.of_le (by simp)) x).fderiv,
      convolution_precompR_apply _ li (r2.fderiv ℝ) (r1.continuous_fderiv (by simp)), convolution_lsmul]
    --> ⊢ ∫ (t : Y), f t • (fderiv ℝ r (x - t)) v = ∫ (y : Y), (d y) v * r (x - y)
    simp only [smul_eq_mul]; /-> ⊢ ∫ (t : Y), f t * (fderiv ℝ r (x - t)) v = ∫ (y : Y), (d y) v * r (x - y) -/ linarith
  simp only [this, convolution_lsmul, smul_eq_mul]
  --> ⊢ (∫ (y : Y), (d y) v * r (x - y)) * ∫ (y : Y), (d y) v * r (x - y) ≤ ∫ (t : Y), (d t) v * (d t) v * r (x - t)
  generalize ha : ∫ y, d y v * r (x - y) = a
  --> a : ℝ;  ha : ∫ (y : Y), (d y) v * r (x - y) = a  ⊢ a * a ≤ ∫ (t : Y), (d t) v * (d t) v * r (x - t)
  have := integral_mono (j1.const_mul (2 * a)) (j3.fun_add ((r3.comp_sub_left x).const_mul (a * a))) fun y => by
    --> y : Y  ⊢ 2 * a * ((d y) v * r (x - y)) ≤ (d y) v * (d y) v * r (x - y) + a * a * r (x - y)
    have := mul_nonneg (sq_nonneg (d y v - a)) (r5 (x - y))
    --> this : 0 ≤ ((d y) v - a) ^ 2 * r (x - y)
    simp only; linarith
  --> this : ∫ (x_1 : Y), 2 * a * ((d x_1) v * r (x - x_1)) ≤ ∫ (x_1 : Y), (d x_1) v * (d x_1) v * r (x - x_1) + a * a * r (x - x_1)
  rw [integral_add j3 ((r3.comp_sub_left x).const_mul _), integral_const_mul, integral_const_mul, integral_sub_left_eq_self r, r4, ha] at this
  --> this : 2 * a * a ≤ (∫ (a : Y), (d a) v * (d a) v * r (x - a)) + a * a * 1
  linarith

lemma Nonneg.supported (N : Nonneg μ U) (hμ : ∀ p, 0 ≤ μ p) (hU : Tame univ 0 2 U) (hc : Continuous U) (h : Sob δ f d) (hδ : 0 < δ)
    (hs : HasCompactSupport f) : 0 ≤ ∫ y, energy μ U f d y := by
  obtain ⟨R, -, hR⟩ := hs.exists_pos_le_norm
  --> R : ℝ;  hR : ∀ (x : Y), R ≤ ‖x‖ → f x = 0
  obtain ⟨B, hB⟩ := h.t.bounded hδ
  --> B : ℝ;  hB : ∀ (y : Y), |f y| ≤ B
  let b : ℕ → ContDiffBump (0 : Y) := fun n => ⟨1 / (n + 1) / 2, 1 / (n + 1), by positivity, half_lt_self (by positivity)⟩
  have li := (Tame.integrable h.t.mono hδ).locallyIntegrable
  --> li : LocallyIntegrable f volume
  set g : ℕ → Y → ℝ := fun n => f ⋆ (b n).normed volume with hg
  have g1 : ∀ n, ContDiff ℝ (⊤ : ℕ∞) (g n) := fun n => (b n).hasCompactSupport_normed.contDiff_convolution_right _ li (b n).contDiff_normed
  have g2 : ∀ n, HasCompactSupport (g n) := fun n => hs.convolution _ (b n).hasCompactSupport_normed
  have ge : ∀ n y, g n y = ∫ t, (b n).normed volume t * f (y - t) := fun n y => by simp only [hg, convolution_lsmul_swap, smul_eq_mul, mul_comm]
  have g3 : ∀ n y, |g n y| ≤ B := fun n y => by
    --> n : ℕ;  y : Y  ⊢ |g n y| ≤ B
    rw [ge, ← Real.norm_eq_abs]
    --> ⊢ ‖∫ (t : Y), (b n).normed volume t * f (y - t)‖ ≤ B
    refine (norm_integral_le_of_norm_le (((b n).integrable_normed (μ := volume)).mul_const B) (ae_of_all _ fun t => ?_)).trans ?_
    --> t : Y  ⊢ ‖(b n).normed volume t * f (y - t)‖ ≤ (b n).normed volume t * B
    · rw [norm_mul, Real.norm_of_nonneg ((b n).nonneg_normed t)]; /-> ⊢ (b n).normed volume t * ‖f (y - t)‖ ≤ (b n).normed volume t * B -/ exact mul_le_mul_of_nonneg_left (hB _) ((b n).nonneg_normed t)
    --> ⊢ ∫ (x : Y), (b n).normed volume x * B ≤ B
    · rw [integral_mul_const, (b n).integral_normed, one_mul]
  have g4 : ∀ n y, R + 1 < ‖y‖ → g n y = 0 := fun n y hy => by
    --> n : ℕ;  y : Y;  hy : R + 1 < ‖y‖  ⊢ g n y = 0
    rw [ge]; refine integral_eq_zero_of_ae (ae_of_all _ fun t => ?_)
    --> t : Y  ⊢ (fun t => (b n).normed volume t * f (y - t)) t = 0 t
    by_cases ht : (b n).normed volume t = 0
    --> ht : (b n).normed volume t = 0
    · simp [ht]
    --> ht : ¬(b n).normed volume t = 0
    have h1 : t ∈ Metric.ball 0 (1 / (n + 1 : ℝ)) := (b n).support_normed_eq (μ := volume) ▸ ht
    have h2 : 1 / (n + 1 : ℝ) ≤ 1 := by rw [div_le_one (by positivity)]; /-> ⊢ 1 ≤ ↑n + 1 -/ simp
    have := hR (y - t) (by linarith [mem_ball_zero_iff.1 h1, norm_sub_norm_le y t])
    --> this : f (y - t) = 0
    simp [this]
  have lim : Tendsto (fun n => ∫ y, g n y * g n y * U y) atTop (𝓝 (∫ y, f y * f y * U y)) := by
    refine tendsto_integral_of_dominated_convergence ((Metric.closedBall 0 (R + 1)).indicator fun y => B * B * |U y|)
      (fun n => (((g1 n).continuous.mul (g1 n).continuous).mul hc).aestronglyMeasurable)
      ((integrable_indicator_iff measurableSet_closedBall).2 (ContinuousOn.integrableOn_compact (isCompact_closedBall _ _) (by fun_prop)))
      (fun n => ae_of_all _ fun y => ?_) ?_
    --> n : ℕ;  y : Y
    --> ⊢ ‖g n y * g n y * U y‖ ≤ (Metric.closedBall 0 (R + 1)).indicator (fun y => B * B * |U y|) y
    · by_cases hy : y ∈ Metric.closedBall 0 (R + 1)
      --> hy : y ∈ Metric.closedBall 0 (R + 1)
      · rw [indicator_of_mem hy, Real.norm_eq_abs, abs_mul, abs_mul]
        --> ⊢ |g n y| * |g n y| * |U y| ≤ B * B * |U y|
        exact mul_le_mul_of_nonneg_right (mul_self_le_mul_self (abs_nonneg _) (g3 n y)) (abs_nonneg _)
      --> hy : y ∉ Metric.closedBall 0 (R + 1)
      · rw [indicator_of_notMem hy, g4 n y (by rwa [mem_closedBall_zero_iff, not_le] at hy)]; /-> ⊢ ‖0 * 0 * U y‖ ≤ 0 -/ simp
    --> ⊢ ∀ᵐ (a : Y), Tendsto (fun n => g n a * g n a * U a) atTop (𝓝 (f a * f a * U a))
    · filter_upwards [ContDiffBump.ae_convolution_tendsto_right_of_locallyIntegrable (φ := b) (K := 2) tendsto_one_div_add_atTop_nhds_zero_nat
        (.of_forall fun n => by simp only [b]; linarith) li] with y hy
      --> y : Y;  hy : Tendsto (fun i => ((b i).normed volume ⋆[lsmul ℝ ℝ, volume] f) y) atTop (𝓝 (f y))
      --> ⊢ Tendsto (fun n => g n y * g n y * U y) atTop (𝓝 (f y * f y * U y))
      simp only [convolution_lsmul, smul_eq_mul, ← ge] at hy
      --> hy : Tendsto (fun i => g i y) atTop (𝓝 (f y))
      exact (hy.mul hy).mul_const _
  unfold energy
  --> ⊢ 0 ≤ ∫ (y : Y), (trace μ fun v => (d y) v * (d y) v) + f y * f y * U y
  rw [integral_add (h.int_kin μ hδ) (h.int_pot hδ hU)]
  --> ⊢ 0 ≤ (∫ (a : Y), trace μ fun v => (d a) v * (d a) v) + ∫ (a : Y), f a * f a * U a
  refine ge_of_tendsto' (lim.const_add _) fun n => (N _ (g1 n) (g2 n)).trans ?_
  --> n : ℕ
  --> ⊢ ∫ (y : Y), energy μ U (g n) (fun y => ↑(fderiv ℝ (g n) y)) y ≤ … + ∫ (y : Y), g n y * g n y * U y
  have s := Sob.test δ (g1 n) (g2 n)
  --> s : Sob δ (g n) fun y => ↑(fderiv ℝ (g n) y)
  unfold energy
  --> ⊢ ∫ (y : Y), (trace μ fun v => ((fun y => ↑(fderiv ℝ (g n) y)) y) v * ((fun y => ↑(fderiv ℝ (g n) y)) y) v) + g n y * g n y * U y ≤ …
  rw [integral_add (s.int_kin μ hδ) (s.int_pot hδ hU), integral_trace μ fun v => (s.tame_kin hδ v).integrable hδ,
    integral_trace μ fun v => (h.tame_kin hδ v).integrable hδ]
  --> ⊢ (trace μ fun v => ∫ (y : Y), ↑(fderiv ℝ (g n) y) v * ↑(fderiv ℝ (g n) y) v) + ∫ (a : Y), g n a * g n a * U a ≤ (trace μ fun v => ∫ (y : Y), (d y) v * (d y) v) + ∫ (y : Y), g n y * g n y * U y
  exact add_le_add (trace_mono hμ (mollify_kin h hδ (b n))) le_rfl

lemma exists_cutoff (E : Type) [NormedAddCommGroup E] [NormedSpace ℝ E] [FiniteDimensional ℝ E] :
    ∃ θ : E → ℝ, ContDiff ℝ (⊤ : ℕ∞) θ ∧ HasCompactSupport θ ∧ θ 0 = 1 ∧
      ∀ (c : ℝ) y, HasFDerivAt (fun y => θ (c • y)) (c • fderiv ℝ θ (c • y)) y := by
  let b : ContDiffBump (0 : E) := ⟨1, 2, one_pos, one_lt_two⟩
  refine ⟨b, b.contDiff, b.hasCompactSupport, b.one_of_mem_closedBall (by simp [b]), fun c y => ?_⟩
  --> c : ℝ;  y : E  ⊢ HasFDerivAt (fun y => ↑b (c • y)) (c • fderiv ℝ (↑b) (c • y)) y
  have := (((b.contDiff (n := 1)).differentiable (by simp)) (c • y)).hasFDerivAt.comp y ((hasFDerivAt_id y).const_smul c)
  --> this : HasFDerivAt (↑b ∘ HSMul.hSMul c) (fderiv ℝ (↑b) (c • y) ∘SL (c • ContinuousLinearMap.id ℝ E)) y
  exact this.congr_fderiv (by ext; /-> ⊢ (fderiv ℝ (↑b) (c • y) ∘SL (c • ContinuousLinearMap.id ℝ E)) x✝ = (c • fderiv ℝ (↑b) (c • y)) x✝ -/ simp)

theorem Nonneg.sob (N : Nonneg μ U) (hμ : ∀ p, 0 ≤ μ p) (hU : Tame univ 0 2 U) (hc : Continuous U) (h : Sob δ f d) (hδ : 0 < δ) :
    0 ≤ ∫ y, energy μ U f d y := by
  obtain ⟨θ, t1, t2, t3, t4⟩ := exists_cutoff Y
  --> θ : Y → ℝ;  t1 : ContDiff ℝ (↑⊤) θ;  t2 : HasCompactSupport θ;  t3 : θ 0 = 1
  --> t4 : ∀ (c : ℝ) (y : Y), HasFDerivAt (fun y => θ (c • y)) (c • fderiv ℝ θ (c • y)) y
  have c0 := t1.continuous
  --> c0 : Continuous θ
  have c1 : ∀ v, Continuous fun y => fderiv ℝ θ y v := fun v => (t1.continuous_fderiv (by simp)).clm_apply continuous_const
  obtain ⟨B, hB⟩ := t2.exists_bound_of_continuous c0
  --> B : ℝ;  hB : ∀ (x : Y), ‖θ x‖ ≤ B
  have B0 := (norm_nonneg _).trans (hB 0)
  --> B0 : 0 ≤ B
  have m0 := h.t.1
  --> m0 : Measurable f
  have l1 : ∀ v, ContinuousAt (fun c : ℝ => ∫ y, (θ (c • y) * d y v + f y * (c * fderiv ℝ θ (c • y) v)) ^ 2) 0 := fun v => by
    --> v : Y
    --> ⊢ ContinuousAt (fun c => ∫ (y : Y), (θ (c • y) * (d y) v + f y * (c * (fderiv ℝ θ (c • y)) v)) ^ 2) 0
    obtain ⟨C, hC⟩ := (t2.fderiv_apply ℝ v).exists_bound_of_continuous (c1 v)
    --> C : ℝ;  hC : ∀ (x : Y), ‖(fderiv ℝ θ x) v‖ ≤ C
    have m1 := (h.td v).1
    --> m1 : Measurable fun y => (d y) v
    have c2 := c1 v
    --> c2 : Continuous fun y => (fderiv ℝ θ y) v
    refine continuousAt_of_dominated (bound := fun y => 2 * B ^ 2 * (d y v * d y v) + f y * f y * (2 * C ^ 2))
      (.of_forall fun c => Measurable.aestronglyMeasurable ?_) ?_
      ((((h.tame_kin hδ v).integrable hδ).const_mul _).add (h.int_pot hδ (.const _))) (ae_of_all _ fun y => Continuous.continuousAt ?_)
    --> c : ℝ  ⊢ Measurable fun y => (θ (c • y) * (d y) v + f y * (c * (fderiv ℝ θ (c • y)) v)) ^ 2
    · exact (Measurable.add (by fun_prop) (m0.mul ((c2.comp (continuous_const_smul c)).measurable.const_mul c))).pow_const 2
    --> ⊢ ∀ᶠ (x : ℝ) in 𝓝 0, ∀ᵐ (a : Y), ‖(θ (x • a) * (d a) v + f a * (x * (fderiv ℝ θ (x • a)) v)) ^ 2‖ ≤ 2 * B ^ 2 * ((d a) v * (d a) v) + f a * f a * (2 * C ^ 2)
    · filter_upwards [Metric.closedBall_mem_nhds (0:ℝ) one_pos] with c hc
      --> c : ℝ;  hc : c ∈ Metric.closedBall 0 1
      --> ⊢ ∀ᵐ (a : Y), ‖(θ (c • a) * (d a) v + f a * (c * (fderiv ℝ θ (c • a)) v)) ^ 2‖ ≤ …
      refine ae_of_all _ fun y => ?_
      --> y : Y
      --> ⊢ ‖(θ (c • y) * (d y) v + f y * (c * (fderiv ℝ θ (c • y)) v)) ^ 2‖ ≤ 2 * B ^ 2 * ((d y) v * (d y) v) + f y * f y * (2 * C ^ 2)
      have a := pow_le_pow_left₀ (norm_nonneg _) (hB (c • y)) 2
      --> a : ‖θ (c • y)‖ ^ 2 ≤ B ^ 2
      have b := pow_le_pow_left₀ (by positivity) (mul_le_mul (mem_closedBall_zero_iff.1 hc) (hC (c • y)) (norm_nonneg _) zero_le_one) 2
      --> b : (‖c‖ * ‖(fderiv ℝ θ (c • y)) v‖) ^ 2 ≤ (1 * C) ^ 2
      simp only [Real.norm_eq_abs, mul_pow, sq_abs, abs_pow] at a b ⊢
      --> a : θ (c • y) ^ 2 ≤ B ^ 2;  b : c ^ 2 * (fderiv ℝ θ (c • y)) v ^ 2 ≤ 1 ^ 2 * C ^ 2
      --> ⊢ (θ (c • y) * (d y) v + f y * (c * (fderiv ℝ θ (c • y)) v)) ^ 2 ≤ 2 * B ^ 2 * ((d y) v * (d y) v) + f y * f y * (2 * C ^ 2)
      linarith [mul_le_mul_of_nonneg_right a (sq_nonneg (d y v)), mul_le_mul_of_nonneg_right b (sq_nonneg (f y)),
        sq_nonneg (θ (c • y) * d y v - f y * (c * fderiv ℝ θ (c • y) v))]
    --> y : Y  ⊢ Continuous fun x => (θ (x • y) * (d y) v + f y * (x * (fderiv ℝ θ (x • y)) v)) ^ 2
    · exact (Continuous.add (by fun_prop) (continuous_const.mul (continuous_id.mul (c2.comp (continuous_id.smul continuous_const))))).pow 2
  have l2 : Continuous fun c : ℝ => ∫ y, θ (c • y) ^ 2 * (f y * f y * U y) :=
    continuous_of_dominated (fun c => Measurable.aestronglyMeasurable (by fun_prop))
      (fun c => ae_of_all _ fun y => by rw [norm_mul, norm_pow]; gcongr; /-> c : ℝ;  y : Y  ⊢ ‖θ (c • y)‖ ≤ B -/ exact hB _)
      ((h.int_pot hδ hU).norm.const_mul (B ^ 2)) (ae_of_all _ fun y => by fun_prop)
  have lim := (tendsto_finsetSum Finset.univ fun p _ => (tendsto_finsetSum Finset.univ fun k _ => (l1 (dir (eps p) k)).tendsto).const_mul (μ p)).add (l2.tendsto 0)
  --> lim : Tendsto (fun x => (∑ c, μ c * ∑ c_1, ∫ (y : Y), (θ (x • y) * (d y) (dir (eps c) c_1) + f y * (x * (fderiv ℝ θ (x • y)) (dir (eps c) c_1))) ^ 2) + ∫ (y : Y), θ (x • y) ^ 2 * (f y * f y * U y)) (𝓝 0) (𝓝 ((∑ c, μ c * ∑ c_1, ∫ (y : Y), (θ (0 • y) * (d y) (dir (eps c) c_1) + f y * (0 * (fderiv ℝ θ (0 • y)) (dir (eps c) c_1))) ^ 2) + ∫ (y : Y), θ (0 • y) ^ 2 * (f y * f y * U y)))
  have e : ∀ {f d}, Sob δ f d → ∫ y, energy μ U f d y = trace μ (fun v => ∫ y, d y v ^ 2) + ∫ y, f y * f y * U y := fun s => by
    --> s : Sob δ f✝ d✝
    --> ⊢ ∫ (y : Y), energy μ U f✝ d✝ y = (trace μ fun v => ∫ (y : Y), (d✝ y) v ^ 2) + ∫ (y : Y), f✝ y * f✝ y * U y
    unfold energy
    --> ⊢ ∫ (y : Y), (trace μ fun v => (d✝ y) v * (d✝ y) v) + f✝ y * f✝ y * U y = …
    rw [integral_add (s.int_kin μ hδ) (s.int_pot hδ hU), integral_trace μ fun v => (s.tame_kin hδ v).integrable hδ]; /-> ⊢ (trace μ fun v => ∫ (y : Y), (d✝ y) v * (d✝ y) v) + ∫ (a : Y), f✝ a * f✝ a * U a = … -/ simp only [sq]
  refine le_trans (ge_of_tendsto (lim.mono_left (nhdsWithin_le_nhds (s := {0}ᶜ))) (eventually_nhdsWithin_of_forall fun c (hc0 : c ≠ 0) => ?_)) ?_
  --> c : ℝ;  hc0 : c ≠ 0
  --> ⊢ 0 ≤ (∑ c_1, μ c_1 * ∑ c_2, ∫ (y : Y), (θ (c • y) * (d y) (dir (eps c_1) c_2) + f y * (c * (fderiv ℝ θ (c • y)) (dir (eps c_1) c_2))) ^ 2) + ∫ (y : Y), θ (c • y) ^ 2 * (f y * f y * U y)
  · have s := h.mul (Sob.test (f := fun y => θ (c • y)) 0 (t1.comp (by fun_prop)) (t2.comp_smul hc0))
    --> s : Sob δ (fun y => f y * θ (c • y)) fun y => θ (c • y) • d y + f y • ↑(fderiv ℝ (fun y => θ (c • y)) y)
    refine (N.supported hμ hU hc s hδ (t2.comp_smul hc0).mul_left).trans ((e s).trans ?_).le
    --> ⊢ (trace μ fun v => ∫ (y : Y), (θ (c • y) • d y + f y • ↑(fderiv ℝ (fun y => θ (c • y)) y)) v ^ 2) + ∫ (y : Y), f y * θ (c • y) * (f y * θ (c • y)) * U y = …
    simp only [trace, (t4 c _).fderiv]
    --> ⊢ (∑ x, μ x * ∑ x_1, ∫ (y : Y), (θ (c • y) • d y + f y • ↑(c • fderiv ℝ θ (c • y))) (dir (eps x) x_1) ^ 2) + … = …
    congr 2; ext y; /-> y : Y  ⊢ f y * θ (c • y) * (f y * θ (c • y)) * U y = θ (c • y) ^ 2 * (f y * f y * U y) -/ ring
  --> ⊢ (∑ c, μ c * ∑ c_1, ∫ (y : Y), (θ (0 • y) * (d y) (dir (eps c) c_1) + f y * (0 * (fderiv ℝ θ (0 • y)) (dir (eps c) c_1))) ^ 2) + ∫ (y : Y), θ (0 • y) ^ 2 * (f y * f y * U y) ≤ ∫ (y : Y), energy μ U f d y
  · rw [e h]; /-> ⊢ … ≤ (trace μ fun v => ∫ (y : Y), (d y) v ^ 2) + ∫ (y : Y), f y * f y * U y -/ simp [trace, t3]

def pot (E : ℝ) (y : Y) : ℝ := min (len 0 y + len 1 y) (len 2 y + len 3 y) - E
@[fun_prop] lemma pot_cont (E : ℝ) : Continuous (pot E) := by unfold pot; /-> ⊢ Continuous fun y => min (len 0 y + len 1 y) (len 2 y + len 3 y) - E -/ fun_prop
lemma pot_tame (E : ℝ) : Tame univ 0 2 (pot E) := by
  refine Tame.mono (k := 0) (Tame.sub (((Tame.linear (Ln (nv 0))).add (.linear (Ln (nv 1)))).of_le (by fun_prop) fun y _ => ?_) (.const E))
  --> y : Y;  x✝ : y ∈ univ
  --> ⊢ |min (len 0 y + len 1 y) (len 2 y + len 3 y)| ≤ |‖(Ln (nv 0)) y‖ + ‖(Ln (nv 1)) y‖|
  exact abs_le_abs_of_nonneg (by unfold len; positivity) (min_le_left _ _)

instance : (volume : Measure (Space × Y)).IsAddHaarMeasure := Measure.prod.instIsAddHaarMeasure _ _

def fullEnergy (κ : ℝ) (μ : Fin 4 → ℝ) (E : ℝ) (χ : Space × Y → ℝ) (p : Space × Y) : ℝ :=
  κ * ∑ k, fderiv ℝ χ p (ax k, 0) ^ 2 + (trace μ (fun v => fderiv ℝ χ p (0, v) * fderiv ℝ χ p (0, v)) + χ p * χ p * pot E p.2)

lemma test_integrable {E : Type} [NormedAddCommGroup E] [NormedSpace ℝ E] [MeasureSpace E] [BorelSpace E] [IsFiniteMeasureOnCompacts (volume : Measure E)]
    {χ F : E → ℝ} (hc : HasCompactSupport χ) (hF : Continuous F) (h : ∀ p, χ p = 0 → fderiv ℝ χ p = 0 → F p = 0) : Integrable F :=
  hF.integrable_of_hasCompactSupport (.intro hc fun p hp => h p (image_eq_zero_of_notMem_tsupport hp) (fderiv_of_notMem_tsupport ℝ hp))

lemma full_iff {κ : ℝ} (hκ : 0 ≤ κ) (μ : Fin 4 → ℝ) (E : ℝ) :
    (∀ χ, ContDiff ℝ (⊤ : ℕ∞) χ → HasCompactSupport χ → 0 ≤ ∫ p, fullEnergy κ μ E χ p) ↔ Nonneg μ (pot E) := by
  constructor
  --> ⊢ … → Nonneg μ (pot E)
  · intro H f hs hc
    --> H : ∀ (χ : Space × Y → ℝ), ContDiff ℝ (↑⊤) χ → HasCompactSupport χ → 0 ≤ ∫ (p : Space × Y), fullEnergy κ μ E χ p
    --> f : Y → ℝ;  hs : ContDiff ℝ (↑⊤) f;  hc : HasCompactSupport f
    --> ⊢ 0 ≤ ∫ (y : Y), energy μ (pot E) f (fun y => ↑(fderiv ℝ f y)) y
    obtain ⟨θ, t1, t2, t3, t4⟩ := exists_cutoff Space
    --> θ : Space → ℝ;  t1 : ContDiff ℝ (↑⊤) θ;  t2 : HasCompactSupport θ;  t3 : θ 0 = 1
    --> t4 : ∀ (c : ℝ) (y : Space), HasFDerivAt (fun y => θ (c • y)) (c • fderiv ℝ θ (c • y)) y
    have c0 := t1.continuous
    --> c0 : Continuous θ
    have c1 := t1.continuous_fderiv (by simp)
    --> c1 : Continuous (fderiv ℝ θ)
    have i0 : Integrable fun x => θ x ^ 2 := test_integrable t2 (by fun_prop) fun p a b => by simp [a]
    have i1 : Integrable fun x => ∑ k, fderiv ℝ θ x (ax k) ^ 2 := test_integrable t2 (by fun_prop) fun p a b => by simp [b]
    have p0 : 0 < ∫ x, θ x ^ 2 := integral_pos_of_integrable_nonneg_nonzero (x := 0) (by fun_prop) i0 (fun _ => sq_nonneg _) (by simp [t3])
    have s := Sob.test 1 hs hc
    --> s : Sob 1 f fun y => ↑(fderiv ℝ f y)
    have key : ∀ c : ℝ, c ≠ 0 → 0 ≤ c ^ 2 * ((∫ x, ∑ k, fderiv ℝ θ x (ax k) ^ 2) * ∫ y, f y * f y * κ)
        + (∫ x, θ x ^ 2) * ∫ y, energy μ (pot E) f (fun y => fderiv ℝ f y) y := fun c hc0 => by
      --> c : ℝ;  hc0 : c ≠ 0
      --> ⊢ 0 ≤ c ^ 2 * ((∫ (x : Space), ∑ k, (fderiv ℝ θ x) (ax k) ^ 2) * ∫ (y : Y), f y * f y * κ) + (∫ (x : Space), θ x ^ 2) * …
      have h1 := H (fun p => θ (c • p.1) * f p.2) (by fun_prop) (.intro (IsCompact.prod (t2.comp_smul hc0) hc) fun p hp => by
        --> p : Space × Y;  hp : p ∉ (tsupport fun x => θ (c • x)) ×ˢ tsupport f  ⊢ θ (c • p.1) * f p.2 = 0
        rcases not_and_or.1 hp with h | h
        --> h : p.1 ∉ tsupport fun x => θ (c • x)
        · rw [image_eq_zero_of_notMem_tsupport (f := fun x => θ (c • x)) h, zero_mul]
        --> h : p.2 ∉ tsupport f
        · rw [image_eq_zero_of_notMem_tsupport h, mul_zero])
      --> h1 : 0 ≤ ∫ (p : Space × Y), fullEnergy κ μ E (fun p => θ (c • p.1) * f p.2) p
      have e : ∀ p, fullEnergy κ μ E (fun p => θ (c • p.1) * f p.2) p = c ^ 2 * ((∑ k, fderiv ℝ θ (c • p.1) (ax k) ^ 2) * (f p.2 * f p.2 * κ))
          + θ (c • p.1) ^ 2 * energy μ (pot E) f (fun y => fderiv ℝ f y) p.2 := fun p => by
        --> p : Space × Y
        --> ⊢ fullEnergy κ μ E (fun p => θ (c • p.1) * f p.2) p = c ^ 2 * ((∑ k, (fderiv ℝ θ (c • p.1)) (ax k) ^ 2) * (f p.2 * f p.2 * κ)) + θ (c • p.1) ^ 2 * energy μ (pot E) f (fun y => ↑(fderiv ℝ f y)) p.2
        have : HasFDerivAt (fun p : Space × Y => θ (c • p.1) * f p.2) _ p :=
          ((t4 c p.1).comp p hasFDerivAt_fst).mul (((hs.differentiable (by simp)) p.2).hasFDerivAt.comp p hasFDerivAt_snd)
        --> this : HasFDerivAt (fun p => θ (c • p.1) * f p.2) (((fun y => θ (c • y)) ∘ Prod.fst) p • fderiv ℝ f p.2 ∘SL snd ℝ Space Y + f p.2 • (c • fderiv ℝ θ (c • p.1)) ∘SL fst ℝ Space Y) p
        simp [fullEnergy, this.fderiv, energy, trace, Fin.sum_univ_three, Fin.sum_univ_four]; ring
      simp only [e] at h1
      --> h1 : 0 ≤ ∫ (p : Space × Y), c ^ 2 * ((∑ k, (fderiv ℝ θ (c • p.1)) (ax k) ^ 2) * (f p.2 * f p.2 * κ)) + θ (c • p.1) ^ 2 * energy μ (pot E) f (fun y => ↑(fderiv ℝ f y)) p.2
      rw [Measure.volume_eq_prod, integral_add (((i1.comp_smul hc0).mul_prod (s.int_pot one_pos (.const κ))).const_mul _)
        ((i0.comp_smul hc0).mul_prod (s.int_energy μ one_pos (pot_tame E))), integral_const_mul,
        integral_prod_mul (fun x => ∑ k, fderiv ℝ θ (c • x) (ax k) ^ 2) (fun y => f y * f y * κ), integral_prod_mul (fun x => θ (c • x) ^ 2),
        Measure.integral_comp_smul volume (fun x => ∑ k, fderiv ℝ θ x (ax k) ^ 2), Measure.integral_comp_smul volume (fun x => θ x ^ 2)] at h1
      --> h1 : 0 ≤ c ^ 2 * ((|(c ^ Module.finrank ℝ Space)⁻¹| • ∫ (x : Space), ∑ k, (fderiv ℝ θ x) (ax k) ^ 2) * ∫ (y : Y), f y * f y * κ ∂volume) + (|(c ^ Module.finrank ℝ Space)⁻¹| • ∫ (x : Space), θ x ^ 2) * ∫ (y : Y), energy μ (pot E) f (fun y => ↑(fderiv ℝ f y)) y
      refine nonneg_of_mul_nonneg_right (a := |(c ^ Module.finrank ℝ Space)⁻¹|) ?_ (by positivity)
      --> ⊢ 0 ≤ |(c ^ Module.finrank ℝ Space)⁻¹| * (… + …)
      simp only [smul_eq_mul] at h1; /-> h1 : 0 ≤ c ^ 2 * ((|(c ^ Module.finrank ℝ Space)⁻¹| * …) * ∫ (y : Y), f y * f y * κ ∂volume) + (|(c ^ Module.finrank ℝ Space)⁻¹| * ∫ (x : Space), θ x ^ 2) * … -/ linarith
    have := ge_of_tendsto (x := 𝓝[≠] (0:ℝ)) ((((continuous_pow 2).mul continuous_const).add continuous_const).tendsto 0 |>.mono_left nhdsWithin_le_nhds)
      (eventually_nhdsWithin_of_forall key)
    --> this : 0 ≤ (((fun a => a ^ 2) * fun x => (∫ (x : Space), ∑ k, (fderiv ℝ θ x) (ax k) ^ 2) * ∫ (y : Y), f y * f y * κ) + fun x => (∫ (x : Space), θ x ^ 2) * ∫ (y : Y), energy μ (pot E) f (fun y => ↑(fderiv ℝ f y)) y) 0
    exact nonneg_of_mul_nonneg_right (by simpa using this) p0
  --> ⊢ Nonneg μ (pot E) → ∀ (χ : Space × Y → ℝ), …
  · intro N χ hs hc
    --> N : Nonneg μ (pot E);  χ : Space × Y → ℝ;  hs : ContDiff ℝ (↑⊤) χ;  hc : HasCompactSupport χ
    have c0 := hs.continuous
    --> c0 : Continuous χ
    have c1 := hs.continuous_fderiv (by simp)
    --> c1 : Continuous (fderiv ℝ χ)
    have i : ∀ κ, Integrable (fullEnergy κ μ E χ) := fun κ =>
      test_integrable hc (by unfold fullEnergy trace; fun_prop) fun p a b => by simp [fullEnergy, trace, a, b]
    refine le_trans ?_ (integral_mono (i 0) (i κ) fun p => by unfold fullEnergy; /-> p : Space × Y  ⊢ 0 * ∑ k, (fderiv ℝ χ p) (ax k, 0) ^ 2 + ((trace μ fun v => (fderiv ℝ χ p) (0, v) * (fderiv ℝ χ p) (0, v)) + χ p * χ p * pot E p.2) ≤ κ * ∑ k, (fderiv ℝ χ p) (ax k, 0) ^ 2 + ((trace μ fun v => (fderiv ℝ χ p) (0, v) * (fderiv ℝ χ p) (0, v)) + χ p * χ p * pot E p.2) -/ gcongr)
    --> ⊢ 0 ≤ ∫ (x : Space × Y), fullEnergy 0 μ E χ x
    rw [Measure.volume_eq_prod, integral_prod _ (i 0)]
    --> ⊢ 0 ≤ ∫ (x : Space) (y : Y), fullEnergy 0 μ E χ (x, y)
    refine integral_nonneg fun x => (N (fun y => χ (x, y)) (by fun_prop) (.intro (hc.image continuous_snd) fun y hy =>
      image_eq_zero_of_notMem_tsupport fun h => hy ⟨_, h, rfl⟩)).trans (le_of_eq ?_)
    --> x : Space
    --> ⊢ ∫ (y : Y), energy μ (pot E) (fun y => χ (x, y)) (fun y => ↑(fderiv ℝ (fun y => χ (x, y)) y)) y = ∫ (y : Y), fullEnergy 0 μ E χ (x, y)
    congr 1; ext y
    --> y : Y  ⊢ … = fullEnergy 0 μ E χ (x, y)
    have : HasFDerivAt (fun y => χ (x, y)) _ y := ((hs.differentiable (by simp)) (x, y)).hasFDerivAt.comp y (hasFDerivAt_prodMk_right x y)
    --> this : HasFDerivAt (fun y => χ (x, y)) (fderiv ℝ χ (x, y) ∘SL inr ℝ Space Y) y
    simp [energy, fullEnergy, this.fderiv]

theorem claim_iff (m : Fin 4 → ℝ) (hm : ∀ p, 0 < m p) (E : ℝ) :
    EnergyAtLeast 4 m stringLength E ↔ Nonneg (fun p => 1 / (2 * m p)) (pot E) := by
  have M : 0 < ∑ p, m p := Finset.sum_pos (fun p _ => hm p) Finset.univ_nonempty
  rw [← full_iff (half_pos M).le]
  --> ⊢ EnergyAtLeast 4 m stringLength E ↔ ∀ (χ : Space × Y → ℝ), ContDiff ℝ (↑⊤) χ → HasCompactSupport χ → 0 ≤ ∫ (p : Space × Y), fullEnergy ((∑ p, m p) / 2) (fun p => 1 / (2 * m p)) E χ p
  let S : (Fin 4 → ℝ) → (Fin 4 → Space) →ₗ[ℝ] Space := fun c => ∑ p, c p • LinearMap.proj p
  let T := (S m).prod ((S (eps · 0)).prod ((S (eps · 1)).prod (S (eps · 2))))
  have hT : ∀ x, T x = (∑ p, m p • x p, ∑ p, eps p 0 • x p, ∑ p, eps p 1 • x p, ∑ p, eps p 2 • x p) := fun x => by simp [T, S]
  have hL : ∀ x, Ln (nv 0) (T x).2 = x 0 - x 2 ∧ Ln (nv 1) (T x).2 = x 1 - x 3 ∧ Ln (nv 2) (T x).2 = x 0 - x 3 ∧ Ln (nv 3) (T x).2 = x 1 - x 2 := fun x => by
    --> x : Fin 4 → Space
    --> ⊢ (Ln (nv 0)) (T x).2 = x 0 - x 2 ∧ (Ln (nv 1)) (T x).2 = x 1 - x 3 ∧ (Ln (nv 2)) (T x).2 = x 0 - x 3 ∧ (Ln (nv 3)) (T x).2 = x 1 - x 2
    simp only [hT, Ln_apply, nv, eps, Fin.sum_univ_four, Matrix.cons_val]
    refine ⟨?_, ?_, ?_, ?_⟩ <;> module
  have inj : Function.Injective T := (injective_iff_map_eq_zero T).2 fun x hx => by
    --> x : Fin 4 → Space;  hx : T x = 0  ⊢ x = 0
    obtain ⟨a, b, c, d⟩ := hL x
    --> a : (Ln (nv 0)) (T x).2 = x 0 - x 2;  b : (Ln (nv 1)) (T x).2 = x 1 - x 3
    --> c : (Ln (nv 2)) (T x).2 = x 0 - x 3;  d : (Ln (nv 3)) (T x).2 = x 1 - x 2
    simp only [hx, Prod.snd_zero, map_zero, eq_comm (a := (0 : Space)), sub_eq_zero] at a b c d
    --> a : x 0 = x 2;  b : x 1 = x 3;  c : x 0 = x 3;  d : x 1 = x 2
    have e : ∀ p, x p = x 0 := fun p => by fin_cases p; /-> ⊢ x ((fun i => i) ⟨0, ⋯⟩) = x 0 -/ exacts [rfl, b.trans c.symm, a.symm, c.symm]
    have : ∑ p, m p • x p = 0 := by rw [hT] at hx; /-> hx : (∑ p, m p • x p, ∑ p, eps p 0 • x p, ∑ p, eps p 1 • x p, ∑ p, eps p 2 • x p) = 0 -/ exact congrArg Prod.fst hx
    rw [Finset.sum_congr rfl fun p _ => by rw [e p], ← Finset.sum_smul] at this
    --> this : (∑ i, m i) • x 0 = 0
    exact funext fun p => (e p).trans ((smul_eq_zero.1 this).resolve_left M.ne')
  obtain ⟨Φ, hΦ⟩ : ∃ Φ : (Fin 4 → Space) ≃L[ℝ] Space × Y, ∀ x, Φ x = T x :=
    ⟨(T.linearEquivOfInjective inj (by simp [Module.finrank_pi_fintype])).toContinuousLinearEquiv, fun _ => rfl⟩
  obtain ⟨c, c0, hc⟩ : ∃ c : ℝ, 0 < c ∧ ∀ F : Space × Y → ℝ, ∫ x, F (Φ x) = c * ∫ p, F p := by
    have := Φ.isAddHaarMeasure_map volume
    --> this : (Measure.map (⇑Φ) volume).IsAddHaarMeasure
    refine ⟨(volume.map Φ).addHaarScalarFactor volume, Measure.addHaarScalarFactor_pos_of_isAddHaarMeasure _ _, fun F => ?_⟩
    --> F : Space × Y → ℝ
    --> ⊢ ∫ (x : Fin 4 → Space), F (Φ x) = ↑((Measure.map (⇑Φ) volume).addHaarScalarFactor volume) * ∫ (p : Space × Y), F p
    refine (Φ.toHomeomorph.measurableEmbedding.integral_map F).symm.trans ?_
    --> ⊢ ∫ (y : Space × Y), F y ∂Measure.map (⇑Φ.toHomeomorph) volume = …
    exact (congrArg (fun ν => ∫ p, F p ∂ν) (Measure.isAddLeftInvariant_eq_smul (volume.map Φ) volume)).trans (integral_smul_nnreal_measure _ _)
  have key : ∀ χ : Space × Y → ℝ, ContDiff ℝ (⊤ : ℕ∞) χ → HasCompactSupport χ →
      ((E * ∫ x, (χ ∘ Φ) x ^ 2 ≤ ∫ x, (kinetic m (χ ∘ Φ) x + stringLength x * (χ ∘ Φ) x ^ 2)) ↔ 0 ≤ ∫ p, fullEnergy ((∑ p, m p) / 2) (fun p => 1 / (2 * m p)) E χ p) := by
    intro χ hs hk
    --> χ : Space × Y → ℝ;  hs : ContDiff ℝ (↑⊤) χ;  hk : HasCompactSupport χ
    --> ⊢ E * ∫ (x : Fin 4 → Space), (χ ∘ ⇑Φ) x ^ 2 ≤ ∫ (x : Fin 4 → Space), kinetic m (χ ∘ ⇑Φ) x + stringLength x * (χ ∘ ⇑Φ) x ^ 2 ↔ 0 ≤ ∫ (p : Space × Y), fullEnergy ((∑ p, m p) / 2) (fun p => 1 / (2 * m p)) E χ p
    have s1 := hs.comp Φ.contDiff
    --> s1 : ContDiff ℝ (↑⊤) (χ ∘ ⇑Φ)
    have k1 : HasCompactSupport (χ ∘ Φ) := hk.comp_homeomorph Φ.toHomeomorph
    have e : ∀ x, fullEnergy ((∑ p, m p) / 2) (fun p => 1 / (2 * m p)) E χ (Φ x) = kinetic m (χ ∘ Φ) x + stringLength x * (χ ∘ Φ) x ^ 2 - E * (χ ∘ Φ) x ^ 2 := fun x => by
      --> x : Fin 4 → Space
      --> ⊢ fullEnergy ((∑ p, m p) / 2) (fun p => 1 / (2 * m p)) E χ (Φ x) = … - E * (χ ∘ ⇑Φ) x ^ 2
      have e1 : ∀ p k, Φ (Pi.single p (EuclideanSpace.single k 1)) = m p • (ax k, 0) + (0, dir (eps p) k) := fun p k => by
        --> p : Fin 4;  k : Fin 3
        --> ⊢ Φ (Pi.single p (EuclideanSpace.single k 1)) = m p • (ax k, 0) + (0, dir (eps p) k)
        simp [hΦ, hT, Pi.single_apply, dir, ax]
      have e2 : ∀ k, ((0, dir (eps 3) k) : Space × Y) = -((0, dir (eps 0) k) + (0, dir (eps 1) k) + (0, dir (eps 2) k)) := fun k => by
        --> k : Fin 3  ⊢ (0, dir (eps 3) k) = -((0, dir (eps 0) k) + (0, dir (eps 1) k) + (0, dir (eps 2) k))
        simp only [dir, eps, Matrix.cons_val, Prod.mk_add_mk, Prod.neg_mk, Prod.mk.injEq]
        --> ⊢ 0 = -(0 + 0 + 0) ∧ (-1 / 2) • ax k = -((1 / 2) • ax k + (1 / 2) • ax k + (-1 / 2) • ax k) ∧ (1 / 2) • ax k = -((1 / 2) • ax k + (-1 / 2) • ax k + (-1 / 2) • ax k) ∧ (-1 / 2) • ax k = -((1 / 2) • ax k + (-1 / 2) • ax k + (1 / 2) • ax k)
        refine ⟨?_, ?_, ?_, ?_⟩ <;> module
      have e3 : pot E (Φ x).2 = stringLength x - E := by simp only [pot, len, hΦ, hL x, stringLength]
      simp only [fullEnergy, kinetic, Φ.comp_right_fderiv, comp_apply, ContinuousLinearEquiv.coe_coe, e1, e3, trace,
        Fin.sum_univ_four, Fin.sum_univ_three, e2, map_add, map_neg, map_smul, smul_eq_mul, Function.comp_apply]
      have := hm 0; have := hm 1; have := hm 2; have := hm 3
      --> this✝² : 0 < m 0;  this✝¹ : 0 < m 1;  this✝ : 0 < m 2;  this : 0 < m 3  ⊢ (long)
      field_simp; ring
    rw [← mul_nonneg_iff_of_pos_left c0, ← hc]
    --> ⊢ … ↔ 0 ≤ ∫ (x : Fin 4 → Space), fullEnergy ((∑ p, m p) / 2) (fun p => 1 / (2 * m p)) E χ (Φ x)
    simp only [e]
    --> ⊢ … ↔ 0 ≤ ∫ (x : Fin 4 → Space), kinetic m (χ ∘ ⇑Φ) x + stringLength x * (χ ∘ ⇑Φ) x ^ 2 - E * (χ ∘ ⇑Φ) x ^ 2
    generalize χ ∘ Φ = ψ at *
    --> ψ : (Fin 4 → Space) → ℝ;  s1 : ContDiff ℝ (↑⊤) ψ;  k1 : HasCompactSupport ψ
    --> e : ∀ (x : Fin 4 → Space), … = kinetic m ψ x + stringLength x * ψ x ^ 2 - E * ψ x ^ 2
    --> ⊢ E * ∫ (x : Fin 4 → Space), ψ x ^ 2 ≤ ∫ (x : Fin 4 → Space), kinetic m ψ x + stringLength x * ψ x ^ 2 ↔ 0 ≤ ∫ (x : Fin 4 → Space), kinetic m ψ x + stringLength x * ψ x ^ 2 - E * ψ x ^ 2
    have c0 := s1.continuous
    --> c0 : Continuous ψ
    have c1 := s1.continuous_fderiv (by simp)
    --> c1 : Continuous (fderiv ℝ ψ)
    rw [integral_sub (test_integrable k1 (by unfold kinetic stringLength; fun_prop) fun p a b => by simp [kinetic, a, b])
      (test_integrable k1 (by fun_prop) fun p a b => by simp [a]), integral_const_mul, sub_nonneg]
  refine ⟨fun H χ hs hk => (key χ hs hk).1 (H _ (hs.comp Φ.contDiff) (hk.comp_homeomorph Φ.toHomeomorph)), fun H ψ hs hk => ?_⟩
  --> H : ∀ (χ : Space × Y → ℝ), ContDiff ℝ (↑⊤) χ → HasCompactSupport χ → 0 ≤ ∫ (p : Space × Y), fullEnergy ((∑ p, m p) / 2) (fun p => 1 / (2 * m p)) E χ p
  --> ψ : (Fin 4 → Space) → ℝ;  hs : ContDiff ℝ (↑⊤) ψ;  hk : HasCompactSupport ψ
  --> ⊢ E * ∫ (x : Fin 4 → Space), ψ x ^ 2 ≤ ∫ (x : Fin 4 → Space), kinetic m ψ x + stringLength x * ψ x ^ 2
  have s1 := hs.comp Φ.symm.contDiff
  --> s1 : ContDiff ℝ (↑⊤) (ψ ∘ ⇑Φ.symm)
  have k1 : HasCompactSupport (ψ ∘ Φ.symm) := hk.comp_homeomorph Φ.symm.toHomeomorph
  have := (key _ s1 k1).2 (H _ s1 k1)
  --> this : E * ∫ (x : Fin 4 → Space), ((ψ ∘ ⇑Φ.symm) ∘ ⇑Φ) x ^ 2 ≤ ∫ (x : Fin 4 → Space), kinetic m ((ψ ∘ ⇑Φ.symm) ∘ ⇑Φ) x + stringLength x * ((ψ ∘ ⇑Φ.symm) ∘ ⇑Φ) x ^ 2
  rwa [show (ψ ∘ Φ.symm) ∘ Φ = ψ by ext; simp] at this

end FF
end

/-! # Polynomials in six variables: differential operators, matching at q = 0, and Bernstein's test of positivity -/
noncomputable section
namespace FF
open Finset

def vec {α : Type} (a b c d e f : α) : ℕ → α
  | 0 => a | 1 => b | 2 => c | 3 => d | 4 => e | _ => f

/-- `N` channels, each a monomial `e` in the last four variables times a dense polynomial `c` in the first two. -/
structure Poly where
  (N nj nk : ℕ)
  e : ℕ → ℕ → ℕ
  c : ℕ → ℕ → ℕ → ℝ

def fall (n d : ℕ) : ℕ := ∏ i ∈ range d, (n - i)
def pw (x : ℝ) (n d : ℕ) : ℝ := fall n d * x ^ (n - d)
/-- The derivative in the variables `i` and `j`. The index 6 stands for no derivative. -/
def der (i j v : ℕ) : ℕ := (if v = i then 1 else 0) + (if v = j then 1 else 0)

def Poly.jet (P : Poly) (d : ℕ → ℕ) (X : ℕ → ℝ) : ℝ := ∑ c ∈ range P.N, ∑ j ∈ range P.nj, ∑ k ∈ range P.nk,
  P.c c j k * (pw (X 0) j (d 0) * pw (X 1) k (d 1) * ∏ v ∈ range 4, pw (X (v + 2)) (P.e c v) (d (v + 2)))
def Poly.eval (P : Poly) (X : ℕ → ℝ) : ℝ := ∑ c ∈ range P.N, ∑ j ∈ range P.nj, ∑ k ∈ range P.nk,
  P.c c j k * (X 0 ^ j * X 1 ^ k * ∏ v ∈ range 4, X (v + 2) ^ P.e c v)
def Poly.J (P : Poly) (X : ℕ → ℝ) (i j : ℕ) : ℝ := P.jet (der i j) X

@[simp] lemma pw_zero (x : ℝ) (n : ℕ) : pw x n 0 = x ^ n := by simp [pw, fall]
lemma pw_one (x : ℝ) (n : ℕ) : x * pw x n 1 = n * x ^ n := by cases n <;> simp [pw, fall]; /-> ⊢ x * ((↑n✝ + 1) * x ^ n✝) = (↑n✝ + 1) * x ^ (n✝ + 1) -/ ring
lemma fall_eq_zero {n d : ℕ} (h : n < d) : fall n d = 0 := prod_eq_zero (mem_range.2 h) (Nat.sub_self n)
lemma Poly.J_eval (P : Poly) (X : ℕ → ℝ) : P.J X 6 6 = P.eval X := by simp [J, jet, eval, der, prod_range_succ]
lemma Poly.J_comm (P : Poly) (X : ℕ → ℝ) (i j : ℕ) : P.J X i j = P.J X j i := by unfold J der; /-> ⊢ P.jet (fun v => (if v = i then 1 else 0) + if v = j then 1 else 0) X = P.jet (fun v => (if v = j then 1 else 0) + if v = i then 1 else 0) X -/ simp only [add_comm]

lemma Poly.jet_deriv (P : Poly) (d : ℕ → ℕ) {X : ℝ → ℕ → ℝ} {X' : ℕ → ℝ} {t : ℝ} (h : ∀ i, HasDerivAt (fun t => X t i) (X' i) t) :
    HasDerivAt (fun t => P.jet d (X t)) (∑ i ∈ range 6, P.jet (fun v => d v + if v = i then 1 else 0) (X t) * X' i) t := by
  have p : ∀ i n, HasDerivAt (fun t => pw (X t i) n (d i)) (pw (X t i) n (d i + 1) * X' i) t := fun i n =>
    (((h i).fun_pow _).const_mul _).congr_deriv (by simp only [pw, fall, prod_range_succ, Nat.cast_mul, Nat.sub_sub]; /-> i n : ℕ  ⊢ ↑(∏ i ∈ range (d i), (n - i)) * (↑(n - d i) * X t i ^ (n - (d i + 1)) * X' i) = ↑(∏ i ∈ range (d i), (n - i)) * ↑(n - d i) * X t i ^ (n - (d i + 1)) * X' i -/ ring)
  simp only [jet, sum_mul, sum_comm (s := range 6)]
  refine .fun_sum fun c _ => .fun_sum fun j _ => .fun_sum fun k _ => ?_
  --> c : ℕ;  x✝² : c ∈ range P.N;  j : ℕ;  x✝¹ : j ∈ range P.nj;  k : ℕ;  x✝ : k ∈ range P.nk
  --> ⊢ HasDerivAt (fun t => P.c c j k * (pw (X t 0) j (d 0) * pw (X t 1) k (d 1) * ∏ v ∈ range 4, pw (X t (v + 2)) (P.e c v) (d (v + 2)))) (∑ x ∈ range 6, P.c c j k * (pw (X t 0) j (d 0 + if 0 = x then 1 else 0) * pw (X t 1) k (d 1 + if 1 = x then 1 else 0) * ∏ x_1 ∈ range 4, pw (X t (x_1 + 2)) (P.e c x_1) (d (x_1 + 2) + if x_1 + 2 = x then 1 else 0)) * X' x) t
  simp only [prod_range_succ, prod_range_zero, one_mul]
  refine ((((p 0 _).fun_mul (p 1 _)).fun_mul ((((p 2 _).fun_mul (p 3 _)).fun_mul (p 4 _)).fun_mul (p 5 _))).const_mul _).congr_deriv ?_
  simp [sum_range_succ]; ring

lemma Poly.J_deriv (P : Poly) (i : ℕ) {X : ℝ → ℕ → ℝ} {X' : ℕ → ℝ} {t : ℝ} (h : ∀ i, HasDerivAt (fun t => X t i) (X' i) t) :
    HasDerivAt (fun t => P.J (X t) i 6) (∑ j ∈ range 6, P.J (X t) j i * X' j) t :=
  (P.jet_deriv _ h).congr_deriv (sum_congr rfl fun j _ => by simp [J, jet, der, prod_range_succ, add_comm])

lemma sum_flat (a b : ℕ) (f : ℕ → ℝ) : ∑ n ∈ range (a * b), f n = ∑ i ∈ range a, ∑ j ∈ range b, f (i * b + j) := by
  induction a with
  | zero => simp
  | succ a ih => rw [Nat.succ_mul, sum_range_add, ih, sum_range_succ]

lemma sum_divmod (a b : ℕ) (f : ℕ → ℕ → ℝ) : ∑ n ∈ range (a * b), f (n / b) (n % b) = ∑ i ∈ range a, ∑ j ∈ range b, f i j := by
  rw [sum_flat]
  refine sum_congr rfl fun i _ => sum_congr rfl fun j hj => ?_
  have := mem_range.1 hj
  rw [add_comm, Nat.add_mul_div_right _ _ (by omega), Nat.add_mul_mod_self_right, Nat.div_eq_of_lt this, Nat.mod_eq_of_lt this, zero_add]

/-- A polynomial as a list of `A` terms. -/
structure Terms where
  A : ℕ
  c : ℕ → ℝ
  e : ℕ → ℕ → ℕ
def Terms.eval (O : Terms) (X : ℕ → ℝ) : ℝ := ∑ a ∈ range O.A, O.c a * ∏ v ∈ range 6, X v ^ O.e a v

def Poly.flat (P : Poly) (a v : ℕ) : ℕ := if v = 0 then a / P.nk % P.nj else if v = 1 then a % P.nk else P.e (a / P.nk / P.nj) (v - 2)
def Poly.terms (P : Poly) (i : ℕ) : Terms :=
  ⟨P.N * P.nj * P.nk, fun a => P.c (a / P.nk / P.nj) (a / P.nk % P.nj) (a % P.nk) * (P.flat a i : ℕ), fun a v => P.flat a v - der i 6 v⟩

lemma Poly.terms_eval (P : Poly) {i : ℕ} (hi : i < 6) (X : ℕ → ℝ) : (P.terms i).eval X = P.J X i 6 := by
  rw [J, jet, ← sum_divmod, ← sum_divmod]
  --> ⊢ (P.terms i).eval X = ∑ n ∈ range (P.N * P.nj * P.nk), P.c (n / P.nk / P.nj) (n / P.nk % P.nj) (n % P.nk) * (pw (X 0) (n / P.nk % P.nj) (der i 6 0) * pw (X 1) (n % P.nk) (der i 6 1) * ∏ v ∈ range 4, pw (X (v + 2)) (P.e (n / P.nk / P.nj) v) (der i 6 (v + 2)))
  refine sum_congr rfl fun a _ => ?_
  --> a : ℕ;  x✝ : a ∈ range (P.N * P.nj * P.nk)
  --> ⊢ (P.terms i).c a * ∏ v ∈ range 6, X v ^ (P.terms i).e a v = P.c (a / P.nk / P.nj) (a / P.nk % P.nj) (a % P.nk) * (pw (X 0) (a / P.nk % P.nj) (der i 6 0) * pw (X 1) (a % P.nk) (der i 6 1) * ∏ v ∈ range 4, pw (X (v + 2)) (P.e (a / P.nk / P.nj) v) (der i 6 (v + 2)))
  interval_cases i <;> simp [terms, flat, der, prod_range_succ, pw, fall] <;> ring

/-- The coefficients of `O` times the derivative `d` of `P`. `src` finds the channel of `P` that a term maps to a given one. -/
def gather (O : Terms) (d : ℕ → ℕ) (P : Poly) (src : ℕ → ℕ → ℕ) (c j k : ℕ) : ℝ := ∑ a ∈ range O.A,
  if O.e a 0 ≤ j ∧ O.e a 1 ≤ k ∧ j - O.e a 0 + d 0 < P.nj ∧ k - O.e a 1 + d 1 < P.nk ∧ src a c < P.N then
    O.c a * (fall (j - O.e a 0 + d 0) (d 0) * fall (k - O.e a 1 + d 1) (d 1) * ∏ v ∈ range 4, fall (P.e (src a c) v) (d (v + 2)) : ℕ)
      * P.c (src a c) (j - O.e a 0 + d 0) (k - O.e a 1 + d 1) else 0

def Fits (O : Terms) (d : ℕ → ℕ) (P S : Poly) (src tgt : ℕ → ℕ → ℕ) : Prop := ∀ a < O.A, O.c a = 0 ∨
  O.e a 0 + P.nj ≤ S.nj + d 0 ∧ O.e a 1 + P.nk ≤ S.nk + d 1 ∧ (∀ c < S.N, P.N ≤ src a c ∨ tgt a (src a c) = c) ∧
  ∀ c < P.N, ∏ v ∈ range 4, fall (P.e c v) (d (v + 2)) = 0 ∨
    tgt a c < S.N ∧ src a (tgt a c) = c ∧ ∀ v < 4, S.e (tgt a c) v = P.e c v - d (v + 2) + O.e a (v + 2)

/-- The value of the polynomial with the shape of `S` and the coefficients `f`. -/
def Poly.on (S : Poly) (X : ℕ → ℝ) (f : ℕ → ℕ → ℕ → ℝ) : ℝ := ∑ c ∈ range S.N, ∑ j ∈ range S.nj, ∑ k ∈ range S.nk,
  f c j k * (X 0 ^ j * X 1 ^ k * ∏ v ∈ range 4, X (v + 2) ^ S.e c v)
lemma Poly.on_add (S : Poly) (X f g) : S.on X (fun c j k => f c j k + g c j k) = S.on X f + S.on X g := by
  simp only [on, add_mul, sum_add_distrib]
lemma Poly.on_sum (S : Poly) (X) (s : Finset ℕ) (f : ℕ → ℕ → ℕ → ℕ → ℝ) : S.on X (fun c j k => ∑ i ∈ s, f i c j k) = ∑ i ∈ s, S.on X (f i) := by
  simp only [on, sum_mul, sum_comm (t := s)]
lemma Poly.eval_on (S : Poly) (X) {f} (h : ∀ c < S.N, ∀ j < S.nj, ∀ k < S.nk, S.c c j k = f c j k) : S.eval X = S.on X f :=
  sum_congr rfl fun c hc => sum_congr rfl fun j hj => sum_congr rfl fun k hk => by rw [h c (mem_range.1 hc) j (mem_range.1 hj) k (mem_range.1 hk)]

theorem Fits.eval {O d P S src tgt} (h : Fits O d P S src tgt) (X : ℕ → ℝ) : S.on X (gather O d P src) = O.eval X * P.jet d X := by
  unfold gather
  --> ⊢ (S.on X fun c j k => ∑ a ∈ range O.A, if O.e a 0 ≤ j ∧ O.e a 1 ≤ k ∧ j - O.e a 0 + d 0 < P.nj ∧ k - O.e a 1 + d 1 < P.nk ∧ src a c < P.N then O.c a * ↑(fall (j - O.e a 0 + d 0) (d 0) * fall (k - O.e a 1 + d 1) (d 1) * ∏ v ∈ range 4, fall (P.e (src a c) v) (d (v + 2))) * P.c (src a c) (j - O.e a 0 + d 0) (k - O.e a 1 + d 1) else 0) = O.eval X * P.jet d X
  rw [Poly.on_sum, Terms.eval, sum_mul]
  --> ⊢ (∑ i ∈ range O.A, S.on X fun c j k => if O.e i 0 ≤ j ∧ O.e i 1 ≤ k ∧ j - O.e i 0 + d 0 < P.nj ∧ k - O.e i 1 + d 1 < P.nk ∧ src i c < P.N then O.c i * ↑(fall (j - O.e i 0 + d 0) (d 0) * fall (k - O.e i 1 + d 1) (d 1) * ∏ v ∈ range 4, fall (P.e (src i c) v) (d (v + 2))) * P.c (src i c) (j - O.e i 0 + d 0) (k - O.e i 1 + d 1) else 0) = ∑ i ∈ range O.A, (O.c i * ∏ v ∈ range 6, X v ^ O.e i v) * P.jet d X
  refine sum_congr rfl fun a ha => ?_
  --> a : ℕ;  ha : a ∈ range O.A
  --> ⊢ (S.on X fun c j k => if O.e a 0 ≤ j ∧ O.e a 1 ≤ k ∧ j - O.e a 0 + d 0 < P.nj ∧ k - O.e a 1 + d 1 < P.nk ∧ src a c < P.N then O.c a * ↑(fall (j - O.e a 0 + d 0) (d 0) * fall (k - O.e a 1 + d 1) (d 1) * ∏ v ∈ range 4, fall (P.e (src a c) v) (d (v + 2))) * P.c (src a c) (j - O.e a 0 + d 0) (k - O.e a 1 + d 1) else 0) = (O.c a * ∏ v ∈ range 6, X v ^ O.e a v) * P.jet d X
  obtain z | ⟨h0, h1, h2, h3⟩ := h a (mem_range.1 ha)
  --> z : O.c a = 0
  · simp [Poly.on, z]
  --> h0 : O.e a 0 + P.nj ≤ S.nj + d 0;  h1 : O.e a 1 + P.nk ≤ S.nk + d 1
  --> h2 : ∀ c < S.N, P.N ≤ src a c ∨ tgt a (src a c) = c
  --> h3 : ∀ c < P.N, ∏ v ∈ range 4, fall (P.e c v) (d (v + 2)) = 0 ∨ tgt a c < S.N ∧ src a (tgt a c) = c ∧ ∀ v < 4, S.e (tgt a c) v = P.e c v - d (v + 2) + O.e a (v + 2)
  simp only [Poly.on, Poly.jet, ← sum_product', mul_sum]
  let s := (range P.N ×ˢ range P.nj ×ˢ range P.nk).filter fun x => ∏ v ∈ range 4, fall (P.e x.1 v) (d (v + 2)) ≠ 0 ∧ d 0 ≤ x.2.1 ∧ d 1 ≤ x.2.2
  have ms : ∀ c j k, (c, j, k) ∈ s ↔ (c < P.N ∧ j < P.nj ∧ k < P.nk) ∧ ∏ v ∈ range 4, fall (P.e c v) (d (v + 2)) ≠ 0 ∧ d 0 ≤ j ∧ d 1 ≤ k := by
    simp only [s, mem_filter, mem_product, mem_range, implies_true]
  symm
  rw [← sum_subset (s₁ := s) (filter_subset _ _)]
  swap
  --> ⊢ ∀ x ∈ range P.N ×ˢ range P.nj ×ˢ range P.nk, x ∉ s → … * (P.c x.1 x.2.1 x.2.2 * (pw (X 0) x.2.1 (d 0) * pw (X 1) x.2.2 (d 1) * ∏ v ∈ range 4, pw (X (v + 2)) (P.e x.1 v) (d (v + 2)))) = 0
  · rintro ⟨c, j, k⟩ hx hn
    --> c j k : ℕ;  hx : (c, j, k) ∈ range P.N ×ˢ range P.nj ×ˢ range P.nk;  hn : (c, j, k) ∉ s
    --> ⊢ … * (P.c (c, j, k).1 (c, j, k).2.1 (c, j, k).2.2 * (pw (X 0) (c, j, k).2.1 (d 0) * pw (X 1) (c, j, k).2.2 (d 1) * ∏ v ∈ range 4, pw (X (v + 2)) (P.e (c, j, k).1 v) (d (v + 2)))) = 0
    simp only [mem_product, mem_range] at hx
    --> hx : c < P.N ∧ j < P.nj ∧ k < P.nk
    simp only [ms, hx, true_and, not_and_or, not_not, not_le] at hn
    --> hn : ∏ v ∈ range 4, fall (P.e c v) (d (v + 2)) = 0 ∨ j < d 0 ∨ k < d 1
    rcases hn with hn | hn | hn
    --> hn : ∏ v ∈ range 4, fall (P.e c v) (d (v + 2)) = 0
    · simp only [pw, prod_mul_distrib, ← Nat.cast_prod, hn]; /-> ⊢ … * (P.c c j k * (↑(fall j (d 0)) * X 0 ^ (j - d 0) * (↑(fall k (d 1)) * X 1 ^ (k - d 1)) * (↑0 * ∏ x ∈ range 4, X (x + 2) ^ (P.e c x - d (x + 2))))) = 0 -/ simp
    --> hn : j < d 0
    all_goals simp [pw, fall_eq_zero hn]
  refine sum_of_injOn (fun x => (tgt a x.1, x.2.1 - d 0 + O.e a 0, x.2.2 - d 1 + O.e a 1)) ?_ ?_ ?_ ?_
  --> ⊢ Set.InjOn (fun x => (tgt a x.1, x.2.1 - d 0 + O.e a 0, x.2.2 - d 1 + O.e a 1)) ↑s
  · rintro ⟨c, j, k⟩ hx ⟨c', j', k'⟩ hx' e
    --> c j k : ℕ;  hx : (c, j, k) ∈ ↑s;  c' j' k' : ℕ;  hx' : (c', j', k') ∈ ↑s
    --> e : (fun x => (tgt a x.1, x.2.1 - d 0 + O.e a 0, x.2.2 - d 1 + O.e a 1)) (c, j, k) = (fun x => (tgt a x.1, x.2.1 - d 0 + O.e a 0, x.2.2 - d 1 + O.e a 1)) (c', j', k')
    --> ⊢ (c, j, k) = (c', j', k')
    rw [mem_coe, ms] at hx hx'
    --> hx : (c < P.N ∧ j < P.nj ∧ k < P.nk) ∧ ∏ v ∈ range 4, fall (P.e c v) (d (v + 2)) ≠ 0 ∧ d 0 ≤ j ∧ d 1 ≤ k
    --> hx' : (c' < P.N ∧ j' < P.nj ∧ k' < P.nk) ∧ ∏ v ∈ range 4, fall (P.e c' v) (d (v + 2)) ≠ 0 ∧ d 0 ≤ j' ∧ d 1 ≤ k'
    simp only [Prod.mk.injEq] at e ⊢
    --> e : tgt a c = tgt a c' ∧ j - d 0 + O.e a 0 = j' - d 0 + O.e a 0 ∧ k - d 1 + O.e a 1 = k' - d 1 + O.e a 1
    --> ⊢ c = c' ∧ j = j' ∧ k = k'
    refine ⟨?_, by omega, by omega⟩
    --> ⊢ c = c'
    rw [← ((h3 c hx.1.1).resolve_left hx.2.1).2.1, e.1, ((h3 c' hx'.1.1).resolve_left hx'.2.1).2.1]
  --> ⊢ Set.MapsTo (fun x => (tgt a x.1, x.2.1 - d 0 + O.e a 0, x.2.2 - d 1 + O.e a 1)) ↑s ↑(range S.N ×ˢ range S.nj ×ˢ range S.nk)
  · rintro ⟨c, j, k⟩ hx
    --> c j k : ℕ;  hx : (c, j, k) ∈ ↑s  ⊢ … (c, j, k) ∈ …
    rw [mem_coe, ms] at hx
    --> hx : (c < P.N ∧ j < P.nj ∧ k < P.nk) ∧ ∏ v ∈ range 4, fall (P.e c v) (d (v + 2)) ≠ 0 ∧ d 0 ≤ j ∧ d 1 ≤ k
    simp only [mem_coe, mem_product, mem_range]
    --> ⊢ tgt a c < S.N ∧ j - d 0 + O.e a 0 < S.nj ∧ k - d 1 + O.e a 1 < S.nk
    exact ⟨((h3 c hx.1.1).resolve_left hx.2.1).1, by omega, by omega⟩
  · rintro ⟨c, j, k⟩ hx hn
    --> c j k : ℕ;  hx : (c, j, k) ∈ range S.N ×ˢ range S.nj ×ˢ range S.nk
    --> hn : (c, j, k) ∉ (fun x => (tgt a x.1, x.2.1 - d 0 + O.e a 0, x.2.2 - d 1 + O.e a 1)) '' ↑s  ⊢ (long)
    simp only [mem_product, mem_range] at hx
    --> hx : c < S.N ∧ j < S.nj ∧ k < S.nk  ⊢ (long)
    dsimp only
    --> ⊢ (if … then … else 0) * (X 0 ^ j * X 1 ^ k * ∏ v ∈ range 4, X (v + 2) ^ S.e c v) = 0
    split_ifs with g
    swap; /-> g : ¬(O.e a 0 ≤ j ∧ O.e a 1 ≤ k ∧ j - O.e a 0 + d 0 < P.nj ∧ k - O.e a 1 + d 1 < P.nk ∧ src a c < P.N)  ⊢ 0 * (X 0 ^ j * X 1 ^ k * ∏ v ∈ range 4, X (v + 2) ^ S.e c v) = 0 -/ exact zero_mul _
    --> g : O.e a 0 ≤ j ∧ O.e a 1 ≤ k ∧ j - O.e a 0 + d 0 < P.nj ∧ k - O.e a 1 + d 1 < P.nk ∧ src a c < P.N
    --> ⊢ O.c a * ↑(fall (j - O.e a 0 + d 0) (d 0) * fall (k - O.e a 1 + d 1) (d 1) * ∏ v ∈ range 4, fall (P.e (src a c) v) (d (v + 2))) * P.c (src a c) (j - O.e a 0 + d 0) (k - O.e a 1 + d 1) * (X 0 ^ j * X 1 ^ k * ∏ v ∈ range 4, X (v + 2) ^ S.e c v) = 0
    by_cases z : ∏ v ∈ range 4, fall (P.e (src a c) v) (d (v + 2)) = 0
    --> z : ∏ v ∈ range 4, fall (P.e (src a c) v) (d (v + 2)) = 0
    · rw [z]; /-> ⊢ O.c a * ↑(… * 0) * … * … = 0 -/ simp
    --> z : ¬∏ v ∈ range 4, fall (P.e (src a c) v) (d (v + 2)) = 0
    refine (hn ⟨(src a c, j - O.e a 0 + d 0, k - O.e a 1 + d 1), (ms ..).2 ⟨by omega, z, by omega⟩, ?_⟩).elim
    --> ⊢ (fun x => (tgt a x.1, x.2.1 - d 0 + O.e a 0, x.2.2 - d 1 + O.e a 1)) (src a c, j - O.e a 0 + d 0, k - O.e a 1 + d 1) = (c, j, k)
    have := h2 c hx.1
    --> this : P.N ≤ src a c ∨ tgt a (src a c) = c
    simp only [Prod.mk.injEq]; /-> ⊢ tgt a (src a c) = c ∧ j - O.e a 0 + d 0 - d 0 + O.e a 0 = j ∧ k - O.e a 1 + d 1 - d 1 + O.e a 1 = k -/ omega
  · rintro ⟨c, j, k⟩ hx
    --> c j k : ℕ;  hx : (c, j, k) ∈ s  ⊢ (long)
    obtain ⟨⟨hc, hj, hk⟩, z, dj, dk⟩ := (ms ..).1 hx
    --> hc : c < P.N;  hj : j < P.nj;  hk : k < P.nk;  z : ∏ v ∈ range 4, fall (P.e c v) (d (v + 2)) ≠ 0
    --> dj : d 0 ≤ j;  dk : d 1 ≤ k  ⊢ (long)
    obtain ⟨-, e1, e2⟩ := (h3 c hc).resolve_left z
    --> e1 : src a (tgt a c) = c;  e2 : ∀ v < 4, S.e (tgt a c) v = P.e c v - d (v + 2) + O.e a (v + 2)
    --> ⊢ (long)
    simp [e1, Nat.sub_add_cancel dj, Nat.sub_add_cancel dk, hc, hj, hk, prod_range_succ, e2, pw]; ring

def Poly.deg (P : Poly) (c : ℕ) : ℕ := 2 * P.e c 0 + P.e c 1 + P.e c 2 + P.e c 3

/-- `Q` is the polynomial on the other side, where x and y change places, and it agrees with `P` at q = 0. -/
def Paired (P Q : Poly) (s : ℕ → ℕ) : Prop := Q.N = P.N ∧ Q.nj = P.nj ∧ 1 < P.nk ∧ 1 < Q.nk ∧ ∀ c < P.N, s c < P.N ∧ s (s c) = c ∧
  Q.e (s c) 0 = P.e c 0 ∧ Q.e (s c) 1 = P.e c 2 ∧ Q.e (s c) 2 = P.e c 1 ∧ Q.e (s c) 3 = P.e c 3

lemma pw_at_zero (k : ℕ) : pw 0 k 1 = if k = 1 then 1 else 0 := by rcases k with _ | _ | k <;> simp [pw, fall]

theorem Paired.jets {P Q : Poly} {s} (h : Paired P Q s) (hv : ∀ c < P.N, ∀ j < P.nj, Q.c (s c) j 0 = P.c c j 0) {m A B C D : ℝ} (R x y w : ℝ)
    (he : ∀ c < P.N, ∑ j ∈ range P.nj, (A * (P.c c j 1 + Q.c (s c) j 1) + (B + C * j + D * P.deg c) * P.c c j 0) * m ^ j = 0) :
    let p := fun i => P.J (vec m 0 R x y w) i 6
    let q := fun i => Q.J (vec m 0 R y x w) i 6
    (q 6 = p 6 ∧ q 0 = p 0 ∧ q 2 = p 2 ∧ q 3 = p 4 ∧ q 4 = p 3 ∧ q 5 = p 5) ∧
      A * (p 1 + q 1) + B * p 6 + C * m * p 0 + D * (2 * R * p 2 + x * p 3 + y * p 4 + w * p 5) = 0 := by
  obtain ⟨hN, hj, k1, k2, hs⟩ := h
  --> hN : Q.N = P.N;  hj : Q.nj = P.nj;  k1 : 1 < P.nk;  k2 : 1 < Q.nk
  --> hs : ∀ c < P.N, s c < P.N ∧ s (s c) = c ∧ Q.e (s c) 0 = P.e c 0 ∧ Q.e (s c) 1 = P.e c 2 ∧ Q.e (s c) 2 = P.e c 1 ∧ Q.e (s c) 3 = P.e c 3
  have re : ∀ f : ℕ → ℝ, ∑ c ∈ range Q.N, f c = ∑ c ∈ range P.N, f (s c) := fun f => by
    --> f : ℕ → ℝ  ⊢ ∑ c ∈ range Q.N, f c = ∑ c ∈ range P.N, f (s c)
    rw [hN]; symm
    --> ⊢ ∑ c ∈ range P.N, f (s c) = ∑ c ∈ range P.N, f c
    refine sum_nbij' s s ?_ ?_ ?_ ?_ fun _ _ => rfl <;> intro c hc <;> have := hs c (by simpa using hc) <;> simp [this]
  have k3 : 0 < P.nk := by omega
  have k4 : 0 < Q.nk := by omega
  simp only [Poly.J, Poly.jet, re, hj, prod_range_succ, prod_range_zero, der, vec, Nat.reduceAdd, Nat.reduceEqDiff, reduceIte, pw_zero, pw_at_zero,
    zero_pow_eq, mul_ite, ite_mul, mul_zero, zero_mul, sum_ite_eq', mem_range, k1, k2, k3, k4]
  constructor
  · refine ⟨?_, ?_, ?_, ?_, ?_, ?_⟩ <;> refine sum_congr rfl fun c hc => sum_congr rfl fun j hj => ?_ <;>
      simp only [hs c (mem_range.1 hc), hv c (mem_range.1 hc) j (mem_range.1 hj)] <;> ring
  simp only [mul_sum, ← sum_add_distrib]
  refine sum_eq_zero fun c hc => Eq.trans ?_ (mul_eq_zero_of_left (he c (mem_range.1 hc)) (R ^ P.e c 0 * x ^ P.e c 1 * y ^ P.e c 2 * w ^ P.e c 3))
  --> c : ℕ;  hc : c ∈ range P.N  ⊢ (long)
  rw [sum_mul]
  refine sum_congr rfl fun j hj => ?_
  --> j : ℕ;  hj : j ∈ range P.nj  ⊢ (long)
  simp only [hs c (mem_range.1 hc), hv c (mem_range.1 hc) j (mem_range.1 hj), Poly.deg]
  push_cast
  linear_combination P.c c j 0 * (C * (R ^ P.e c 0 * x ^ P.e c 1 * y ^ P.e c 2 * w ^ P.e c 3) * pw_one m j + D * m ^ j *
    (2 * x ^ P.e c 1 * y ^ P.e c 2 * w ^ P.e c 3 * pw_one R (P.e c 0) + R ^ P.e c 0 * y ^ P.e c 2 * w ^ P.e c 3 * pw_one x (P.e c 1)
    + R ^ P.e c 0 * x ^ P.e c 1 * w ^ P.e c 3 * pw_one y (P.e c 2) + R ^ P.e c 0 * x ^ P.e c 1 * y ^ P.e c 2 * pw_one w (P.e c 3)))

lemma sum_shift (f : ℕ → ℝ) (x : ℝ) {n : ℕ} (h0 : f 0 = 0) (hn : f n = 0) : ∑ j ∈ range n, (f (j + 1) * x - f j) * x ^ j = 0 := by
  have := sum_range_sub (fun j => f j * x ^ j) n
  --> this : ∑ i ∈ range n, (f (i + 1) * x ^ (i + 1) - f i * x ^ i) = f n * x ^ n - f 0 * x ^ 0
  simp only [h0, hn, zero_mul, sub_self] at this
  --> this : ∑ i ∈ range n, (f (i + 1) * x ^ (i + 1) - f i * x ^ i) = 0
  exact Eq.trans (sum_congr rfl fun j _ => by ring) this

/-- Functional `f` is a Bernstein coefficient of degree `D`, up to a positive factor, on one of the cells. This is its value on `x ^ e`. -/
def bern (cut : ℕ → ℝ) (D f e : ℕ) : ℝ := ∑ i ∈ range (e + 1), ∑ j ∈ range (D - e + 1),
  if i + j = f % (D + 1) then cut (f / (D + 1) + 1) ^ i * cut (f / (D + 1)) ^ (e - i) * (e.choose i : ℕ) * ((D - e).choose j : ℕ) else 0

/-- Evaluation at `x` is a nonnegative combination of the `n` functionals, up to degree `D`. -/
def Covers (n D : ℕ) (b : ℕ → ℕ → ℝ) (x : ℝ) : Prop := ∃ w : ℕ → ℝ, (∀ f, 0 ≤ w f) ∧ ∀ e ≤ D, x ^ e = ∑ f ∈ range n, w f * b f e

lemma bern_covers {cut : ℕ → ℝ} {n : ℕ} (D : ℕ) (hn : 0 < n) {x : ℝ} (h0 : cut 0 ≤ x) (h1 : x ≤ cut n) : Covers (n * (D + 1)) D (bern cut D) x := by
  obtain ⟨c, hc, hx⟩ : ∃ c < n, x ∈ Set.Icc (cut c) (cut (c + 1)) := by
    induction n, hn using Nat.le_induction with
    --> h1 : x ≤ cut (Nat.succ 0)  ⊢ ∃ c < Nat.succ 0, x ∈ Set.Icc (cut c) (cut (c + 1))
    | base => exact ⟨0, one_pos, h0, h1⟩
    | succ n _ ih =>
      --> hmn✝ : Nat.succ 0 ≤ n;  ih : x ≤ cut n → ∃ c < n, x ∈ Set.Icc (cut c) (cut (c + 1))
      --> h1 : x ≤ cut (n + 1)  ⊢ ∃ c < n + 1, x ∈ Set.Icc (cut c) (cut (c + 1))
      rcases le_total x (cut n) with h | h
      --> h : x ≤ cut n
      · exact (ih h).imp fun c hc => ⟨by omega, hc.2⟩
      --> h : cut n ≤ x
      · exact ⟨n, by omega, h, h1⟩
  obtain ⟨v, u, hv, hu, e1, e2⟩ := Icc_subset_segment hx
  --> v u : ℝ;  hv : 0 ≤ v;  hu : 0 ≤ u;  e1 : v + u = 1;  e2 : v • cut c + u • cut (c + 1) = x
  refine ⟨fun f => if f / (D + 1) = c then u ^ (f % (D + 1)) * v ^ (D - f % (D + 1)) else 0, fun f => by positivity, fun e he => ?_⟩
  --> e : ℕ;  he : e ≤ D
  --> ⊢ x ^ e = ∑ f ∈ range (n * (D + 1)), (fun f => if f / (D + 1) = c then u ^ (f % (D + 1)) * v ^ (D - f % (D + 1)) else 0) f * bern cut D f e
  refine Eq.trans ?_ (sum_divmod n (D + 1) fun a k => (if a = c then u ^ k * v ^ (D - k) else 0) * ∑ i ∈ range (e + 1), ∑ j ∈ range (D - e + 1),
    if i + j = k then cut (a + 1) ^ i * cut a ^ (e - i) * (e.choose i : ℕ) * ((D - e).choose j : ℕ) else 0).symm
  --> ⊢ x ^ e = ∑ i ∈ range n, ∑ j ∈ range (D + 1), (if i = c then u ^ j * v ^ (D - j) else 0) * ∑ i_1 ∈ range (e + 1), ∑ j_1 ∈ range (D - e + 1), if i_1 + j_1 = j then cut (i + 1) ^ i_1 * cut i ^ (e - i_1) * ↑(e.choose i_1) * ↑((D - e).choose j_1) else 0
  rw [sum_eq_single_of_mem c (mem_range.2 hc) fun b _ hb => by simp [hb]]
  --> ⊢ x ^ e = ∑ j ∈ range (D + 1), (if c = c then u ^ j * v ^ (D - j) else 0) * ∑ i ∈ range (e + 1), ∑ j_1 ∈ range (D - e + 1), if i + j_1 = j then cut (c + 1) ^ i * cut c ^ (e - i) * ↑(e.choose i) * ↑((D - e).choose j_1) else 0
  have : x ^ e = (u * cut (c + 1) + v * cut c) ^ e * (u + v) ^ (D - e) := by rw [add_comm u, e1, ← e2]; /-> ⊢ (v • cut c + u • cut (c + 1)) ^ e = (u * cut (c + 1) + v * cut c) ^ e * 1 ^ (D - e) -/ simp [add_comm]
  rw [this, add_pow, add_pow, sum_mul_sum]
  --> ⊢ ∑ i ∈ range (e + 1), ∑ j ∈ range (D - e + 1), (u * cut (c + 1)) ^ i * (v * cut c) ^ (e - i) * ↑(e.choose i) * (u ^ j * v ^ (D - e - j) * ↑((D - e).choose j)) = …
  simp only [mul_sum, sum_comm (s := range (D + 1))]
  --> ⊢ … = ∑ x ∈ range (e + 1), ∑ y ∈ range (D - e + 1), ∑ x_1 ∈ range (D + 1), (if True then u ^ x_1 * v ^ (D - x_1) else 0) * if x + y = x_1 then cut (c + 1) ^ x * cut c ^ (e - x) * ↑(e.choose x) * ↑((D - e).choose y) else 0
  refine sum_congr rfl fun i hi => sum_congr rfl fun j hj => ?_
  --> i : ℕ;  hi : i ∈ range (e + 1);  j : ℕ;  hj : j ∈ range (D - e + 1)
  --> ⊢ … = ∑ x ∈ range (D + 1), (if True then u ^ x * v ^ (D - x) else 0) * if i + j = x then cut (c + 1) ^ i * cut c ^ (e - i) * ↑(e.choose i) * ↑((D - e).choose j) else 0
  rw [mem_range] at hi hj
  --> hi : i < e + 1;  hj : j < D - e + 1
  simp only [if_true, mul_ite, mul_zero, sum_ite_eq, mem_range, show i + j < D + 1 by omega, show D - (i + j) = e - i + (D - e - j) by omega]
  --> ⊢ … = u ^ (i + j) * v ^ (e - i + (D - e - j)) * (… * ↑((D - e).choose j))
  ring

lemma Covers.nonneg {n D b x} (h : Covers n D b x) {m : ℕ} {a : ℕ → ℝ} {e : ℕ → ℕ} (he : ∀ i < m, e i ≤ D)
    (hp : ∀ f < n, 0 ≤ ∑ i ∈ range m, a i * b f (e i)) : 0 ≤ ∑ i ∈ range m, a i * x ^ e i := by
  obtain ⟨w, w0, hw⟩ := h
  --> w : ℕ → ℝ;  w0 : ∀ (f : ℕ), 0 ≤ w f;  hw : ∀ e ≤ D, x ^ e = ∑ f ∈ range n, w f * b f e
  refine (sum_nonneg fun f hf => mul_nonneg (w0 f) (hp f (mem_range.1 hf))).trans (le_of_eq ?_)
  --> ⊢ ∑ i ∈ range n, w i * ∑ i_1 ∈ range m, a i_1 * b i (e i_1) = ∑ i ∈ range m, a i * x ^ e i
  simp only [mul_sum]; rw [sum_comm]
  --> ⊢ ∑ y ∈ range m, ∑ x ∈ range n, w x * (a y * b x (e y)) = ∑ i ∈ range m, a i * x ^ e i
  exact sum_congr rfl fun i hi => by rw [hw _ (he i (mem_range.1 hi)), mul_sum]; /-> i : ℕ;  hi : i ∈ range m  ⊢ ∑ x ∈ range n, w x * (a i * b x (e i)) = ∑ i_1 ∈ range n, a i * (w i_1 * b i_1 (e i)) -/ exact sum_congr rfl fun _ _ => by ring

/-- The channels come in `n * n` consecutive groups, by their powers of x and y. -/
def Grouped (P : Poly) (n : ℕ) (start size : ℕ → ℕ) : Prop := start 0 = 0 ∧ start (n * n) = P.N ∧ (∀ g < n * n, start (g + 1) = start g + size g) ∧
  ∀ k < n, ∀ l < n, ∀ i < size (k * n + l), P.e (start (k * n + l) + i) 1 = l ∧ P.e (start (k * n + l) + i) 2 = k

lemma Grouped.nonneg {P n start size} (h : Grouped P n start size) {cnt D b u v} (hu : Covers cnt D b u) (hv : Covers cnt D b v) (hn : n ≤ D + 1) {a : ℕ → ℝ}
    (hp : ∀ f < cnt, ∀ g < cnt, 0 ≤ ∑ k ∈ range n, (∑ l ∈ range n, (∑ i ∈ range (size (k * n + l)), a (start (k * n + l) + i)) * b f l) * b g k) :
    0 ≤ ∑ c ∈ range P.N, a c * u ^ P.e c 1 * v ^ P.e c 2 := by
  obtain ⟨h0, h1, h2, h3⟩ := h
  --> h0 : start 0 = 0;  h1 : start (n * n) = P.N;  h2 : ∀ g < n * n, start (g + 1) = start g + size g
  --> h3 : ∀ k < n, ∀ l < n, ∀ i < size (k * n + l), P.e (start (k * n + l) + i) 1 = l ∧ P.e (start (k * n + l) + i) 2 = k
  have e : ∀ f : ℕ → ℝ, ∀ m ≤ n * n, ∑ c ∈ range (start m), f c = ∑ g ∈ range m, ∑ i ∈ range (size g), f (start g + i) := fun f m => by
    --> f : ℕ → ℝ;  m : ℕ
    --> ⊢ m ≤ n * n → ∑ c ∈ range (start m), f c = ∑ g ∈ range m, ∑ i ∈ range (size g), f (start g + i)
    induction m with
    --> ⊢ 0 ≤ n * n → ∑ c ∈ range (start 0), f c = ∑ g ∈ range 0, ∑ i ∈ range (size g), f (start g + i)
    | zero => simp [h0]
    --> ih : m ≤ n * n → ∑ c ∈ range (start m), f c = ∑ g ∈ range m, ∑ i ∈ range (size g), f (start g + i)
    --> ⊢ m + 1 ≤ n * n → ∑ c ∈ range (start (m + 1)), f c = ∑ g ∈ range (m + 1), ∑ i ∈ range (size g), f (start g + i)
    | succ m ih => intro hm; /-> hm : m + 1 ≤ n * n -/ rw [h2 m hm, sum_range_add, ih (by omega), sum_range_succ]
  rw [← h1, e _ _ le_rfl, sum_flat, sum_comm]
  --> ⊢ 0 ≤ ∑ y ∈ range n, ∑ x ∈ range n, ∑ i ∈ range (size (x * n + y)), a (start (x * n + y) + i) * u ^ P.e (start (x * n + y) + i) 1 * v ^ P.e (start (x * n + y) + i) 2
  refine (hu.nonneg (m := n) (e := fun l => l) (a := fun l => ∑ k ∈ range n, (∑ i ∈ range (size (k * n + l)), a (start (k * n + l) + i)) * v ^ k)
    (fun _ _ => by omega) fun f hf => ?_).trans (le_of_eq ?_)
  --> f : ℕ;  hf : f < cnt
  --> ⊢ 0 ≤ ∑ i ∈ range n, (∑ k ∈ range n, (∑ i_1 ∈ range (size (k * n + i)), a (start (k * n + i) + i_1)) * v ^ k) * b f i
  · refine (hv.nonneg (e := fun k => k) (fun _ _ => by omega) (hp f hf)).trans (le_of_eq ?_)
    --> ⊢ ∑ i ∈ range n, (∑ l ∈ range n, (∑ i_1 ∈ range (size (i * n + l)), a (start (i * n + l) + i_1)) * b f l) * v ^ i = …
    simp only [sum_mul (range n)]; rw [sum_comm]; /-> ⊢ ∑ y ∈ range n, ∑ x ∈ range n, (∑ i ∈ range (size (x * n + y)), a (start (x * n + y) + i)) * b f y * v ^ x = ∑ x ∈ range n, ∑ i ∈ range n, (∑ i_1 ∈ range (size (i * n + x)), a (start (i * n + x) + i_1)) * v ^ i * b f x -/ simp only [mul_right_comm]
  --> ⊢ ∑ i ∈ range n, (∑ k ∈ range n, (∑ i_1 ∈ range (size (k * n + i)), a (start (k * n + i) + i_1)) * v ^ k) * u ^ i = …
  · simp only [sum_mul]
    --> ⊢ ∑ x ∈ range n, ∑ x_1 ∈ range n, ∑ i ∈ range (size (x_1 * n + x)), a (start (x_1 * n + x) + i) * v ^ x_1 * u ^ x = …
    refine sum_congr rfl fun l hl => sum_congr rfl fun k hk => sum_congr rfl fun i hi => ?_
    --> l : ℕ;  hl : l ∈ range n;  k : ℕ;  hk : k ∈ range n;  i : ℕ;  hi : i ∈ range (size (k * n + l))
    --> ⊢ a (start (k * n + l) + i) * v ^ k * u ^ l = a (start (k * n + l) + i) * u ^ P.e (start (k * n + l) + i) 1 * v ^ P.e (start (k * n + l) + i) 2
    simp only [h3 k (mem_range.1 hk) l (mem_range.1 hl) i (mem_range.1 hi)]; /-> ⊢ a (start (k * n + l) + i) * v ^ k * u ^ l = a (start (k * n + l) + i) * u ^ l * v ^ k -/ ring

lemma angular_nonneg {P : Poly} {n D b ξ n' D' b' ζ} {u v : ℝ} (hξ : Covers n D b ξ) (hζ : Covers n' D' b' ζ) {a : ℕ → ℝ}
    (he : ∀ c < P.N, 2 * P.e c 0 + P.e c 1 + P.e c 2 ≤ D ∧ P.e c 3 ≤ D')
    (hp : ∀ f < n, ∀ g < n', 0 ≤ ∑ c ∈ range P.N, a c * (b f (2 * P.e c 0 + P.e c 1 + P.e c 2) * b' g (P.e c 3)) * u ^ P.e c 1 * v ^ P.e c 2) :
    0 ≤ ∑ c ∈ range P.N, a c * (u ^ P.e c 1 * v ^ P.e c 2 * ζ ^ P.e c 3) * ξ ^ (2 * P.e c 0 + P.e c 1 + P.e c 2) := by
  refine hξ.nonneg (fun c hc => (he c hc).1) fun f hf => ?_
  --> f : ℕ;  hf : f < n
  --> ⊢ 0 ≤ ∑ i ∈ range P.N, a i * (u ^ P.e i 1 * v ^ P.e i 2 * ζ ^ P.e i 3) * b f (2 * P.e i 0 + P.e i 1 + P.e i 2)
  refine (hζ.nonneg (a := fun c => a c * b f (2 * P.e c 0 + P.e c 1 + P.e c 2) * u ^ P.e c 1 * v ^ P.e c 2) (fun c hc => (he c hc).2)
    fun g hg => (hp f hf g hg).trans ?_).trans ?_ <;> exact (sum_congr rfl fun _ _ => by ring).le

lemma radial_nonneg {P : Poly} {n D b s t} {n' D' : ℕ → ℕ} {b' : ℕ → ℕ → ℕ → ℝ} {ξ u v ζ : ℝ} (hs : Covers n D b s)
    (ht : ∀ f < n, Covers (n' f) (D' f) (b' f) t) (hj : P.nj ≤ D + 1) (hk : ∀ f < n, P.nk ≤ D' f + 1)
    (hp : ∀ f < n, ∀ g < n' f, 0 ≤ ∑ c ∈ range P.N, (∑ k ∈ range P.nk, (∑ j ∈ range P.nj, P.c c j k * b f j) * b' f g k)
      * (u ^ P.e c 1 * v ^ P.e c 2 * ζ ^ P.e c 3) * ξ ^ (2 * P.e c 0 + P.e c 1 + P.e c 2)) :
    0 ≤ P.eval (vec s t (ξ ^ 2) (ξ * u) (ξ * v) ζ) := by
  obtain ⟨M, hM⟩ : ∃ M : ℕ → ℝ, ∀ c, u ^ P.e c 1 * v ^ P.e c 2 * ζ ^ P.e c 3 * ξ ^ (2 * P.e c 0 + P.e c 1 + P.e c 2) = M c := ⟨_, fun _ => rfl⟩
  refine (hs.nonneg (m := P.nj) (e := fun j => j) (a := fun j => ∑ k ∈ range P.nk, ∑ c ∈ range P.N, P.c c j k * M c * t ^ k)
    (fun _ _ => by omega) fun f hf => ((ht f hf).nonneg (m := P.nk) (e := fun k => k) (a := fun k => ∑ j ∈ range P.nj, ∑ c ∈ range P.N, P.c c j k * M c * b f j)
    (fun _ _ => by have := hk f hf; omega) fun g hg => (hp f hf g hg).trans (le_of_eq ?_)).trans (le_of_eq ?_)).trans (le_of_eq ?_)
  --> f : ℕ;  hf : f < n;  g : ℕ;  hg : g < n' f
  --> ⊢ ∑ c ∈ range P.N, (∑ k ∈ range P.nk, (∑ j ∈ range P.nj, P.c c j k * b f j) * b' f g k) * (u ^ P.e c 1 * v ^ P.e c 2 * ζ ^ P.e c 3) * ξ ^ (2 * P.e c 0 + P.e c 1 + P.e c 2) = ∑ i ∈ range P.nk, (∑ j ∈ range P.nj, ∑ c ∈ range P.N, P.c c j i * M c * b f j) * b' f g i
  all_goals
    simp only [Poly.eval, sum_mul, sum_comm (t := range P.N), sum_comm (s := range P.nk) (t := range P.nj)]
    refine sum_congr rfl fun c _ => sum_congr rfl fun j _ => sum_congr rfl fun k _ => ?_
    simp only [← hM, prod_range_succ, prod_range_zero, vec]; ring

lemma fold_signs (u v ζ : ℝ) : ∃ ζ', |ζ'| = |ζ| ∧ ∀ l k n : ℕ, (l + n) % 2 = 0 → (k + n) % 2 = 0 → u ^ l * v ^ k * ζ ^ n = |u| ^ l * |v| ^ k * ζ' ^ n := by
  have key : ∀ u : ℝ, ∃ s : ℝ, |s| = 1 ∧ ∀ l n : ℕ, (l + n) % 2 = 0 → u ^ l = |u| ^ l * s ^ n := fun u => by
    --> ⊢ ∃ s, |s| = 1 ∧ ∀ (l n : ℕ), (l + n) % 2 = 0 → u ^ l = |u| ^ l * s ^ n
    rcases abs_choice u with h | h
    --> h : |u| = u
    · exact ⟨1, by simp [h]⟩
    --> h : |u| = -u
    · exact ⟨-1, by simp, fun l n e => by rw [h, neg_pow, mul_right_comm, ← pow_add, (Nat.even_iff.2 e).neg_one_pow, one_mul]⟩
  obtain ⟨a, a1, ha⟩ := key u
  --> a : ℝ;  a1 : |a| = 1;  ha : ∀ (l n : ℕ), (l + n) % 2 = 0 → u ^ l = |u| ^ l * a ^ n
  obtain ⟨b, b1, hb⟩ := key v
  --> b : ℝ;  b1 : |b| = 1;  hb : ∀ (l n : ℕ), (l + n) % 2 = 0 → v ^ l = |v| ^ l * b ^ n
  exact ⟨a * b * ζ, by simp [a1, b1], fun l k n h h' => by rw [ha l n h, hb k n h']; /-> l k n : ℕ;  h : (l + n) % 2 = 0;  h' : (k + n) % 2 = 0  ⊢ |u| ^ l * a ^ n * (|v| ^ k * b ^ n) * ζ ^ n = |u| ^ l * |v| ^ k * (a * b * ζ) ^ n -/ ring⟩

end FF
end

/-! # Building functions from the string lengths, and gluing them across the surface where the strings flip -/
noncomputable section
namespace FF
open MeasureTheory Set Filter Topology RealInnerProductSpace

def Good (y : Y) : Prop := ∀ i, 0 < len i y

lemma ae_good (v : Y) : ∀ᵐ y : Y, ∀ t : ℝ, Good (y + t • v) := by
  have : ∀ i, ∀ᵐ y : Y, y ∉ (ℝ ∙ Ln (nv i) v).comap (Ln (nv i) : Y →ₗ[ℝ] Space) := fun i => by
    --> i : Fin 5  ⊢ ∀ᵐ (y : Y), y ∉ Submodule.comap (↑(Ln (nv i))) (ℝ ∙ (Ln (nv i)) v)
    refine measure_eq_zero_iff_ae_notMem.1 (Measure.addHaar_submodule volume _ fun h => ?_)
    --> h : Submodule.comap (↑(Ln (nv i))) (ℝ ∙ (Ln (nv i)) v) = ⊤  ⊢ False
    have e : (ℝ ∙ Ln (nv i) v) = ⊤ := Submodule.eq_top_iff'.2 fun x => by
      --> x : Space  ⊢ x ∈ ℝ ∙ (Ln (nv i)) v
      have h1 : Ln (nv i) (x, 0) ∈ ℝ ∙ Ln (nv i) v := Submodule.eq_top_iff'.1 h (x, 0)
      have : nv i 0 = 1 := by fin_cases i <;> rfl
      rwa [show Ln (nv i) (x, 0) = x by simp [Ln_apply, this]] at h1
    have := finrank_span_le_card (R := ℝ) ({Ln (nv i) v} : Set Space)
    --> this : Module.finrank ℝ ↥(ℝ ∙ (Ln (nv i)) v) ≤ {(Ln (nv i)) v}.toFinset.card
    rw [e] at this; /-> this : Module.finrank ℝ ↥⊤ ≤ {(Ln (nv i)) v}.toFinset.card -/ simp at this
  filter_upwards [ae_all_iff.2 this] with y hy t i
  --> y : Y;  hy : ∀ (i : Fin 5), y ∉ Submodule.comap (↑(Ln (nv i))) (ℝ ∙ (Ln (nv i)) v);  t : ℝ;  i : Fin 5
  --> ⊢ 0 < len i (y + t • v)
  refine norm_pos_iff.2 fun h => hy i (Submodule.mem_span_singleton.2 ⟨-t, ?_⟩)
  --> h : (Ln (nv i)) (y + t • v) = 0  ⊢ -t • (Ln (nv i)) v = ↑(Ln (nv i)) y
  rw [map_add, map_smul] at h
  --> h : (Ln (nv i)) y + t • (Ln (nv i)) v = 0
  rw [neg_smul]; /-> ⊢ -(t • (Ln (nv i)) v) = ↑(Ln (nv i)) y -/ exact neg_eq_of_add_eq_zero_left h

namespace Fn
/-- On `U`, the function has these derivatives, with poles of order `j` and `j + 1`. -/
structure Ok (U : Set Y) (δ : ℝ) (j : ℕ) (F : Fn) : Prop where
  t : Tame U δ 0 F.f
  td : ∀ v, Tame U δ j fun y => F.d y v
  tdd : ∀ v, Tame U δ (j + 1) fun y => F.dd y v
  d1 : ∀ {y v : Y} {t : ℝ}, y + t • v ∈ U ∧ Good (y + t • v) → HasDerivAt (fun t => F.f (y + t • v)) (F.d (y + t • v) v) t
  d2 : ∀ {y v : Y} {t : ℝ}, y + t • v ∈ U ∧ Good (y + t • v) → HasDerivAt (fun t => F.d (y + t • v) v) (F.dd (y + t • v) v) t

def const (c : ℝ) : Fn := ⟨fun _ => c, fun _ => 0, fun _ _ => 0⟩
def lin (a : ℝ) (F : Fn) (b : ℝ) (G : Fn) : Fn :=
  ⟨fun y => a * F.f y + b * G.f y, fun y => a • F.d y + b • G.d y, fun y v => a * F.dd y v + b * G.dd y v⟩
def sum (n : ℕ) (F : ℕ → Fn) : Fn :=
  ⟨fun y => ∑ i ∈ Finset.range n, (F i).f y, fun y => ∑ i ∈ Finset.range n, (F i).d y, fun y v => ∑ i ∈ Finset.range n, (F i).dd y v⟩
def mul (F G : Fn) : Fn := ⟨fun y => F.f y * G.f y, fun y => F.f y • G.d y + G.f y • F.d y,
  fun y v => F.f y * G.dd y v + 2 * (F.d y v * G.d y v) + G.f y * F.dd y v⟩
def divd (F G : Fn) (y : Y) : Y →ₗ[ℝ] ℝ := (G.f y)⁻¹ • (F.d y + (-(F.f y / G.f y)) • G.d y)
def div (F G : Fn) : Fn := ⟨fun y => F.f y / G.f y, divd F G,
  fun y v => (G.f y)⁻¹ * (F.dd y v + -2 * (divd F G y v * G.d y v) + -(F.f y / G.f y) * G.dd y v)⟩
def exp (F : Fn) : Fn := ⟨fun y => Real.exp (F.f y), fun y => Real.exp (F.f y) • F.d y, fun y v => Real.exp (F.f y) * (F.dd y v + F.d y v * F.d y v)⟩
def ip (a : Space) (n : Fin 3 → ℝ) : Y →ₗ[ℝ] ℝ := (innerₗ Space a).comp (Ln n : Y →ₗ[ℝ] Space)
lemma ip_apply (a n v) : ip a n v = ⟪a, Ln n v⟫ := rfl
def norm (i : Fin 5) : Fn := ⟨len i, fun y => (len i y)⁻¹ • ip (Ln (nv i) y) (nv i), fun y v => (len i y)⁻¹ *
  (⟪Ln (nv i) v, Ln (nv i) v⟫ + -1 * ((len i y)⁻¹ * ⟪Ln (nv i) y, Ln (nv i) v⟫ * ((len i y)⁻¹ * ⟪Ln (nv i) y, Ln (nv i) v⟫)))⟩
def dot (n k : Fin 3 → ℝ) : Fn := ⟨fun y => ⟪Ln n y, Ln k y⟫, fun y => ip (Ln n y) k + ip (Ln k y) n, fun _ v => 2 * ⟪Ln n v, Ln k v⟫⟩
def comp (P : Poly) (C : ℕ → Fn) : Fn := ⟨fun y => P.J (fun i => (C i).f y) 6 6,
  fun y => ∑ i ∈ Finset.range 6, P.J (fun i => (C i).f y) i 6 • (C i).d y,
  fun y v => ∑ i ∈ Finset.range 6, (∑ j ∈ Finset.range 6, P.J (fun i => (C i).f y) j i * ((C j).d y v * (C i).d y v) + P.J (fun i => (C i).f y) i 6 * (C i).dd y v)⟩

variable {U : Set Y} {δ : ℝ} {j : ℕ} {F G : Fn} {y v : Y} {a b : ℝ}
lemma const_d : (const a).d y v = 0 := rfl
lemma lin_d : (lin a F b G).d y v = a * F.d y v + b * G.d y v := rfl
lemma mul_d : (mul F G).d y v = F.f y * G.d y v + G.f y * F.d y v := rfl
lemma div_d : (div F G).d y v = (G.f y)⁻¹ * (F.d y v + -(div F G).f y * G.d y v) := rfl
lemma exp_d : (exp F).d y v = Real.exp (F.f y) * F.d y v := rfl
lemma norm_d {i} : (norm i).d y v = (len i y)⁻¹ * ⟪Ln (nv i) y, Ln (nv i) v⟫ := rfl
lemma dot_d {n k} : (dot n k).d y v = ⟪Ln n y, Ln k v⟫ + ⟪Ln k y, Ln n v⟫ := rfl
lemma comp_d {P C} : (comp P C).d y v = ∑ i ∈ Finset.range 6, P.J (fun i => (C i).f y) i 6 * (C i).d y v := by simp [comp]
lemma sum_d {n} {F : ℕ → Fn} : (sum n F).d y v = ∑ i ∈ Finset.range n, (F i).d y v := by simp [sum]

lemma Ok.const (c : ℝ) : Ok U 0 j (const c) :=
  ⟨.const c, fun _ => .const 0, fun _ => .const 0, fun _ => hasDerivAt_const _ c, fun _ => hasDerivAt_const _ (0:ℝ)⟩
lemma Ok.up (h : Ok U δ 0 F) : Ok U δ 1 F := ⟨h.t, fun v => (h.td v).mono, fun v => (h.tdd v).mono, h.d1, h.d2⟩
lemma Ok.lin (h : Ok U δ j F) (g : Ok U δ j G) : Ok U δ j (lin a F b G) :=
  ⟨(h.t.smul a).add (g.t.smul b), fun v => ((h.td v).smul a).add ((g.td v).smul b), fun v => ((h.tdd v).smul a).add ((g.tdd v).smul b),
    fun p => ((h.d1 p).const_mul a).add ((g.d1 p).const_mul b), fun p => ((h.d2 p).const_mul a).add ((g.d2 p).const_mul b)⟩
lemma Ok.sum {n} {F : ℕ → Fn} (h : ∀ i ∈ Finset.range n, Ok U δ j (F i)) : Ok U δ j (sum n F) := by
  refine ⟨.sum _ fun i hi => (h i hi).t, fun v => ?_, fun v => .sum _ fun i hi => (h i hi).tdd v, fun p => ?_, fun p => ?_⟩ <;> simp only [sum_d]
  --> v : Y  ⊢ Tame U δ j fun y => ∑ i ∈ Finset.range n, ((F i).d y) v
  exacts [.sum _ fun i hi => (h i hi).td v, .fun_sum fun i hi => (h i hi).d1 p, .fun_sum fun i hi => (h i hi).d2 p]
lemma Ok.mul (h : Ok U δ 1 F) (g : Ok U 0 1 G) : Ok U δ 1 (mul F G) :=
  ⟨h.t.mul g.t, fun v => Tame.add (h.t.mul (g.td v)) (g.t.mul' (h.td v)),
    fun v => Tame.add (.add (h.t.mul (g.tdd v)) (.smul 2 ((h.td v).mul (g.td v)))) (g.t.mul' (h.tdd v)),
    fun p => ((h.d1 p).mul (g.d1 p)).congr_deriv (by rw [mul_d]; /-> ⊢ (F.d (y✝ + t✝ • v✝)) v✝ * G.f (y✝ + t✝ • v✝) + F.f (y✝ + t✝ • v✝) * (G.d (y✝ + t✝ • v✝)) v✝ = F.f (y✝ + t✝ • v✝) * (G.d (y✝ + t✝ • v✝)) v✝ + G.f (y✝ + t✝ • v✝) * (F.d (y✝ + t✝ • v✝)) v✝ -/ ring),
    fun p => (((h.d1 p).mul (g.d2 p)).add ((g.d1 p).mul (h.d2 p))).congr_deriv (by simp only [Fn.mul]; /-> ⊢ (F.d (y✝ + t✝ • v✝)) v✝ * (G.d (y✝ + t✝ • v✝)) v✝ + F.f (y✝ + t✝ • v✝) * G.dd (y✝ + t✝ • v✝) v✝ + ((G.d (y✝ + t✝ • v✝)) v✝ * (F.d (y✝ + t✝ • v✝)) v✝ + G.f (y✝ + t✝ • v✝) * F.dd (y✝ + t✝ • v✝) v✝) = F.f (y✝ + t✝ • v✝) * G.dd (y✝ + t✝ • v✝) v✝ + 2 * ((F.d (y✝ + t✝ • v✝)) v✝ * (G.d (y✝ + t✝ • v✝)) v✝) + G.f (y✝ + t✝ • v✝) * F.dd (y✝ + t✝ • v✝) v✝ -/ ring)⟩
lemma Ok.div (h : Ok U 0 0 F) (g : Ok U 0 0 G) (t : Tame U 0 0 fun y => F.f y / G.f y) (ti : Tame U 0 1 fun y => (G.f y)⁻¹)
    (ne : ∀ y, y ∈ U ∧ Good y → G.f y ≠ 0) : Ok U 0 1 (div F G) := by
  have td : ∀ v, Tame U 0 1 fun y => divd F G y v := fun v => ti.mul ((h.td v).add (t.neg.mul (g.td v)))
  refine ⟨t, td, fun v => ti.mul (((h.tdd v).add (.smul _ ((td v).mul (g.td v)))).add (t.neg.mul (g.tdd v))),
    fun p => ((h.d1 p).fun_div (g.d1 p) (ne _ p)).congr_deriv ?_, fun p => (((g.d1 p).fun_inv (ne _ p)).fun_mul
      ((h.d2 p).fun_add (((h.d1 p).fun_div (g.d1 p) (ne _ p)).fun_neg.fun_mul (g.d2 p)))).congr_deriv ?_⟩
  --> y✝ v✝ : Y;  t✝ : ℝ;  p : y✝ + t✝ • v✝ ∈ U ∧ Good (y✝ + t✝ • v✝)
  --> ⊢ ((F.d (y✝ + t✝ • v✝)) v✝ * G.f (y✝ + t✝ • v✝) - F.f (y✝ + t✝ • v✝) * (G.d (y✝ + t✝ • v✝)) v✝) / G.f (y✝ + t✝ • v✝) ^ 2 = ((F.div G).d (y✝ + t✝ • v✝)) v✝
  all_goals have := ne _ p; simp only [Fn.div, divd, LinearMap.add_apply, LinearMap.smul_apply, smul_eq_mul]; field_simp; ring
lemma Ok.exp (h : Ok U 0 1 F) (t : Tame U δ 0 fun y => Real.exp (F.f y)) : Ok U δ 1 (exp F) :=
  ⟨t, fun v => t.mul (h.td v), fun v => t.mul ((h.tdd v).add ((h.td v).mul (h.td v))), fun p => (h.d1 p).exp,
    fun p => ((h.d1 p).exp.mul (h.d2 p)).congr_deriv (by simp only [Fn.exp]; /-> ⊢ Real.exp (F.f (y✝ + t✝ • v✝)) * (F.d (y✝ + t✝ • v✝)) v✝ * (F.d (y✝ + t✝ • v✝)) v✝ + Real.exp (F.f (y✝ + t✝ • v✝)) * F.dd (y✝ + t✝ • v✝) v✝ = Real.exp (F.f (y✝ + t✝ • v✝)) * (F.dd (y✝ + t✝ • v✝) v✝ + (F.d (y✝ + t✝ • v✝)) v✝ * (F.d (y✝ + t✝ • v✝)) v✝) -/ ring)⟩

lemma Ln_deriv (n) (y v : Y) (t : ℝ) : HasDerivAt (fun t : ℝ => Ln n (y + t • v)) (Ln n v) t := (Ln n).hasFDerivAt.comp_hasDerivAt t (line_deriv y v t)
lemma ip_deriv (n) (y v : Y) (t : ℝ) (a : Space) : HasDerivAt (fun t : ℝ => ⟪Ln n (y + t • v), a⟫) ⟪Ln n v, a⟫ t :=
  ((Ln_deriv n y v t).inner ℝ (hasDerivAt_const t a)).congr_deriv (by rw [inner_zero_right, zero_add])

lemma tame_inv (i : Fin 5) : Tame U 0 1 fun y => (len i y)⁻¹ := ⟨by fun_prop, 0, fun y _ => by
  --> ⊢ |(fun y => (len i y)⁻¹) y| ≤ (2 + ‖y‖) ^ 0 * (sing y ^ 1 * Real.exp (-0 * ‖y‖))
  have := le_sing i y
  --> this : 1 + (len i y)⁻¹ ≤ sing y
  rw [abs_of_nonneg (inv_nonneg.2 (len_nonneg i y))]; simp; /-> ⊢ (len i y)⁻¹ ≤ sing y -/ linarith⟩

lemma Ok.norm (i : Fin 5) : Ok U 0 0 (norm i) := by
  have td : ∀ v, Tame U 0 0 fun y => (len i y)⁻¹ * ⟪Ln (nv i) y, Ln (nv i) v⟫ := fun v =>
    (Tame.const ‖Ln (nv i) v‖).of_le ((len_cont i).measurable.inv.mul (Continuous.measurable (by fun_prop))) fun y _ => by
      --> v y : Y;  x✝ : y ∈ U  ⊢ |(len i y)⁻¹ * ⟪(Ln (nv i)) y, (Ln (nv i)) v⟫| ≤ |‖(Ln (nv i)) v‖|
      rw [abs_mul, abs_inv, len, abs_norm, abs_norm]
      --> ⊢ ‖(Ln (nv i)) y‖⁻¹ * |⟪(Ln (nv i)) y, (Ln (nv i)) v⟫| ≤ ‖(Ln (nv i)) v‖
      exact inv_mul_le_of_le_mul₀ (norm_nonneg _) (norm_nonneg _) (abs_real_inner_le_norm _ _)
  have d1 : ∀ {y v : Y} {t : ℝ}, Good (y + t • v) → HasDerivAt (fun t : ℝ => len i (y + t • v)) ((Fn.norm i).d (y + t • v) v) t := fun {y v t} p => by
    --> y v : Y;  t : ℝ;  p : Good (y + t • v)
    --> ⊢ HasDerivAt (fun t => len i (y + t • v)) (((Fn.norm i).d (y + t • v)) v) t
    have p0 : 0 < ‖Ln (nv i) (y + t • v)‖ := p i
    have := (Ln_deriv (nv i) y v t).norm_sq.sqrt (by positivity)
    --> this : HasDerivAt (fun y_1 => √(‖(Ln (nv i)) (y + y_1 • v)‖ ^ 2)) (2 * ⟪(Ln (nv i)) (y + t • v), (Ln (nv i)) v⟫ / (2 * √(‖(Ln (nv i)) (y + t • v)‖ ^ 2))) t
    simp only [Real.sqrt_sq (norm_nonneg _)] at this
    --> this : HasDerivAt (fun y_1 => ‖(Ln (nv i)) (y + y_1 • v)‖) (… / (2 * ‖(Ln (nv i)) (y + t • v)‖)) t
    exact this.congr_deriv (by rw [norm_d, len]; /-> ⊢ 2 * ⟪(Ln (nv i)) (y + t • v), (Ln (nv i)) v⟫ / (2 * ‖(Ln (nv i)) (y + t • v)‖) = ‖(Ln (nv i)) (y + t • v)‖⁻¹ * ⟪(Ln (nv i)) (y + t • v), (Ln (nv i)) v⟫ -/ field_simp)
  refine ⟨.linear _, td, fun v => (tame_inv i).mul ((Tame.const (k := 0) _).add (.smul _ ((td v).mul (td v)))), fun p => d1 p.2, fun {y v t} p => ?_⟩
  --> y v : Y;  t : ℝ;  p : y + t • v ∈ U ∧ Good (y + t • v)
  --> ⊢ HasDerivAt (fun t => ((Fn.norm i).d (y + t • v)) v) ((Fn.norm i).dd (y + t • v) v) t
  have := p.2 i
  --> this : 0 < len i (y + t • v)
  exact (((d1 p.2).fun_inv this.ne').fun_mul (ip_deriv (nv i) y v t (Ln (nv i) v))).congr_deriv (by simp only [norm_d]; simp only [Fn.norm]; field_simp; /-> ⊢ -⟪(Ln (nv i)) (y + t • v), (Ln (nv i)) v⟫ ^ 2 + len i (y + t • v) ^ 2 * ⟪(Ln (nv i)) v, (Ln (nv i)) v⟫ = len i (y + t • v) ^ 2 * ⟪(Ln (nv i)) v, (Ln (nv i)) v⟫ + -⟪(Ln (nv i)) (y + t • v), (Ln (nv i)) v⟫ ^ 2 -/ ring)

lemma Ok.dot (n k) : Ok U 0 0 (dot n k) := by
  have t : ∀ n a, Tame U 0 0 fun y => ⟪Ln n y, a⟫ := fun n a => Tame.of_le ((Tame.linear (Ln n)).mul (.const (k := 0) ‖a‖))
    (Continuous.measurable (by fun_prop)) fun y _ => (abs_real_inner_le_norm _ _).trans (le_abs_self _)
  refine ⟨Tame.of_le ((Tame.linear (Ln n)).mul (.linear (Ln k))) ((Ln n).continuous.inner (Ln k).continuous).measurable
    fun y _ => (abs_real_inner_le_norm _ _).trans (le_abs_self _), fun v => (t _ _).add (t _ _), fun v => .const (2 * ⟪Ln n v, Ln k v⟫), fun {y v t} _ => ?_, fun {y v t} _ => ?_⟩
  --> y v : Y;  t : ℝ;  x✝ : y + t • v ∈ U ∧ Good (y + t • v)
  --> ⊢ HasDerivAt (fun t => (Fn.dot n k).f (y + t • v)) (((Fn.dot n k).d (y + t • v)) v) t
  · exact ((Ln_deriv n y v t).inner ℝ (Ln_deriv k y v t)).congr_deriv (by rw [dot_d, real_inner_comm (Ln n v)])
  --> y v : Y;  t : ℝ;  x✝ : y + t • v ∈ U ∧ Good (y + t • v)
  --> ⊢ HasDerivAt (fun t => ((Fn.dot n k).d (y + t • v)) v) ((Fn.dot n k).dd (y + t • v) v) t
  · exact ((ip_deriv n y v t (Ln k v)).add (ip_deriv k y v t (Ln n v))).congr_deriv (by rw [real_inner_comm (Ln n v), ← two_mul]; /-> ⊢ 2 * ⟪(Ln n) v, (Ln k) v⟫ = (Fn.dot n k).dd (y + t • v) v -/ rfl)

lemma _root_.FF.Poly.jet_ind (P : Poly) (d) {X : Y → ℕ → ℝ} {p : (Y → ℝ) → Prop} (hc : ∀ c, p fun _ => c) (ha : ∀ {f g}, p f → p g → p fun y => f y + g y)
    (hm : ∀ {f g}, p f → p g → p fun y => f y * g y) (hX : ∀ i, p fun y => X y i) : p fun y => P.jet d (X y) := by
  have hs : ∀ n {f : ℕ → Y → ℝ}, (∀ i, p (f i)) → p fun y => ∑ i ∈ Finset.range n, f i y := fun n f h => by
    --> n : ℕ;  f : ℕ → Y → ℝ;  h : ∀ (i : ℕ), p (f i)  ⊢ p fun y => ∑ i ∈ Finset.range n, f i y
    induction n with
    --> ⊢ p fun y => ∑ i ∈ Finset.range 0, f i y
    | zero => exact hc 0
    --> ih : p fun y => ∑ i ∈ Finset.range n, f i y  ⊢ p fun y => ∑ i ∈ Finset.range (n + 1), f i y
    | succ n ih => simp only [Finset.sum_range_succ]; /-> ⊢ p fun y => ∑ i ∈ Finset.range n, f i y + f n y -/ exact ha ih (h n)
  have hp : ∀ n {f : ℕ → Y → ℝ}, (∀ i, p (f i)) → p fun y => ∏ i ∈ Finset.range n, f i y := fun n f h => by
    --> n : ℕ;  f : ℕ → Y → ℝ;  h : ∀ (i : ℕ), p (f i)  ⊢ p fun y => ∏ i ∈ Finset.range n, f i y
    induction n with
    --> ⊢ p fun y => ∏ i ∈ Finset.range 0, f i y
    | zero => exact hc 1
    --> ih : p fun y => ∏ i ∈ Finset.range n, f i y  ⊢ p fun y => ∏ i ∈ Finset.range (n + 1), f i y
    | succ n ih => simp only [Finset.prod_range_succ]; /-> ⊢ p fun y => (∏ i ∈ Finset.range n, f i y) * f n y -/ exact hm ih (h n)
  have hw : ∀ i n d, p fun y => pw (X y i) n d := fun i n d => hm (hc _) (by simpa using hp (n - d) fun _ => hX i)
  exact hs _ fun c => hs _ fun j => hs _ fun k => hm (hc _) (hm (hm (hw ..) (hw ..)) (hp _ fun v => hw ..))

lemma Ok.comp (P : Poly) {C : ℕ → Fn} (h : ∀ i, Ok U 0 1 (C i)) : Ok U 0 1 (comp P C) := by
  have t : ∀ i j, Tame U 0 0 fun y => P.J (fun i => (C i).f y) i j := fun i j =>
    P.jet_ind _ (X := fun y i => (C i).f y) Tame.const Tame.add (fun a b => a.mul b) fun i => (h i).t
  refine ⟨t 6 6, fun v => ?_, fun v => ?_, fun {y v t} p => ?_, fun {y v t} p => ?_⟩ <;> (try simp only [comp_d]) <;> try dsimp only [Fn.comp]
  --> v : Y  ⊢ Tame U 0 1 fun y => ∑ i ∈ Finset.range 6, P.J (fun i => (C i).f y) i 6 * ((C i).d y) v
  · exact .sum _ fun i _ => (t i 6).mul ((h i).td v)
  --> v : Y
  --> ⊢ Tame U 0 (1 + 1) fun y => ∑ i ∈ Finset.range 6, (∑ j ∈ Finset.range 6, P.J (fun i => (C i).f y) j i * (((C j).d y) v * ((C i).d y) v) + P.J (fun i => (C i).f y) i 6 * (C i).dd y v)
  · exact .sum _ fun i _ => .add (.sum _ fun j _ => (t j i).mul (k := 2) (((h j).td v).mul ((h i).td v))) ((t i 6).mul ((h i).tdd v))
  --> y v : Y;  t : ℝ;  p : y + t • v ∈ U ∧ Good (y + t • v)
  --> ⊢ HasDerivAt (fun t => P.J (fun i => (C i).f (y + t • v)) 6 6) (∑ i ∈ Finset.range 6, P.J (fun i => (C i).f (y + t • v)) i 6 * ((C i).d (y + t • v)) v) t
  · exact P.J_deriv 6 (X := fun t i => (C i).f (y + t • v)) fun i => (h i).d1 p
  --> y v : Y;  t : ℝ;  p : y + t • v ∈ U ∧ Good (y + t • v)
  --> ⊢ HasDerivAt (fun t => ∑ i ∈ Finset.range 6, P.J (fun i => (C i).f (y + t • v)) i 6 * ((C i).d (y + t • v)) v) (∑ i ∈ Finset.range 6, (∑ j ∈ Finset.range 6, P.J (fun i => (C i).f (y + t • v)) j i * (((C j).d (y + t • v)) v * ((C i).d (y + t • v)) v) + P.J (fun i => (C i).f (y + t • v)) i 6 * (C i).dd (y + t • v) v)) t
  · refine .fun_sum fun i _ => ((P.J_deriv i (X := fun t i => (C i).f (y + t • v)) fun i => (h i).d1 p).fun_mul ((h i).d2 p)).congr_deriv ?_
    --> i : ℕ;  x✝ : i ∈ Finset.range 6
    --> ⊢ (∑ j ∈ Finset.range 6, … * ((C j).d (y + t • v)) v) * ((C i).d (y + t • v)) v + … = ∑ j ∈ Finset.range 6, P.J (fun i => (C i).f (y + t • v)) j i * (((C j).d (y + t • v)) v * ((C i).d (y + t • v)) v) + P.J (fun i => (C i).f (y + t • v)) i 6 * (C i).dd (y + t • v) v
    simp only [Finset.sum_mul, mul_assoc]
end Fn

/-- Exchanging the two antiquarks. -/
def sw : Y →ₗ[ℝ] Y := ⟨⟨fun y => (y.1, y.2.2, y.2.1), fun _ _ => rfl⟩, fun _ _ => rfl⟩
lemma sw_apply (y : Y) : sw y = (y.1, y.2.2, y.2.1) := rfl
lemma sw_mp : MeasurePreserving sw := (MeasurePreserving.id (volume : Measure Space)).prod Measure.measurePreserving_swap
lemma Ln_sw (y : Y) : Ln (nv 0) (sw y) = Ln (nv 2) y ∧ Ln (nv 1) (sw y) = Ln (nv 3) y ∧ Ln (nv 2) (sw y) = Ln (nv 0) y ∧
    Ln (nv 3) (sw y) = Ln (nv 1) y ∧ Ln (nv 4) (sw y) = Ln (nv 4) y := by simp [Ln_apply, nv, sw_apply]
lemma len_sw (y : Y) : len 0 (sw y) = len 2 y ∧ len 1 (sw y) = len 3 y ∧ len 2 (sw y) = len 0 y ∧ len 3 (sw y) = len 1 y ∧ len 4 (sw y) = len 4 y := by
  simp only [len, Ln_sw, and_self]
lemma Good.sw {y : Y} (h : Good y) : Good (sw y) := fun i => by fin_cases i <;> simp [len_sw] <;> exact h _

def Side : Set Y := {y | len 0 y + len 1 y ≤ len 2 y + len 3 y}
lemma side_closed : IsClosed Side := isClosed_le (by fun_prop) (by fun_prop)
lemma side_meas : MeasurableSet Side := side_closed.measurableSet
lemma sw_side {y : Y} (h : y ∉ Side) : sw y ∈ Side := by simp only [Side, mem_ofPred_eq, len_sw] at *; /-> h : ¬len 0 y + len 1 y ≤ len 2 y + len 3 y  ⊢ len 2 y + len 3 y ≤ len 0 y + len 1 y -/ linarith

open Classical in
def two {α : Type} (A B : Y → α) (y : Y) : α := if y ∈ Side then A y else B (sw y)
def glue (F G : Fn) : Fn := ⟨two F.f G.f, two F.d fun y => (G.d y).comp sw, two F.dd fun y v => G.dd y (sw v)⟩
lemma glue_d (F G : Fn) (v : Y) : (fun y => (glue F G).d y v) = two (fun y => F.d y v) fun y => G.d y (sw v) := by
  ext y; simp only [glue, two]; /-> y : Y  ⊢ (if y ∈ Side then F.d y else G.d (sw y) ∘ₗ sw) v = if y ∈ Side then (F.d y) v else (G.d (sw y)) (sw v) -/ split_ifs <;> rfl
lemma glue_dd (F G : Fn) (v : Y) : (fun y => (glue F G).dd y v) = two (fun y => F.dd y v) fun y => G.dd y (sw v) := by
  ext y; simp only [glue, two]; /-> y : Y  ⊢ (if y ∈ Side then F.dd y else fun v => G.dd (sw y) (sw v)) v = if y ∈ Side then F.dd y v else G.dd (sw y) (sw v) -/ split_ifs <;> rfl

lemma Tame.two {δ k} {f g : Y → ℝ} (h : Tame Side δ k f) (h' : Tame Side δ k g) : Tame univ δ k (two f g) := by
  obtain ⟨m, n, H⟩ := h
  --> m : Measurable f;  n : ℕ;  H : ∀ y ∈ Side, |f y| ≤ (2 + ‖y‖) ^ n * (sing y ^ k * Real.exp (-δ * ‖y‖))
  obtain ⟨m', n', H'⟩ := h'
  --> m' : Measurable g;  n' : ℕ
  --> H' : ∀ y ∈ Side, |g y| ≤ (2 + ‖y‖) ^ n' * (sing y ^ k * Real.exp (-δ * ‖y‖))
  refine ⟨Measurable.ite side_meas m (m'.comp sw_mp.measurable), n + n', fun y _ => ?_⟩
  --> y : Y;  x✝ : y ∈ univ  ⊢ |FF.two f g y| ≤ (2 + ‖y‖) ^ (n + n') * (sing y ^ k * Real.exp (-δ * ‖y‖))
  have := one_le_sing y
  --> this : 1 ≤ sing y
  have h1 : 1 ≤ 2 + ‖y‖ := by linarith [norm_nonneg y]
  unfold FF.two; split_ifs with hy
  --> hy : y ∈ Side  ⊢ |f y| ≤ (2 + ‖y‖) ^ (n + n') * (sing y ^ k * Real.exp (-δ * ‖y‖))
  · exact (H y hy).trans (by gcongr; /-> ⊢ n ≤ n + n' -/ omega)
  --> hy : y ∉ Side  ⊢ |g (sw y)| ≤ (2 + ‖y‖) ^ (n + n') * (sing y ^ k * Real.exp (-δ * ‖y‖))
  · have e1 : ‖sw y‖ = ‖y‖ := by simp only [sw_apply, Prod.norm_def, max_comm]
    have e2 : sing (sw y) = sing y := by simp only [sing, Fin.sum_univ_five, len_sw]; /-> ⊢ 1 + (len 2 y)⁻¹ + (1 + (len 3 y)⁻¹) + (1 + (len 0 y)⁻¹) + (1 + (len 1 y)⁻¹) + (1 + (len 4 y)⁻¹) = 1 + (len 0 y)⁻¹ + (1 + (len 1 y)⁻¹) + (1 + (len 2 y)⁻¹) + (1 + (len 3 y)⁻¹) + (1 + (len 4 y)⁻¹) -/ ring
    exact (H' _ (sw_side hy)).trans (by rw [e1, e2]; gcongr; /-> ⊢ n' ≤ n + n' -/ omega)

open Classical in
lemma AC.glue {A B : Set ℝ} (hA : IsClosed A) (hB : IsClosed B) (hu : ∀ t ∉ A, t ∈ B) {f f' g g' : ℝ → ℝ} (hf : ∀ t ∈ A, HasDerivAt f (f' t) t)
    (hg : ∀ t ∈ B, HasDerivAt g (g' t) t) (e : ∀ t ∈ A ∩ B, f t = g t) :
    AC (fun t => if t ∈ A then f t else g t) fun t => if t ∈ A then f' t else g' t := by
  set h := fun t => if t ∈ A then f t else g t
  --> ⊢ AC h fun t => if t ∈ A then f' t else g' t
  have eB : ∀ t ∈ B, h t = g t := fun t ht => by by_cases a : t ∈ A <;> simp [h, a]; /-> t : ℝ;  ht : t ∈ B;  a : t ∈ A  ⊢ f t = g t -/ exact e t ⟨a, ht⟩
  have dA : ∀ t ∈ A, HasDerivWithinAt h (f' t) A t := fun t ht => (hf t ht).hasDerivWithinAt.congr_of_mem (fun _ a => if_pos a) ht
  have dB : ∀ t ∈ B, HasDerivWithinAt h (g' t) B t := fun t ht => (hg t ht).hasDerivWithinAt.congr_of_mem eB ht
  have u : A ∪ B = univ := eq_univ_of_forall fun t => or_iff_not_imp_left.2 (hu t)
  have out : ∀ {S : Set ℝ} {t c}, IsClosed S → t ∉ S → HasDerivWithinAt h c S t := fun hS ht => HasFDerivWithinAt.of_notMem_closure (by rwa [hS.closure_eq])
  refine ⟨?_, _, countable_setOfPred_isolated_right_within (s := A ∩ B), fun t ht => ?_⟩
  --> ⊢ Continuous h
  · rw [← continuousOn_univ, ← u]
    --> ⊢ ContinuousOn h (A ∪ B)
    exact ContinuousOn.union_of_isClosed (fun t a => (dA t a).continuousWithinAt) (fun t a => (dB t a).continuousWithinAt) hA hB
  --> t : ℝ;  ht : t ∉ {x | x ∈ A ∩ B ∧ 𝓝[A ∩ B ∩ Ioi x] x = ⊥}
  --> ⊢ HasDerivAt h ((fun t => if t ∈ A then f' t else g' t) t) t
  rw [← hasDerivWithinAt_univ, ← u]
  --> ⊢ HasDerivWithinAt h ((fun t => if t ∈ A then f' t else g' t) t) (A ∪ B) t
  by_cases a : t ∈ A <;> simp only [a, reduceIte]
  swap; /-> a : t ∉ A  ⊢ HasDerivWithinAt h (g' t) (A ∪ B) t -/ exact (out hA a).union (dB t (hu t a))
  --> a : t ∈ A  ⊢ HasDerivWithinAt h (f' t) (A ∪ B) t
  refine (dA t a).union ?_
  --> ⊢ HasDerivWithinAt h (f' t) B t
  by_cases b : t ∈ B
  swap; /-> b : t ∉ B -/ exact out hB b
  --> b : t ∈ B
  have : (𝓝[A ∩ B ∩ Ioi t] t).NeBot := ⟨fun z => ht ⟨⟨a, b⟩, z⟩⟩
  rw [tendsto_nhds_unique (l := 𝓝[A ∩ B ∩ Ioi t] t)
    ((hasDerivWithinAt_iff_tendsto_slope.1 (dA t a)).mono_left (nhdsWithin_mono _ fun x hx => ⟨hx.1.1, ne_of_gt hx.2⟩))
    ((hasDerivWithinAt_iff_tendsto_slope.1 (dB t b)).mono_left (nhdsWithin_mono _ fun x hx => ⟨hx.1.2, ne_of_gt hx.2⟩))]
  --> ⊢ HasDerivWithinAt h (g' t) B t
  exact dB t b

/-- The two functions have the same value and derivative where the two pairings tie. -/
def Match (F G : Fn) : Prop := ∀ y, Good y → y ∈ Side → sw y ∈ Side → F.f y = G.f (sw y) ∧ ∀ v, F.d y v = G.d (sw y) (sw v)

theorem Match.sob {δ : ℝ} {F G : Fn} (m : Match F G) (h : F.Ok Side δ 1) (g : G.Ok Side δ 1) : Sob2 δ (glue F G) := by
  have cA : ∀ y v : Y, IsClosed {t : ℝ | y + t • v ∈ Side} := fun y v => side_closed.preimage (by fun_prop)
  have cB : ∀ y v : Y, IsClosed {t : ℝ | sw (y + t • v) ∈ Side} := fun y v => cA (sw y) (sw v)
  refine ⟨⟨h.t.two g.t, fun v => ?_, fun v => ?_⟩, fun v => ?_, fun v => ?_⟩
  --> v : Y  ⊢ Tame univ δ 1 fun y => ((glue F G).d y) v
  · rw [glue_d]; /-> ⊢ Tame univ δ 1 (two (fun y => (F.d y) v) fun y => (G.d y) (sw v)) -/ exact (h.td v).two (g.td _)
  --> v : Y  ⊢ ACL v (glue F G).f fun y => ((glue F G).d y) v
  · rw [glue_d]
    --> ⊢ ACL v (glue F G).f (two (fun y => (F.d y) v) fun y => (G.d y) (sw v))
    filter_upwards [ae_good v] with y hy
    --> y : Y;  hy : ∀ (t : ℝ), Good (y + t • v)
    --> ⊢ AC (fun t => (glue F G).f (y + t • v)) fun t => two (fun y => (F.d y) v) (fun y => (G.d y) (sw v)) (y + t • v)
    exact AC.glue (cA y v) (cB y v) (fun _ => sw_side) (fun t ht => h.d1 ⟨ht, hy t⟩) (fun t ht => g.d1 (y := sw y) (v := sw v) ⟨ht, (hy t).sw⟩)
      fun t ht => (m _ (hy t) ht.1 ht.2).1
  --> v : Y  ⊢ Tame univ δ 2 fun y => (glue F G).dd y v
  · rw [glue_dd]; /-> ⊢ Tame univ δ 2 (two (fun y => F.dd y v) fun y => G.dd y (sw v)) -/ exact (h.tdd v).two (g.tdd _)
  --> v : Y  ⊢ ACL v (fun y => ((glue F G).d y) v) fun y => (glue F G).dd y v
  · rw [glue_d, glue_dd]
    --> ⊢ ACL v (two (fun y => (F.d y) v) fun y => (G.d y) (sw v)) (two (fun y => F.dd y v) fun y => G.dd y (sw v))
    filter_upwards [ae_good v] with y hy
    --> y : Y;  hy : ∀ (t : ℝ), Good (y + t • v)
    --> ⊢ AC (fun t => two (fun y => (F.d y) v) (fun y => (G.d y) (sw v)) (y + t • v)) fun t => two (fun y => F.dd y v) (fun y => G.dd y (sw v)) (y + t • v)
    exact AC.glue (cA y v) (cB y v) (fun _ => sw_side) (fun t ht => h.d2 ⟨ht, hy t⟩) (fun t ht => g.d2 (y := sw y) (v := sw v) ⟨ht, (hy t).sw⟩)
      fun t ht => (m _ (hy t) ht.1 ht.2).2 v

def swm (μ : Fin 4 → ℝ) : Fin 4 → ℝ := ![μ 0, μ 1, μ 3, μ 2]
lemma trace_sw (μ : Fin 4 → ℝ) (F : Y → ℝ) : trace μ (fun v => F (sw v)) = trace (swm μ) F := by
  simp only [trace, Fin.sum_univ_four, swm, sw_apply, dir, eps, Matrix.cons_val]; ring
lemma pot_sw (E : ℝ) (y : Y) : pot E (sw y) = pot E y := by simp only [pot, len_sw, min_comm]

lemma glue_local (μ E) (F G : Fn) (y : Y) : localEnergy μ (pot E) (glue F G) y = two (localEnergy μ (pot E) F) (localEnergy (swm μ) (pot E) G) y := by
  by_cases h : y ∈ Side <;> simp only [localEnergy, glue, two, h, reduceIte, pot_sw, ← trace_sw, LinearMap.comp_apply]
lemma glue_resid (μ E) (F G : Fn) (y : Y) : resid μ (pot E) (glue F G) y = two (resid μ (pot E) F) (resid (swm μ) (pot E) G) y := by
  by_cases h : y ∈ Side <;> simp only [resid, glue, two, h, reduceIte, pot_sw, ← trace_sw]

end FF
end

/-! # The chart (m, q, R, x, y, w) -/
noncomputable section
namespace FF
open MeasureTheory Set RealInnerProductSpace Fn

def cm : Fn := lin (1/2) (Fn.norm 0) (1/2) (Fn.norm 1)
def cq : Fn := lin 1 (lin (1/2) (Fn.norm 2) (1/2) (Fn.norm 3)) (-1) cm
def cξ : Fn := div (Fn.norm 4) cm
def cR : Fn := mul cξ cξ
def cx : Fn := div (lin (1/2) (Fn.norm 0) (-1/2) (Fn.norm 1)) cm
def cy : Fn := div (lin (1/2) (Fn.norm 2) (-1/2) (Fn.norm 3)) cm
def cw : Fn := div (dot ![0, 1, 0] ![0, 0, 1]) cm
def chart : ℕ → Fn := vec cm cq cR cx cy cw
def coords (y : Y) : ℕ → ℝ := vec (cm.f y) (cq.f y) (cR.f y) (cx.f y) (cy.f y) (cw.f y)
lemma vec_all {α : Type} {p : α → Prop} {a b c d e f : α} (h : p a ∧ p b ∧ p c ∧ p d ∧ p e ∧ p f) (i : ℕ) : p (vec a b c d e f i) := by
  rcases i with _ | _ | _ | _ | _ | i <;> simp only [vec, h]
lemma vec_f (a b c d e f : Fn) (y : Y) : (fun i => (vec a b c d e f i).f y) = vec (a.f y) (b.f y) (c.f y) (d.f y) (e.f y) (f.f y) := by
  ext i; /-> i : ℕ  ⊢ (vec a b c d e f i).f y = vec (a.f y) (b.f y) (c.f y) (d.f y) (e.f y) (f.f y) i -/ rcases i with _ | _ | _ | _ | _ | i <;> rfl

lemma cm_f (y : Y) : cm.f y = (len 0 y + len 1 y) / 2 := by simp only [cm, lin, Fn.norm]; /-> ⊢ 1 / 2 * len 0 y + 1 / 2 * len 1 y = (len 0 y + len 1 y) / 2 -/ ring
lemma cq_f (y : Y) : cq.f y = (len 2 y + len 3 y) / 2 - cm.f y := by simp only [cq, lin, Fn.norm]; /-> ⊢ 1 * (1 / 2 * len 2 y + 1 / 2 * len 3 y) + -1 * cm.f y = (len 2 y + len 3 y) / 2 - cm.f y -/ ring
lemma cξ_f (y : Y) : cξ.f y = len 4 y / cm.f y := rfl
lemma cR_f (y : Y) : cR.f y = cξ.f y ^ 2 := (sq _).symm
lemma cx_f (y : Y) : cx.f y = (len 0 y - len 1 y) / 2 / cm.f y := by simp only [cx, Fn.div, lin, Fn.norm]; /-> ⊢ (1 / 2 * len 0 y + -1 / 2 * len 1 y) / cm.f y = (len 0 y - len 1 y) / 2 / cm.f y -/ ring
lemma cy_f (y : Y) : cy.f y = (len 2 y - len 3 y) / 2 / cm.f y := by simp only [cy, Fn.div, lin, Fn.norm]; /-> ⊢ (1 / 2 * len 2 y + -1 / 2 * len 3 y) / cm.f y = (len 2 y - len 3 y) / 2 / cm.f y -/ ring
lemma cw_f (y : Y) : cw.f y = ⟪y.2.1, y.2.2⟫ / cm.f y := by simp [cw, Fn.div, dot, Ln_apply]
lemma len_eq (y : Y) : len 0 y = ‖y.1 + y.2.1‖ ∧ len 1 y = ‖y.1 - y.2.1‖ ∧ len 2 y = ‖y.1 + y.2.2‖ ∧ len 3 y = ‖y.1 - y.2.2‖ ∧ len 4 y = ‖y.1‖ := by
  simp [len, Ln_apply, nv, sub_eq_add_neg]

lemma triangle (z u : Space) : 2 * ‖z‖ ≤ ‖z + u‖ + ‖z - u‖ ∧ 2 * ‖u‖ ≤ ‖z + u‖ + ‖z - u‖ ∧ |‖z + u‖ - ‖z - u‖| ≤ 2 * ‖z‖ := by
  have e : ∀ x : Space, 2 * ‖x‖ = ‖(2:ℝ) • x‖ := fun x => by simp [norm_smul]
  simp only [e]
  --> ⊢ ‖2 • z‖ ≤ ‖z + u‖ + ‖z - u‖ ∧ ‖2 • u‖ ≤ ‖z + u‖ + ‖z - u‖ ∧ |‖z + u‖ - ‖z - u‖| ≤ ‖2 • z‖
  refine ⟨?_, ?_, ?_⟩
  --> ⊢ ‖2 • z‖ ≤ ‖z + u‖ + ‖z - u‖
  · exact (congrArg _ (by module)).trans_le (norm_add_le (z + u) (z - u))
  --> ⊢ ‖2 • u‖ ≤ ‖z + u‖ + ‖z - u‖
  · exact (congrArg _ (by module)).trans_le (norm_sub_le (z + u) (z - u))
  --> ⊢ |‖z + u‖ - ‖z - u‖| ≤ ‖2 • z‖
  · rw [norm_sub_rev]; /-> ⊢ |‖z + u‖ - ‖u - z‖| ≤ ‖2 • z‖ -/ exact (abs_norm_sub_norm_le (z + u) (u - z)).trans_eq (congrArg _ (by module))

lemma cm_nonneg (y : Y) : 0 ≤ cm.f y := by linarith [cm_f y, len_nonneg 0 y, len_nonneg 1 y]
lemma Good.cm_pos {y : Y} (h : Good y) : 0 < cm.f y := by linarith [cm_f y, h 0, h 1]
lemma side_iff (y : Y) : y ∈ Side ↔ 0 ≤ cq.f y := by rw [cq_f, cm_f]; rw [Side, mem_ofPred_eq]; /-> ⊢ len 0 y + len 1 y ≤ len 2 y + len 3 y ↔ 0 ≤ (len 2 y + len 3 y) / 2 - (len 0 y + len 1 y) / 2 -/ constructor <;> intro <;> linarith

lemma chart_le (y : Y) : |cξ.f y| ≤ 1 ∧ |cx.f y| ≤ 1 ∧ |cy.f y| ≤ 1 := by
  obtain ⟨a, -, b⟩ := triangle y.1 y.2.1
  --> a : 2 * ‖y.1‖ ≤ ‖y.1 + y.2.1‖ + ‖y.1 - y.2.1‖;  b : |‖y.1 + y.2.1‖ - ‖y.1 - y.2.1‖| ≤ 2 * ‖y.1‖
  obtain ⟨-, -, c⟩ := triangle y.1 y.2.2
  --> c : |‖y.1 + y.2.2‖ - ‖y.1 - y.2.2‖| ≤ 2 * ‖y.1‖
  simp only [cξ_f, cx_f, cy_f, abs_div, abs_of_nonneg (cm_nonneg y), abs_two]
  --> ⊢ |len 4 y| / cm.f y ≤ 1 ∧ |len 0 y - len 1 y| / 2 / cm.f y ≤ 1 ∧ |len 2 y - len 3 y| / 2 / cm.f y ≤ 1
  refine ⟨?_, ?_, ?_⟩ <;> refine div_le_one_of_le₀ ?_ (cm_nonneg y) <;> simp only [cm_f, len_eq, abs_norm] <;> linarith

lemma norm_le_chart {y : Y} (h : y ∈ Side) : ‖y‖ ≤ cm.f y + cq.f y := by
  obtain ⟨a, b, -⟩ := triangle y.1 y.2.1
  --> a : 2 * ‖y.1‖ ≤ ‖y.1 + y.2.1‖ + ‖y.1 - y.2.1‖;  b : 2 * ‖y.2.1‖ ≤ ‖y.1 + y.2.1‖ + ‖y.1 - y.2.1‖
  obtain ⟨-, c, -⟩ := triangle y.1 y.2.2
  --> c : 2 * ‖y.2.2‖ ≤ ‖y.1 + y.2.2‖ + ‖y.1 - y.2.2‖
  rw [Side, mem_ofPred_eq] at h
  --> h : len 0 y + len 1 y ≤ len 2 y + len 3 y
  simp only [cq_f, len_eq, Prod.norm_def, max_le_iff] at h ⊢
  --> h : ‖y.1 + y.2.1‖ + ‖y.1 - y.2.1‖ ≤ ‖y.1 + y.2.2‖ + ‖y.1 - y.2.2‖
  --> ⊢ ‖y.1‖ ≤ cm.f y + ((‖y.1 + y.2.2‖ + ‖y.1 - y.2.2‖) / 2 - cm.f y) ∧ ‖y.2.1‖ ≤ cm.f y + ((‖y.1 + y.2.2‖ + ‖y.1 - y.2.2‖) / 2 - cm.f y) ∧ ‖y.2.2‖ ≤ cm.f y + ((‖y.1 + y.2.2‖ + ‖y.1 - y.2.2‖) / 2 - cm.f y)
  refine ⟨?_, ?_, ?_⟩ <;> linarith

lemma cm_ok : cm.Ok Side 0 0 := .lin (.norm 0) (.norm 1)
lemma cq_ok : cq.Ok Side 0 0 := .lin (.lin (.norm 2) (.norm 3)) cm_ok

lemma chart_ok : ∀ i, (chart i).Ok Side 0 1 := by
  have ti : Tame Side 0 1 fun y => (cm.f y)⁻¹ := (((tame_inv 0).add (tame_inv 1)).smul 2).of_le cm_ok.t.1.inv fun y _ => by
    --> y : Y;  x✝ : y ∈ Side  ⊢ |(cm.f y)⁻¹| ≤ |2 * ((len 0 y)⁻¹ + (len 1 y)⁻¹)|
    refine abs_le_abs_of_nonneg (inv_nonneg.2 (cm_nonneg y)) ?_
    --> ⊢ (cm.f y)⁻¹ ≤ 2 * ((len 0 y)⁻¹ + (len 1 y)⁻¹)
    rw [cm_f, inv_div, div_eq_mul_inv]; gcongr
    --> ⊢ (len 0 y + len 1 y)⁻¹ ≤ (len 0 y)⁻¹ + (len 1 y)⁻¹
    have := len_nonneg 1 y
    --> this : 0 ≤ len 1 y
    rcases (len_nonneg 0 y).eq_or_lt with h | h
    --> h : 0 = len 0 y
    · simp [← h]
    --> h : 0 < len 0 y
    · exact le_add_of_le_of_nonneg (inv_anti₀ h (by linarith)) (by positivity)
  have key : ∀ {F : Fn}, F.Ok Side 0 0 → (∀ y, |(div F cm).f y| ≤ 1) → (div F cm).Ok Side 0 1 := fun h b =>
    h.div cm_ok ((Tame.const 1).of_le (h.t.1.div cm_ok.t.1) fun y _ => (b y).trans (le_abs_self _)) ti fun y p => p.2.cm_pos.ne'
  have hξ := key (.norm 4) fun y => (chart_le y).1
  --> hξ : Ok Side 0 1 ((Fn.norm 4).div cm)
  refine vec_all ⟨cm_ok.up, cq_ok.up, hξ.mul hξ, key (.lin (.norm 0) (.norm 1)) fun y => (chart_le y).2.1,
    key (.lin (.norm 2) (.norm 3)) fun y => (chart_le y).2.2, (Ok.dot _ _).div cm_ok ?_ ti fun y p => p.2.cm_pos.ne'⟩
  --> ⊢ Tame Side 0 0 fun y => (dot ![0, 1, 0] ![0, 0, 1]).f y / cm.f y
  refine (Tame.linear (Ln ![0, 0, 1])).of_le ((Ok.dot (U := Side) _ _).t.1.div cm_ok.t.1) fun y _ => ?_
  --> y : Y;  x✝ : y ∈ Side  ⊢ |(dot ![0, 1, 0] ![0, 0, 1]).f y / cm.f y| ≤ |‖(Ln ![0, 0, 1]) y‖|
  rw [abs_div, abs_of_nonneg (cm_nonneg y), abs_norm]
  --> ⊢ |(dot ![0, 1, 0] ![0, 0, 1]).f y| / cm.f y ≤ ‖(Ln ![0, 0, 1]) y‖
  refine div_le_of_le_mul₀ (cm_nonneg y) (norm_nonneg _) ((abs_real_inner_le_norm _ _).trans ?_)
  --> ⊢ ‖(Ln ![0, 1, 0]) y‖ * ‖(Ln ![0, 0, 1]) y‖ ≤ ‖(Ln ![0, 0, 1]) y‖ * cm.f y
  rw [mul_comm]; gcongr
  --> ⊢ ‖(Ln ![0, 1, 0]) y‖ ≤ cm.f y
  simp [Ln_apply, cm_f, len_eq]; /-> ⊢ ‖y.2.1‖ ≤ (‖y.1 + y.2.1‖ + ‖y.1 - y.2.1‖) / 2 -/ linarith [(triangle y.1 y.2.1).2.1]

@[fun_prop] lemma coords_meas : Measurable coords := by
  unfold coords; simp only [← vec_f]; /-> ⊢ Measurable fun y i => (vec cm cq cR cx cy cw i).f y -/ exact measurable_pi_lambda _ fun i => (chart_ok i).t.1

def rho (X : ℕ → ℝ) : ℝ := X 0 ^ 2 * (1 - X 3 ^ 2) * ((X 0 + X 1) ^ 2 - X 0 ^ 2 * X 4 ^ 2)

end FF
end

/-! # The kinetic energy in the chart -/
noncomputable section
namespace FF
open MeasureTheory Set RealInnerProductSpace Fn

def co0 (g0 g1 g2 g3 m t R x y w : ℝ) : ℝ := g0*((x - 1)*(x + 1)*(m*y - t)*(m*y + t)*m^(2:ℕ))
def co1 (g0 g1 g2 g3 m t R x y w : ℝ) : ℝ := g0*((-1)*(m^(2:ℕ)*x^(2:ℕ)*y^(2:ℕ) - m^(2:ℕ)*y^(2:ℕ) - m*t*R + m*t*x^(2:ℕ) + m*t*y^(2:ℕ) - m*x*y*w - t^(2:ℕ)*x^(2:ℕ) + t^(2:ℕ))*m^(2:ℕ)) + g1*((-1)*(t*R*x - t*x*y^(2:ℕ) - t*x + y*w)*m^(3:ℕ)) + g2*((-1)*(m^(2:ℕ)*R*y - m^(2:ℕ)*x^(2:ℕ)*y - t^(2:ℕ)*y + t*x*w)*m^(2:ℕ)) + g3*((m^(2:ℕ)*R*x*y - m^(2:ℕ)*x*y - t^(2:ℕ)*x*y + t*w)*m^(2:ℕ))
def co2 (g0 g1 g2 g3 m t R x y w : ℝ) : ℝ := g0*((-2)*(R - 1)*m*(m*y - t)*(m*y + t)*x^(2:ℕ)) + g1*((2)*x*(R - 1)*m*(m*y - t)*(m*y + t))
def co3 (g0 g1 g2 g3 m t R x y w : ℝ) : ℝ := g0*((-1)*x*(x - 1)*(x + 1)*m*(m*y - t)*(m*y + t)) + g1*((x - 1)*(x + 1)*m*(m*y - t)*(m*y + t))
def co4 (g0 g1 g2 g3 m t R x y w : ℝ) : ℝ := g0*((-1)*m*(m^(2:ℕ)*R*y + m^(2:ℕ)*x^(2:ℕ)*y^(3:ℕ) - m^(2:ℕ)*x^(2:ℕ)*y - m^(2:ℕ)*y^(3:ℕ) - t^(2:ℕ)*x^(2:ℕ)*y + t*x*w)) + g1*(m*(m^(2:ℕ)*R*x*y - m^(2:ℕ)*x*y - t^(2:ℕ)*x*y + t*w)) + g2*((t*R - t*x^(2:ℕ) - t*y^(2:ℕ) + x*y*w)*m^(2:ℕ)) + g3*((-1)*(t*R*x - t*x*y^(2:ℕ) - t*x + y*w)*m^(2:ℕ))
def co5 (g0 g1 g2 g3 m t R x y w : ℝ) : ℝ := g0*(x*(t*y - x*w)*m*(m*y - t)*(m*y + t)) + g1*((-1)*(t*y - x*w)*m*(m*y - t)*(m*y + t)) + g2*((-1)*x*(R - x^(2:ℕ))*(m*y - t)*(m*y + t)*m^(2:ℕ)) + g3*((R - 1)*(m*y - t)*(m*y + t)*m^(2:ℕ))
def co6 (g0 g1 g2 g3 m t R x y w : ℝ) : ℝ := g0*((2)*(m^(2:ℕ)*x^(2:ℕ)*y^(2:ℕ) - m^(2:ℕ)*y^(2:ℕ) - m*t*R + m*t*x^(2:ℕ) + m*t*y^(2:ℕ) - m*x*y*w - t^(2:ℕ)*x^(2:ℕ) + t^(2:ℕ))*m^(2:ℕ)) + g1*((2)*(t*R*x - t*x*y^(2:ℕ) - t*x + y*w)*m^(3:ℕ)) + g2*((2)*(m^(2:ℕ)*R*y - m^(2:ℕ)*x^(2:ℕ)*y - t^(2:ℕ)*y + t*x*w)*m^(2:ℕ)) + g3*((-2)*(m^(2:ℕ)*R*x*y - m^(2:ℕ)*x*y - t^(2:ℕ)*x*y + t*w)*m^(2:ℕ))
def co7 (g0 g1 g2 g3 m t R x y w : ℝ) : ℝ := g0*((2)*m*(m^(2:ℕ)*R*x^(2:ℕ)*y^(2:ℕ) - m^(2:ℕ)*x^(2:ℕ)*y^(2:ℕ) - m*t*R^(2:ℕ) + m*t*R*y^(2:ℕ) + m*t*R + m*t*x^(2:ℕ)*y^(2:ℕ) - m*t*y^(2:ℕ) - m*R*x*y*w - t^(2:ℕ)*R*x^(2:ℕ) + t^(2:ℕ)*x^(2:ℕ))) + g1*((-2)*m*(m^(2:ℕ)*R*x*y^(2:ℕ) - m^(2:ℕ)*x*y^(2:ℕ) - m*t*R^(2:ℕ)*x + m*t*R*x*y^(2:ℕ) + m*t*R*x - m*R*y*w - t^(2:ℕ)*R*x + t^(2:ℕ)*x)) + g2*((2)*m*(m^(2:ℕ)*R^(2:ℕ)*y - m^(2:ℕ)*R*y - t^(2:ℕ)*R*y - t^(2:ℕ)*x^(2:ℕ)*y + t^(2:ℕ)*y + t*R*x*w)) + g3*((-2)*R*m*(m^(2:ℕ)*R*x*y - m^(2:ℕ)*x*y - t^(2:ℕ)*x*y + t*w))
def co8 (g0 g1 g2 g3 m t R x y w : ℝ) : ℝ := g0*(m*(m^(2:ℕ)*x^(3:ℕ)*y^(2:ℕ) - m^(2:ℕ)*x*y^(2:ℕ) - 2*m*t*R*x + m*t*x^(3:ℕ) + 2*m*t*x*y^(2:ℕ) + m*t*x - m*x^(2:ℕ)*y*w - m*y*w - t^(2:ℕ)*x^(3:ℕ) + t^(2:ℕ)*x)) + g1*((-1)*m*(m^(2:ℕ)*x^(2:ℕ)*y^(2:ℕ) - m^(2:ℕ)*y^(2:ℕ) - m*t*R*x^(2:ℕ) - m*t*R + m*t*x^(2:ℕ)*y^(2:ℕ) + 2*m*t*x^(2:ℕ) + m*t*y^(2:ℕ) - 2*m*x*y*w - t^(2:ℕ)*x^(2:ℕ) + t^(2:ℕ))) + g2*(m*(2*m^(2:ℕ)*R*x*y - m^(2:ℕ)*x^(3:ℕ)*y - m^(2:ℕ)*x*y - 2*t^(2:ℕ)*x*y + t*x^(2:ℕ)*w + t*w)) + g3*((-1)*m*(m^(2:ℕ)*R*x^(2:ℕ)*y + m^(2:ℕ)*R*y - 2*m^(2:ℕ)*x^(2:ℕ)*y - t^(2:ℕ)*x^(2:ℕ)*y - t^(2:ℕ)*y + 2*t*x*w))
def co9 (g0 g1 g2 g3 m t R x y w : ℝ) : ℝ := g0*(m*(m^(2:ℕ)*R*y + m^(2:ℕ)*x^(2:ℕ)*y^(3:ℕ) - m^(2:ℕ)*x^(2:ℕ)*y - m^(2:ℕ)*y^(3:ℕ) - m*t*R*y + m*t*x^(2:ℕ)*y + m*t*y^(3:ℕ) - m*x*y^(2:ℕ)*w - t^(2:ℕ)*x^(2:ℕ)*y + t*x*w)) + g1*((-1)*m*(m^(2:ℕ)*R*x*y - m^(2:ℕ)*x*y - m*t*R*x*y + m*t*x*y^(3:ℕ) + m*t*x*y - m*y^(2:ℕ)*w - t^(2:ℕ)*x*y + t*w)) + g2*(m*(m^(2:ℕ)*R*y^(2:ℕ) - m^(2:ℕ)*y^(2:ℕ) - m*t*R + m*t*x^(2:ℕ) + m*t*y^(2:ℕ) - m*x*y*w - t^(2:ℕ)*x^(2:ℕ) - t^(2:ℕ)*y^(2:ℕ) + t^(2:ℕ) + t*x*y*w)) + g3*((-1)*m*(m^(2:ℕ)*R*x*y^(2:ℕ) - m^(2:ℕ)*x*y^(2:ℕ) - m*t*R*x + m*t*x*y^(2:ℕ) + m*t*x - m*y*w - t^(2:ℕ)*x*y^(2:ℕ) + t*y*w))
def co10 (g0 g1 g2 g3 m t R x y w : ℝ) : ℝ := g0*(m*(m^(3:ℕ)*x^(3:ℕ)*y - m^(3:ℕ)*x*y - m^(2:ℕ)*t*x*y^(3:ℕ) + m^(2:ℕ)*x^(2:ℕ)*y^(2:ℕ)*w - m*t*R*w + m*t*y^(2:ℕ)*w + m*t*w - m*x*y*w^(2:ℕ) + t^(3:ℕ)*x*y - t^(2:ℕ)*x^(2:ℕ)*w)) + g1*((-1)*m*(m^(3:ℕ)*R*x^(2:ℕ)*y - m^(3:ℕ)*R*y - m^(3:ℕ)*x^(2:ℕ)*y^(3:ℕ) + m^(3:ℕ)*y^(3:ℕ) - m^(2:ℕ)*t*y^(3:ℕ) + m^(2:ℕ)*x*y^(2:ℕ)*w - m*t*R*x*w + m*t*x*y^(2:ℕ)*w + m*t*x*w - m*y*w^(2:ℕ) + t^(3:ℕ)*y - t^(2:ℕ)*x*w)) + g2*(m*(m^(3:ℕ)*R*x*y^(2:ℕ) - m^(3:ℕ)*x^(3:ℕ)*y^(2:ℕ) - m^(2:ℕ)*t*x^(3:ℕ) + m^(2:ℕ)*t*x + m^(2:ℕ)*R*y*w - m^(2:ℕ)*y*w - m*t^(2:ℕ)*R*x + m*t^(2:ℕ)*x^(3:ℕ) - t^(2:ℕ)*y*w + t*x*w^(2:ℕ))) + g3*((-1)*m*(m^(3:ℕ)*R*y^(2:ℕ) - m^(3:ℕ)*y^(2:ℕ) - m^(2:ℕ)*t*R*x^(2:ℕ) + m^(2:ℕ)*t*R + m^(2:ℕ)*R*x*y*w - m^(2:ℕ)*x*y*w - m*t^(2:ℕ)*R + m*t^(2:ℕ) + t^(3:ℕ)*x^(2:ℕ) - t^(3:ℕ) - t^(2:ℕ)*x*y*w + t*w^(2:ℕ)))
def co11 (g0 g1 g2 g3 m t R x y w : ℝ) : ℝ := g0*((4)*(x^(2:ℕ) + 1)*R*(R - 1)*(m*y - t)*(m*y + t)) + g1*((-8)*x*R*(R - 1)*(m*y - t)*(m*y + t))
def co12 (g0 g1 g2 g3 m t R x y w : ℝ) : ℝ := g0*((2)*x*(x^(2:ℕ) + 1)*(R - 1)*(m*y - t)*(m*y + t)) + g1*((-4)*(R - 1)*(m*y - t)*(m*y + t)*x^(2:ℕ))
def co13 (g0 g1 g2 g3 m t R x y w : ℝ) : ℝ := g0*((2)*(m^(2:ℕ)*R^(2:ℕ)*y + m^(2:ℕ)*R*x^(2:ℕ)*y^(3:ℕ) - m^(2:ℕ)*R*y - m^(2:ℕ)*x^(2:ℕ)*y^(3:ℕ) - t^(2:ℕ)*R*x^(2:ℕ)*y - t^(2:ℕ)*R*y + t^(2:ℕ)*y + t*R*x*w)) + g1*((-2)*(m^(2:ℕ)*R^(2:ℕ)*x*y + m^(2:ℕ)*R*x*y^(3:ℕ) - m^(2:ℕ)*R*x*y - m^(2:ℕ)*x*y^(3:ℕ) - 2*t^(2:ℕ)*R*x*y + t^(2:ℕ)*x*y + t*R*w)) + g2*((-2)*(t*R^(2:ℕ) - t*R*y^(2:ℕ) - t*R - t*x^(2:ℕ)*y^(2:ℕ) + t*y^(2:ℕ) + R*x*y*w)*m) + g3*((2)*R*(t*R*x - t*x*y^(2:ℕ) - t*x + y*w)*m)
def co14 (g0 g1 g2 g3 m t R x y w : ℝ) : ℝ := g0*((-2)*(t*R*x*y - R*x^(2:ℕ)*w - R*w + x^(2:ℕ)*w)*(m*y - t)*(m*y + t)) + g1*((2)*(t*R*y + t*x^(2:ℕ)*y - t*y - 2*R*x*w + x*w)*(m*y - t)*(m*y + t)) + g2*((2)*x*(R - 1)*(R - x^(2:ℕ) + 1)*m*(m*y - t)*(m*y + t)) + g3*((-2)*R*(R - 1)*m*(m*y - t)*(m*y + t))
def co15 (g0 g1 g2 g3 m t R x y w : ℝ) : ℝ := g0*((x - 1)*(x + 1)*(x^(2:ℕ) + 1)*(m*y - t)*(m*y + t)) + g1*((-2)*x*(x - 1)*(x + 1)*(m*y - t)*(m*y + t))
def co16 (g0 g1 g2 g3 m t R x y w : ℝ) : ℝ := g0*((2*m^(2:ℕ)*R*x*y + m^(2:ℕ)*x^(3:ℕ)*y^(3:ℕ) - m^(2:ℕ)*x^(3:ℕ)*y - m^(2:ℕ)*x*y^(3:ℕ) - m^(2:ℕ)*x*y - t^(2:ℕ)*x^(3:ℕ)*y - t^(2:ℕ)*x*y + t*x^(2:ℕ)*w + t*w)) + g1*((-1)*(m^(2:ℕ)*R*x^(2:ℕ)*y + m^(2:ℕ)*R*y + m^(2:ℕ)*x^(2:ℕ)*y^(3:ℕ) - 2*m^(2:ℕ)*x^(2:ℕ)*y - m^(2:ℕ)*y^(3:ℕ) - 2*t^(2:ℕ)*x^(2:ℕ)*y + 2*t*x*w)) + g2*((-1)*(2*t*R*x - t*x^(3:ℕ) - 2*t*x*y^(2:ℕ) - t*x + x^(2:ℕ)*y*w + y*w)*m) + g3*((t*R*x^(2:ℕ) + t*R - t*x^(2:ℕ)*y^(2:ℕ) - 2*t*x^(2:ℕ) - t*y^(2:ℕ) + 2*x*y*w)*m)
def co17 (g0 g1 g2 g3 m t R x y w : ℝ) : ℝ := g0*((-1)*(x^(2:ℕ) + 1)*(t*y - x*w)*(m*y - t)*(m*y + t)) + g1*((2)*x*(t*y - x*w)*(m*y - t)*(m*y + t)) + g2*((R*x^(2:ℕ) + R - x^(4:ℕ) - 1)*m*(m*y - t)*(m*y + t)) + g3*((-1)*x*(2*R - x^(2:ℕ) - 1)*m*(m*y - t)*(m*y + t))
def co18 (g0 g1 g2 g3 m t R x y w : ℝ) : ℝ := g0*((2*m^(2:ℕ)*R*y^(2:ℕ) + m^(2:ℕ)*x^(2:ℕ)*y^(4:ℕ) - m^(2:ℕ)*x^(2:ℕ)*y^(2:ℕ) - m^(2:ℕ)*y^(4:ℕ) - m^(2:ℕ)*y^(2:ℕ) - t^(2:ℕ)*x^(2:ℕ)*y^(2:ℕ) - t^(2:ℕ)*x^(2:ℕ) - t^(2:ℕ)*y^(2:ℕ) + t^(2:ℕ) + 2*t*x*y*w)) + g1*((-2)*y*(m^(2:ℕ)*R*x*y - m^(2:ℕ)*x*y - t^(2:ℕ)*x*y + t*w)) + g2*((-2)*y*(t*R - t*x^(2:ℕ) - t*y^(2:ℕ) + x*y*w)*m) + g3*((2)*y*(t*R*x - t*x*y^(2:ℕ) - t*x + y*w)*m)
def co19 (g0 g1 g2 g3 m t R x y w : ℝ) : ℝ := g0*((-1)*(m^(2:ℕ)*t*x^(3:ℕ) + m^(2:ℕ)*t*x*y^(4:ℕ) - m^(2:ℕ)*t*x - m^(2:ℕ)*R*y*w - m^(2:ℕ)*x^(2:ℕ)*y^(3:ℕ)*w + m^(2:ℕ)*y*w - t^(3:ℕ)*x*y^(2:ℕ) + t^(2:ℕ)*x^(2:ℕ)*y*w + t^(2:ℕ)*y*w - t*x*w^(2:ℕ))) + g1*((m^(2:ℕ)*t*R*x^(2:ℕ) - m^(2:ℕ)*t*R + m^(2:ℕ)*t*y^(4:ℕ) - m^(2:ℕ)*R*x*y*w - m^(2:ℕ)*x*y^(3:ℕ)*w + m^(2:ℕ)*x*y*w - t^(3:ℕ)*x^(2:ℕ) - t^(3:ℕ)*y^(2:ℕ) + t^(3:ℕ) + 2*t^(2:ℕ)*x*y*w - t*w^(2:ℕ))) + g2*(m*(m^(2:ℕ)*R*x*y^(3:ℕ) - m^(2:ℕ)*x^(3:ℕ)*y^(3:ℕ) + m^(2:ℕ)*x^(3:ℕ)*y - m^(2:ℕ)*x*y - t^(2:ℕ)*R*x*y + t^(2:ℕ)*x^(3:ℕ)*y - t*R*w + t*y^(2:ℕ)*w + t*w - x*y*w^(2:ℕ))) + g3*((-1)*m*(m^(2:ℕ)*R*x^(2:ℕ)*y + m^(2:ℕ)*R*y^(3:ℕ) - m^(2:ℕ)*R*y - m^(2:ℕ)*x^(2:ℕ)*y^(3:ℕ) - t^(2:ℕ)*R*y + t^(2:ℕ)*y - t*R*x*w + t*x*y^(2:ℕ)*w + t*x*w - y*w^(2:ℕ)))
def co20 (g0 g1 g2 g3 m t R x y w : ℝ) : ℝ := g0*((-1)*(m*y - t)*(m*y + t)*(2*m^(2:ℕ)*R*x^(2:ℕ) - 2*m^(2:ℕ)*R - m^(2:ℕ)*x^(4:ℕ) - m^(2:ℕ)*x^(2:ℕ)*y^(2:ℕ) + m^(2:ℕ)*y^(2:ℕ) + m^(2:ℕ) - t^(2:ℕ)*x^(2:ℕ) + t^(2:ℕ) + 2*t*x*y*w - x^(2:ℕ)*w^(2:ℕ) - w^(2:ℕ))) + g1*((2)*w*(t*y - x*w)*(m*y - t)*(m*y + t)) + g2*((2)*w*x*(R - x^(2:ℕ))*m*(m*y - t)*(m*y + t)) + g3*((-2)*w*(R - x^(2:ℕ))*m*(m*y - t)*(m*y + t))
def co21 (g0 g1 g2 g3 m t R x y w : ℝ) : ℝ := g0*((-4)*m*(m*y - t)*(m*y + t)) + g1*((4)*x*m*(m*y - t)*(m*y + t))
def co22 (g0 g1 g2 g3 m t R x y w : ℝ) : ℝ := g0*((4)*m*(m^(2:ℕ)*y^(2:ℕ) - m*t*x^(2:ℕ) + m*t - t^(2:ℕ))) + g1*((-4)*x*m*(m*y - t)*(m*y + t)) + g2*((4)*y*(x - 1)*(x + 1)*m^(3:ℕ))
def co23 (g0 g1 g2 g3 m t R x y w : ℝ) : ℝ := g0*((2)*(3*R*x^(2:ℕ) + 5*R - x^(2:ℕ) - 3)*(m*y - t)*(m*y + t)) + g1*((-8)*x*(2*R - 1)*(m*y - t)*(m*y + t))
def co24 (g0 g1 g2 g3 m t R x y w : ℝ) : ℝ := g0*((2)*x*(x^(2:ℕ) + 3)*(m*y - t)*(m*y + t)) + g1*((-2)*(3*x^(2:ℕ) + 1)*(m*y - t)*(m*y + t))
def co25 (g0 g1 g2 g3 m t R x y w : ℝ) : ℝ := g0*((2)*(m^(2:ℕ)*R*y + m^(2:ℕ)*x^(2:ℕ)*y^(3:ℕ) + m^(2:ℕ)*x^(2:ℕ)*y + m^(2:ℕ)*y^(3:ℕ) - 2*m^(2:ℕ)*y - t^(2:ℕ)*x^(2:ℕ)*y - 2*t^(2:ℕ)*y + t*x*w)) + g1*((-2)*(m^(2:ℕ)*R*x*y + 2*m^(2:ℕ)*x*y^(3:ℕ) - m^(2:ℕ)*x*y - 3*t^(2:ℕ)*x*y + t*w)) + g2*((-2)*(t*R + t*x^(2:ℕ) - t*y^(2:ℕ) - 2*t + x*y*w)*m) + g3*((2)*(t*R*x - t*x*y^(2:ℕ) - t*x + y*w)*m)
def co26 (g0 g1 g2 g3 m t R x y w : ℝ) : ℝ := g0*((-2)*(t*x*y - x^(2:ℕ)*w - 2*w)*(m*y - t)*(m*y + t)) + g1*((2)*(t*y - 3*x*w)*(m*y - t)*(m*y + t)) + g2*((2)*x*(R - x^(2:ℕ))*m*(m*y - t)*(m*y + t)) + g3*((-2)*(R - 3*x^(2:ℕ) + 2)*m*(m*y - t)*(m*y + t))
def gg (g0 g1 g2 g3 m t R x y w : ℝ) : ℕ → ℕ → ℝ := vec
  (vec  (co0 g0 g1 g2 g3 m t R x y w) (co1 g0 g1 g2 g3 m t R x y w) (co2 g0 g1 g2 g3 m t R x y w) (co3 g0 g1 g2 g3 m t R x y w) (co4 g0 g1 g2 g3 m t R x y w) (co5 g0 g1 g2 g3 m t R x y w))
  (vec 0  (co6 g0 g1 g2 g3 m t R x y w) (co7 g0 g1 g2 g3 m t R x y w) (co8 g0 g1 g2 g3 m t R x y w) (co9 g0 g1 g2 g3 m t R x y w) (co10 g0 g1 g2 g3 m t R x y w))
  (vec 0 0  (co11 g0 g1 g2 g3 m t R x y w) (co12 g0 g1 g2 g3 m t R x y w) (co13 g0 g1 g2 g3 m t R x y w) (co14 g0 g1 g2 g3 m t R x y w))
  (vec 0 0 0  (co15 g0 g1 g2 g3 m t R x y w) (co16 g0 g1 g2 g3 m t R x y w) (co17 g0 g1 g2 g3 m t R x y w))
  (vec 0 0 0 0  (co18 g0 g1 g2 g3 m t R x y w) (co19 g0 g1 g2 g3 m t R x y w))
  (vec 0 0 0 0 0  (co20 g0 g1 g2 g3 m t R x y w))
def bb (g0 g1 g2 g3 m t R x y w : ℝ) : ℕ → ℝ := vec (co21 g0 g1 g2 g3 m t R x y w) (co22 g0 g1 g2 g3 m t R x y w) (co23 g0 g1 g2 g3 m t R x y w) (co24 g0 g1 g2 g3 m t R x y w) (co25 g0 g1 g2 g3 m t R x y w) (co26 g0 g1 g2 g3 m t R x y w)
macro "unfold_metric" : tactic => `(tactic| simp only [gg, bb, vec, co0, co1, co2, co3, co4, co5, co6, co7, co8, co9, co10, co11, co12, co13, co14, co15, co16, co17, co18, co19, co20, co21, co22, co23, co24, co25, co26])
def withMetric {α : Type} (F : ℝ → ℝ → ℝ → ℝ → ℝ → ℝ → ℝ → ℝ → ℝ → ℝ → α) (μ : Fin 4 → ℝ) (X : ℕ → ℝ) : α :=
  F ((μ 0 + μ 1 + μ 2 + μ 3) / 4) ((μ 0 - μ 1 + μ 2 - μ 3) / 4) ((μ 0 - μ 1 - μ 2 + μ 3) / 4) ((μ 0 + μ 1 - μ 2 - μ 3) / 4)
    (X 0) (X 0 + X 1) (X 2) (X 3) (X 4) (X 5)
/-- `rho` times the kinetic energy is `-GG i j ∂_i ∂_j - BB i ∂_i`. -/
def GG (μ : Fin 4 → ℝ) (X : ℕ → ℝ) (i j : ℕ) : ℝ := withMetric gg μ X i j
def BB (μ : Fin 4 → ℝ) (X : ℕ → ℝ) (i : ℕ) : ℝ := withMetric bb μ X i

def Gam (μ : Fin 4 → ℝ) (y : Y) (F G : Fn) : ℝ := trace μ fun v => F.d y v * G.d y v
def Lap (μ : Fin 4 → ℝ) (y : Y) (F : Fn) : ℝ := trace μ fun v => F.dd y v
def met (μ : Fin 4 → ℝ) (n k : Fin 3 → ℝ) : ℝ :=
  (μ 0 + μ 1 + μ 2 + μ 3) / 4 * (n 0 * k 0 + n 1 * k 1 + n 2 * k 2) + (μ 0 - μ 1 + μ 2 - μ 3) / 4 * (n 0 * k 1 + n 1 * k 0)
  + (μ 0 - μ 1 - μ 2 + μ 3) / 4 * (n 0 * k 2 + n 2 * k 0) + (μ 0 + μ 1 - μ 2 - μ 3) / 4 * (n 1 * k 2 + n 2 * k 1)

section
variable {μ : Fin 4 → ℝ} {y : Y} {F G H : Fn} {a b : ℝ}
lemma trace_ip (a b : Space) (n k) : (trace μ fun v => ⟪a, Ln n v⟫ * ⟪b, Ln k v⟫) = met μ n k * ⟪a, b⟫ := by
  have e : ∀ (a : Space) n e k, ⟪a, Ln n (dir e k)⟫ = (n 0 * e 0 + n 1 * e 1 + n 2 * e 2) * a k := fun a n e k => by
    --> e : Fin 3 → ℝ;  k : Fin 3  ⊢ ⟪a, (Ln n) (dir e k)⟫ = (n 0 * e 0 + n 1 * e 1 + n 2 * e 2) * a.ofLp k
    simp [Ln_apply, dir, ax, inner_add_right, inner_smul_right, EuclideanSpace.inner_single_right]; /-> ⊢ n 0 * (e 0 * a.ofLp k) + n 1 * (e 1 * a.ofLp k) + n 2 * (e 2 * a.ofLp k) = … -/ ring
  simp only [trace, e]
  --> ⊢ ∑ x, μ x * ∑ x_1, (n 0 * eps x 0 + n 1 * eps x 1 + n 2 * eps x 2) * a.ofLp x_1 * ((k 0 * eps x 0 + k 1 * eps x 1 + k 2 * eps x 2) * b.ofLp x_1) = met μ n k * ⟪a, b⟫
  simp [PiLp.inner_apply, Fin.sum_univ_three, Fin.sum_univ_four, eps, met]; ring
lemma trace_sq (n k) : (trace μ fun v => ⟪Ln n v, Ln k v⟫) = 3 * met μ n k := by
  have : ∀ k, ⟪ax k, ax k⟫ = 1 := by simp [ax]
  simp only [trace, Ln_apply, dir, inner_add_left, inner_add_right, real_inner_smul_left, real_inner_smul_right, this,
    Fin.sum_univ_three, Fin.sum_univ_four, eps, Matrix.cons_val, met]; ring

lemma Gam_comm : Gam μ y F G = Gam μ y G F := by simp only [Gam, mul_comm]
lemma Gam_const : Gam μ y (const a) H = 0 := by simp [Gam, const_d, trace]
lemma Gam_lin : Gam μ y (lin a F b G) H = a * Gam μ y F H + b * Gam μ y G H := by simp only [Gam, lin_d, add_mul, mul_assoc, trace_add, trace_mul]
lemma Gam_mul : Gam μ y (mul F G) H = F.f y * Gam μ y G H + G.f y * Gam μ y F H := by simp only [Gam, mul_d, add_mul, mul_assoc, trace_add, trace_mul]
lemma Gam_div : Gam μ y (div F G) H = (G.f y)⁻¹ * (Gam μ y F H + -(div F G).f y * Gam μ y G H) := by
  simp only [Gam, div_d, add_mul, mul_assoc, trace_add, trace_mul]
lemma Gam_exp : Gam μ y (exp F) H = Real.exp (F.f y) * Gam μ y F H := by simp only [Gam, exp_d, mul_assoc, trace_mul]
lemma Gam_comp {P C} : Gam μ y (comp P C) H = ∑ i ∈ Finset.range 6, P.J (fun i => (C i).f y) i 6 * Gam μ y (C i) H := by
  simp only [Gam, comp_d, Finset.sum_mul, mul_assoc, trace_sum, trace_mul]
lemma Gam_const' : Gam μ y H (const a) = 0 := by rw [Gam_comm, Gam_const]
lemma Gam_lin' : Gam μ y H (lin a F b G) = a * Gam μ y H F + b * Gam μ y H G := by simp only [Gam_comm (F := H), Gam_lin]
lemma Gam_mul' : Gam μ y H (mul F G) = F.f y * Gam μ y H G + G.f y * Gam μ y H F := by simp only [Gam_comm (F := H), Gam_mul]
lemma Gam_div' : Gam μ y H (div F G) = (G.f y)⁻¹ * (Gam μ y H F + -(div F G).f y * Gam μ y H G) := by simp only [Gam_comm (F := H), Gam_div]
lemma Gam_comp' {P C} : Gam μ y H (comp P C) = ∑ i ∈ Finset.range 6, P.J (fun i => (C i).f y) i 6 * Gam μ y H (C i) := by simp only [Gam_comm (F := H), Gam_comp]
lemma Lap_const : Lap μ y (const a) = 0 := by simp [Lap, Fn.const, trace]
lemma Lap_lin : Lap μ y (lin a F b G) = a * Lap μ y F + b * Lap μ y G := by simp only [Lap, lin, trace_add, trace_mul]
lemma Lap_mul : Lap μ y (mul F G) = F.f y * Lap μ y G + 2 * Gam μ y F G + G.f y * Lap μ y F := by simp only [Lap, Gam, Fn.mul, trace_add, trace_mul]
lemma Lap_div : Lap μ y (div F G) = (G.f y)⁻¹ * (Lap μ y F + -2 * Gam μ y (div F G) G + -(div F G).f y * Lap μ y G) := by
  simp only [Lap, Gam, Fn.div, trace_add, trace_mul]
lemma Lap_exp : Lap μ y (exp F) = Real.exp (F.f y) * (Lap μ y F + Gam μ y F F) := by simp only [Lap, Gam, Fn.exp, trace_add, trace_mul]
lemma Lap_comp {P C} : Lap μ y (comp P C) = ∑ i ∈ Finset.range 6, (∑ j ∈ Finset.range 6, P.J (fun i => (C i).f y) j i * Gam μ y (C j) (C i)
    + P.J (fun i => (C i).f y) i 6 * Lap μ y (C i)) := by simp only [Lap, Gam, Fn.comp, trace_add, trace_mul, trace_sum]

lemma Gam_norm {i j} : Gam μ y (Fn.norm i) (Fn.norm j) = (len i y)⁻¹ * (len j y)⁻¹ * (met μ (nv i) (nv j) * ⟪Ln (nv i) y, Ln (nv j) y⟫) := by
  simp only [Gam, norm_d, ← trace_ip, ← trace_mul]; congr 1; ext v; /-> v : Y  ⊢ (len i y)⁻¹ * ⟪(Ln (nv i)) y, (Ln (nv i)) v⟫ * ((len j y)⁻¹ * ⟪(Ln (nv j)) y, (Ln (nv j)) v⟫) = (len i y)⁻¹ * (len j y)⁻¹ * (⟪(Ln (nv i)) y, (Ln (nv i)) v⟫ * ⟪(Ln (nv j)) y, (Ln (nv j)) v⟫) -/ ring
lemma Gam_norm_dot {i n k} : Gam μ y (Fn.norm i) (dot n k) = (len i y)⁻¹ * (met μ (nv i) k * ⟪Ln (nv i) y, Ln n y⟫ + met μ (nv i) n * ⟪Ln (nv i) y, Ln k y⟫) := by
  simp only [Gam, norm_d, dot_d, ← trace_ip, ← trace_mul, ← trace_add]; congr 1; ext v; /-> v : Y  ⊢ (len i y)⁻¹ * ⟪(Ln (nv i)) y, (Ln (nv i)) v⟫ * (⟪(Ln n) y, (Ln k) v⟫ + ⟪(Ln k) y, (Ln n) v⟫) = (len i y)⁻¹ * (⟪(Ln (nv i)) y, (Ln (nv i)) v⟫ * ⟪(Ln n) y, (Ln k) v⟫ + ⟪(Ln (nv i)) y, (Ln (nv i)) v⟫ * ⟪(Ln k) y, (Ln n) v⟫) -/ ring
lemma Gam_dot_norm {i n k} : Gam μ y (dot n k) (Fn.norm i) = Gam μ y (Fn.norm i) (dot n k) := Gam_comm
lemma Gam_dot {n k} : Gam μ y (dot n k) (dot n k) = met μ k k * ⟪Ln n y, Ln n y⟫ + 2 * (met μ k n * ⟪Ln n y, Ln k y⟫) + met μ n n * ⟪Ln k y, Ln k y⟫ := by
  simp only [Gam, dot_d, ← trace_ip, ← trace_mul, ← trace_add]; congr 1; ext v; /-> v : Y  ⊢ (⟪(Ln n) y, (Ln k) v⟫ + ⟪(Ln k) y, (Ln n) v⟫) * (⟪(Ln n) y, (Ln k) v⟫ + ⟪(Ln k) y, (Ln n) v⟫) = ⟪(Ln n) y, (Ln k) v⟫ * ⟪(Ln n) y, (Ln k) v⟫ + 2 * (⟪(Ln n) y, (Ln k) v⟫ * ⟪(Ln k) y, (Ln n) v⟫) + ⟪(Ln k) y, (Ln n) v⟫ * ⟪(Ln k) y, (Ln n) v⟫ -/ ring
lemma Lap_norm {i} : Lap μ y (Fn.norm i) = (len i y)⁻¹ * (3 * met μ (nv i) (nv i) + -1 * Gam μ y (Fn.norm i) (Fn.norm i)) := by
  simp only [Gam, norm_d]; /-> ⊢ Lap μ y (Fn.norm i) = (len i y)⁻¹ * (3 * met μ (nv i) (nv i) + -1 * trace μ fun v => (len i y)⁻¹ * ⟪(Ln (nv i)) y, (Ln (nv i)) v⟫ * ((len i y)⁻¹ * ⟪(Ln (nv i)) y, (Ln (nv i)) v⟫)) -/ simp only [Lap, Fn.norm, trace_add, trace_mul, trace_sq]
lemma Lap_dot {n k} : Lap μ y (dot n k) = 2 * (3 * met μ n k) := by simp only [Lap, dot, trace_mul, trace_sq]
end

set_option maxHeartbeats 4000000 in
theorem Good.geometry {y : Y} (h : Good y) (μ : Fin 4 → ℝ) : rho (coords y) = len 0 y * len 1 y * len 2 y * len 3 y ∧
    (∀ j < 6, ∀ i ≤ j, len 0 y * len 1 y * len 2 y * len 3 y * Gam μ y (chart i) (chart j) = GG μ (coords y) i j) ∧
    ∀ i < 6, len 0 y * len 1 y * len 2 y * len 3 y * Lap μ y (chart i) = BB μ (coords y) i := by
  have m0 := h.cm_pos
  --> m0 : 0 < cm.f y
  have ea : len 0 y = cm.f y * (1 + cx.f y) := by rw [cx_f]; field_simp; rw [cm_f]; /-> ⊢ len 0 y * 2 = (len 0 y + len 1 y) / 2 * 2 + (len 0 y - len 1 y) -/ ring
  have eb : len 1 y = cm.f y * (1 - cx.f y) := by rw [cx_f]; field_simp; rw [cm_f]; /-> ⊢ len 1 y * 2 = (len 0 y + len 1 y) / 2 * 2 - (len 0 y - len 1 y) -/ ring
  have ec : len 2 y = cm.f y + cq.f y + cm.f y * cy.f y := by rw [cy_f, cq_f]; field_simp; /-> ⊢ len 2 y * 2 = cm.f y * 2 + (len 2 y + len 3 y - cm.f y * 2) + (len 2 y - len 3 y) -/ ring
  have ed : len 3 y = cm.f y + cq.f y - cm.f y * cy.f y := by rw [cy_f, cq_f]; field_simp; /-> ⊢ len 3 y * 2 = cm.f y * 2 + (len 2 y + len 3 y - cm.f y * 2) - (len 2 y - len 3 y) -/ ring
  have er : len 4 y = cm.f y * cξ.f y := by rw [cξ_f]; /-> ⊢ len 4 y = cm.f y * (len 4 y / cm.f y) -/ field_simp
  have uv : ⟪y.2.1, y.2.2⟫ = cm.f y * cw.f y := by rw [cw_f]; /-> ⊢ ⟪y.2.1, y.2.2⟫ = cm.f y * (⟪y.2.1, y.2.2⟫ / cm.f y) -/ field_simp
  obtain ⟨l0, l1, l2, l3, l4⟩ := len_eq y
  --> l0 : len 0 y = ‖y.1 + y.2.1‖;  l1 : len 1 y = ‖y.1 - y.2.1‖;  l2 : len 2 y = ‖y.1 + y.2.2‖
  --> l3 : len 3 y = ‖y.1 - y.2.2‖;  l4 : len 4 y = ‖y.1‖
  have s0 := norm_add_sq_real y.1 y.2.1
  --> s0 : ‖y.1 + y.2.1‖ ^ 2 = ‖y.1‖ ^ 2 + 2 * ⟪y.1, y.2.1⟫ + ‖y.2.1‖ ^ 2
  have s1 := norm_sub_sq_real y.1 y.2.1
  --> s1 : ‖y.1 - y.2.1‖ ^ 2 = ‖y.1‖ ^ 2 - 2 * ⟪y.1, y.2.1⟫ + ‖y.2.1‖ ^ 2
  have s2 := norm_add_sq_real y.1 y.2.2
  --> s2 : ‖y.1 + y.2.2‖ ^ 2 = ‖y.1‖ ^ 2 + 2 * ⟪y.1, y.2.2⟫ + ‖y.2.2‖ ^ 2
  have s3 := norm_sub_sq_real y.1 y.2.2
  --> s3 : ‖y.1 - y.2.2‖ ^ 2 = ‖y.1‖ ^ 2 - 2 * ⟪y.1, y.2.2⟫ + ‖y.2.2‖ ^ 2
  simp only [← l0, ← l1, ← l2, ← l3, ← l4, ea, eb, ec, ed, er] at s0 s1 s2 s3
  --> s0 : (cm.f y * (1 + cx.f y)) ^ 2 = (cm.f y * cξ.f y) ^ 2 + 2 * ⟪y.1, y.2.1⟫ + ‖y.2.1‖ ^ 2
  --> s1 : (cm.f y * (1 - cx.f y)) ^ 2 = (cm.f y * cξ.f y) ^ 2 - 2 * ⟪y.1, y.2.1⟫ + ‖y.2.1‖ ^ 2
  --> s2 : (cm.f y + cq.f y + cm.f y * cy.f y) ^ 2 = (cm.f y * cξ.f y) ^ 2 + 2 * ⟪y.1, y.2.2⟫ + ‖y.2.2‖ ^ 2
  --> s3 : (cm.f y + cq.f y - cm.f y * cy.f y) ^ 2 = (cm.f y * cξ.f y) ^ 2 - 2 * ⟪y.1, y.2.2⟫ + ‖y.2.2‖ ^ 2
  have zz : ⟪y.1, y.1⟫ = (cm.f y * cξ.f y) ^ 2 := by rw [real_inner_self_eq_norm_sq, ← l4, er]
  have zu : ⟪y.1, y.2.1⟫ = cm.f y ^ 2 * cx.f y := by linarith
  have zv : ⟪y.1, y.2.2⟫ = (cm.f y + cq.f y) * cm.f y * cy.f y := by linarith
  have uu : ⟪y.2.1, y.2.1⟫ = cm.f y ^ 2 * (1 + cx.f y ^ 2 - cξ.f y ^ 2) := by rw [real_inner_self_eq_norm_sq]; /-> ⊢ ‖y.2.1‖ ^ 2 = cm.f y ^ 2 * (1 + cx.f y ^ 2 - cξ.f y ^ 2) -/ linarith
  have vv : ⟪y.2.2, y.2.2⟫ = (cm.f y + cq.f y) ^ 2 + cm.f y ^ 2 * (cy.f y ^ 2 - cξ.f y ^ 2) := by rw [real_inner_self_eq_norm_sq]; /-> ⊢ ‖y.2.2‖ ^ 2 = (cm.f y + cq.f y) ^ 2 + cm.f y ^ 2 * (cy.f y ^ 2 - cξ.f y ^ 2) -/ linarith
  have diag : ∀ i, Gam μ y (Fn.norm i) (Fn.norm i) = met μ (nv i) (nv i) := fun i => by
    --> i : Fin 5  ⊢ Gam μ y (Fn.norm i) (Fn.norm i) = met μ (nv i) (nv i)
    have := h i
    --> this : 0 < len i y
    rw [Gam_norm, real_inner_self_eq_norm_sq, ← len]; /-> ⊢ (len i y)⁻¹ * (len i y)⁻¹ * (met μ (nv i) (nv i) * len i y ^ 2) = met μ (nv i) (nv i) -/ field_simp
  have p0 := h 0; have p1 := h 1; have p2 := h 2; have p3 := h 3
  --> p0 : 0 < len 0 y;  p1 : 0 < len 1 y;  p2 : 0 < len 2 y;  p3 : 0 < len 3 y
  have p4 : 0 < cξ.f y := div_pos (h 4) m0
  clear s0 s1 s2 s3 l0 l1 l2 l3 l4
  simp only [rho, GG, BB, withMetric, coords, vec, cR_f]
  generalize cm.f y + cq.f y = t at *
  --> t : ℝ;  ec : len 2 y = t + cm.f y * cy.f y;  ed : len 3 y = t - cm.f y * cy.f y
  --> zv : ⟪y.1, y.2.2⟫ = t * cm.f y * cy.f y
  --> vv : ⟪y.2.2, y.2.2⟫ = t ^ 2 + cm.f y ^ 2 * (cy.f y ^ 2 - cξ.f y ^ 2)  ⊢ (long)
  generalize fm : cm.f y = m at *
  --> m : ℝ;  fm : cm.f y = m;  m0 : 0 < m;  ea : len 0 y = m * (1 + cx.f y)
  --> eb : len 1 y = m * (1 - cx.f y);  er : len 4 y = m * cξ.f y;  uv : ⟪y.2.1, y.2.2⟫ = m * cw.f y
  --> zz : ⟪y.1, y.1⟫ = (m * cξ.f y) ^ 2;  zu : ⟪y.1, y.2.1⟫ = m ^ 2 * cx.f y
  --> uu : ⟪y.2.1, y.2.1⟫ = m ^ 2 * (1 + cx.f y ^ 2 - cξ.f y ^ 2);  ec : len 2 y = t + m * cy.f y
  --> ed : len 3 y = t - m * cy.f y;  zv : ⟪y.1, y.2.2⟫ = t * m * cy.f y
  --> vv : ⟪y.2.2, y.2.2⟫ = t ^ 2 + m ^ 2 * (cy.f y ^ 2 - cξ.f y ^ 2)  ⊢ (long)
  generalize fξ : cξ.f y = ξ at *
  --> ξ : ℝ;  fξ : cξ.f y = ξ;  p4 : 0 < ξ;  er : len 4 y = m * ξ;  zz : ⟪y.1, y.1⟫ = (m * ξ) ^ 2
  --> uu : ⟪y.2.1, y.2.1⟫ = m ^ 2 * (1 + cx.f y ^ 2 - ξ ^ 2)
  --> vv : ⟪y.2.2, y.2.2⟫ = t ^ 2 + m ^ 2 * (cy.f y ^ 2 - ξ ^ 2)  ⊢ (long)
  generalize fx : cx.f y = x at *
  --> x : ℝ;  fx : cx.f y = x;  ea : len 0 y = m * (1 + x);  eb : len 1 y = m * (1 - x)
  --> zu : ⟪y.1, y.2.1⟫ = m ^ 2 * x;  uu : ⟪y.2.1, y.2.1⟫ = m ^ 2 * (1 + x ^ 2 - ξ ^ 2)
  --> ⊢ m ^ 2 * (1 - x ^ 2) * (t ^ 2 - m ^ 2 * cy.f y ^ 2) = … ∧ (∀ j < 6, ∀ i ≤ j, … = gg ((μ 0 + μ 1 + μ 2 + μ 3) / 4) ((μ 0 - μ 1 + μ 2 - μ 3) / 4) ((μ 0 - μ 1 - μ 2 + μ 3) / 4) ((μ 0 + μ 1 - μ 2 - μ 3) / 4) m t (ξ ^ 2) x (cy.f y) (cw.f y) i j) ∧ ∀ i < 6, … = bb ((μ 0 + μ 1 + μ 2 + μ 3) / 4) ((μ 0 - μ 1 + μ 2 - μ 3) / 4) ((μ 0 - μ 1 - μ 2 + μ 3) / 4) ((μ 0 + μ 1 - μ 2 - μ 3) / 4) m t (ξ ^ 2) x (cy.f y) (cw.f y) i
  generalize fy : cy.f y = y' at *
  --> y' : ℝ;  fy : cy.f y = y';  ec : len 2 y = t + m * y';  ed : len 3 y = t - m * y'
  --> zv : ⟪y.1, y.2.2⟫ = t * m * y';  vv : ⟪y.2.2, y.2.2⟫ = t ^ 2 + m ^ 2 * (y' ^ 2 - ξ ^ 2)
  --> ⊢ m ^ 2 * (1 - x ^ 2) * (t ^ 2 - m ^ 2 * y' ^ 2) = … ∧ (∀ j < 6, ∀ i ≤ j, … = gg ((μ 0 + μ 1 + μ 2 + μ 3) / 4) ((μ 0 - μ 1 + μ 2 - μ 3) / 4) ((μ 0 - μ 1 - μ 2 + μ 3) / 4) ((μ 0 + μ 1 - μ 2 - μ 3) / 4) m t (ξ ^ 2) x y' (cw.f y) i j) ∧ ∀ i < 6, … = bb ((μ 0 + μ 1 + μ 2 + μ 3) / 4) ((μ 0 - μ 1 + μ 2 - μ 3) / 4) ((μ 0 - μ 1 - μ 2 + μ 3) / 4) ((μ 0 + μ 1 - μ 2 - μ 3) / 4) m t (ξ ^ 2) x y' (cw.f y) i
  generalize fw : cw.f y = w at *
  --> w : ℝ;  fw : cw.f y = w;  uv : ⟪y.2.1, y.2.2⟫ = m * w
  --> ⊢ … ∧ (∀ j < 6, ∀ i ≤ j, … = gg ((μ 0 + μ 1 + μ 2 + μ 3) / 4) ((μ 0 - μ 1 + μ 2 - μ 3) / 4) ((μ 0 - μ 1 - μ 2 + μ 3) / 4) ((μ 0 + μ 1 - μ 2 - μ 3) / 4) m t (ξ ^ 2) x y' w i j) ∧ ∀ i < 6, … = bb ((μ 0 + μ 1 + μ 2 + μ 3) / 4) ((μ 0 - μ 1 + μ 2 - μ 3) / 4) ((μ 0 - μ 1 - μ 2 + μ 3) / 4) ((μ 0 + μ 1 - μ 2 - μ 3) / 4) m t (ξ ^ 2) x y' w i
  generalize G0 : (μ 0 + μ 1 + μ 2 + μ 3) / 4 = g0
  --> g0 : ℝ;  G0 : (μ 0 + μ 1 + μ 2 + μ 3) / 4 = g0
  --> ⊢ … ∧ (∀ j < 6, ∀ i ≤ j, … = gg g0 ((μ 0 - μ 1 + μ 2 - μ 3) / 4) ((μ 0 - μ 1 - μ 2 + μ 3) / 4) ((μ 0 + μ 1 - μ 2 - μ 3) / 4) m t (ξ ^ 2) x y' w i j) ∧ ∀ i < 6, … = bb g0 ((μ 0 - μ 1 + μ 2 - μ 3) / 4) ((μ 0 - μ 1 - μ 2 + μ 3) / 4) ((μ 0 + μ 1 - μ 2 - μ 3) / 4) m t (ξ ^ 2) x y' w i
  generalize G1 : (μ 0 - μ 1 + μ 2 - μ 3) / 4 = g1
  --> g1 : ℝ;  G1 : (μ 0 - μ 1 + μ 2 - μ 3) / 4 = g1
  --> ⊢ … ∧ (∀ j < 6, ∀ i ≤ j, … = gg g0 g1 ((μ 0 - μ 1 - μ 2 + μ 3) / 4) ((μ 0 + μ 1 - μ 2 - μ 3) / 4) m t (ξ ^ 2) x y' w i j) ∧ ∀ i < 6, … = bb g0 g1 ((μ 0 - μ 1 - μ 2 + μ 3) / 4) ((μ 0 + μ 1 - μ 2 - μ 3) / 4) m t (ξ ^ 2) x y' w i
  generalize G2 : (μ 0 - μ 1 - μ 2 + μ 3) / 4 = g2
  --> g2 : ℝ;  G2 : (μ 0 - μ 1 - μ 2 + μ 3) / 4 = g2
  --> ⊢ … ∧ (∀ j < 6, ∀ i ≤ j, … = gg g0 g1 g2 ((μ 0 + μ 1 - μ 2 - μ 3) / 4) m t (ξ ^ 2) x y' w i j) ∧ ∀ i < 6, … = bb g0 g1 g2 ((μ 0 + μ 1 - μ 2 - μ 3) / 4) m t (ξ ^ 2) x y' w i
  generalize G3 : (μ 0 + μ 1 - μ 2 - μ 3) / 4 = g3
  --> g3 : ℝ;  G3 : (μ 0 + μ 1 - μ 2 - μ 3) / 4 = g3
  --> ⊢ … ∧ (∀ j < 6, ∀ i ≤ j, … = gg g0 g1 g2 g3 m t (ξ ^ 2) x y' w i j) ∧ ∀ i < 6, … = bb g0 g1 g2 g3 m t (ξ ^ 2) x y' w i
  simp only [cm, cξ, cx, cy, cw] at fm fξ fx fy fw
  --> fm : (lin (1 / 2) (Fn.norm 0) (1 / 2) (Fn.norm 1)).f y = m
  --> fξ : ((Fn.norm 4).div (lin (1 / 2) (Fn.norm 0) (1 / 2) (Fn.norm 1))).f y = ξ
  --> fx : ((lin (1 / 2) (Fn.norm 0) (-1 / 2) (Fn.norm 1)).div (lin (1 / 2) (Fn.norm 0) (1 / 2) (Fn.norm 1))).f y = x
  --> fy : ((lin (1 / 2) (Fn.norm 2) (-1 / 2) (Fn.norm 3)).div (lin (1 / 2) (Fn.norm 0) (1 / 2) (Fn.norm 1))).f y = y'
  --> fw : ((dot ![0, 1, 0] ![0, 0, 1]).div (lin (1 / 2) (Fn.norm 0) (1 / 2) (Fn.norm 1))).f y = w
  refine ⟨by rw [ea, eb, ec, ed]; ring, fun j hj i hi => ?_, fun i hi => ?_⟩
  --> j : ℕ;  hj : j < 6;  i : ℕ;  hi : i ≤ j
  --> ⊢ len 0 y * len 1 y * len 2 y * len 3 y * Gam μ y (chart i) (chart j) = gg g0 g1 g2 g3 m t (ξ ^ 2) x y' w i j
  on_goal 1 => interval_cases j
  --> hj : 0 < 6;  hi : i ≤ 0
  --> ⊢ len 0 y * len 1 y * len 2 y * len 3 y * Gam μ y (chart i) (chart 0) = gg g0 g1 g2 g3 m t (ξ ^ 2) x y' w i 0
  all_goals interval_cases i
  --> hi : 0 ≤ 0
  --> ⊢ len 0 y * len 1 y * len 2 y * len 3 y * Gam μ y (chart 0) (chart 0) = gg g0 g1 g2 g3 m t (ξ ^ 2) x y' w 0 0
  all_goals
    unfold_metric
    simp only [chart, vec, cm, cq, cR, cξ, cx, cy, cw, Lap_lin, Lap_mul, Lap_div, Lap_norm, Lap_dot, Gam_lin, Gam_mul, Gam_div,
      Gam_lin', Gam_mul', Gam_div', diag, fm, fξ, fx, fy, fw, Gam_dot_norm]
    simp only [Gam_norm, Gam_norm_dot, Gam_dot, met, G0, G1, G2, G3, nv, Matrix.cons_val, Ln_apply, one_smul, zero_smul, neg_smul,
      inner_add_left, inner_add_right, inner_neg_left, inner_neg_right, zz, zu, zv, uu, uv, vv, (real_inner_comm _ _).trans zu,
      (real_inner_comm _ _).trans zv, (real_inner_comm _ _).trans uv, er, mul_zero, zero_mul, mul_one, one_mul, add_zero, zero_add]
    field_simp
    simp only [ea, eb, ec, ed]
    ring

end FF
end

/-! # Integrals in spheroidal coordinates -/
noncomputable section
namespace FF
open MeasureTheory Set RealInnerProductSpace Real
open scoped ENNReal

lemma lintegral_spheroid {r : ℝ} (hr : 0 < r) (G : ℝ × ℝ → ℝ≥0∞) :
    ∫⁻ p in univ ×ˢ Ioi 0, ENNReal.ofReal p.2 * G p =
    ∫⁻ p in Ioi r ×ˢ Ioo (-1) 1, ENNReal.ofReal (p.1 ^ 2 - r ^ 2 * p.2 ^ 2) * G (p.1 * p.2, √((p.1 ^ 2 - r ^ 2) * (1 - p.2 ^ 2))) := by
  set f : ℝ × ℝ → ℝ × ℝ := fun p => (p.1 * p.2, √((p.1 ^ 2 - r ^ 2) * (1 - p.2 ^ 2))) with hf
  have ms : MeasurableSet (Ioi r ×ˢ Ioo (-1 : ℝ) 1) := measurableSet_Ioi.prod measurableSet_Ioo
  have pos : ∀ p ∈ Ioi r ×ˢ Ioo (-1 : ℝ) 1, 0 < p.1 ∧ 0 < p.1 ^ 2 - r ^ 2 ∧ 0 < 1 - p.2 ^ 2 := by
    rintro p ⟨a : r < _, b, c⟩; /-> p : ℝ × ℝ;  a : r < p.1;  b : -1 < p.2;  c : p.2 < 1 -/ exact ⟨by linarith, by nlinarith, by nlinarith⟩
  have hd : ∀ p ∈ Ioi r ×ˢ Ioo (-1 : ℝ) 1, DifferentiableAt ℝ f p ∧ (fderiv ℝ f p).det = -((p.1 ^ 2 - r ^ 2 * p.2 ^ 2) / (f p).2) := fun p hp => by
    --> p : ℝ × ℝ;  hp : p ∈ Ioi r ×ˢ Ioo (-1) 1
    --> ⊢ DifferentiableAt ℝ f p ∧ (fderiv ℝ f p).det = -((p.1 ^ 2 - r ^ 2 * p.2 ^ 2) / (f p).2)
    obtain ⟨a, b, c⟩ := pos p hp
    --> a : 0 < p.1;  b : 0 < p.1 ^ 2 - r ^ 2;  c : 0 < 1 - p.2 ^ 2
    have f1 := hasFDerivAt_fst (𝕜 := ℝ) (p := p)
    --> f1 : HasFDerivAt Prod.fst (ContinuousLinearMap.fst ℝ ℝ ℝ) p
    have f2 := hasFDerivAt_snd (𝕜 := ℝ) (p := p)
    --> f2 : HasFDerivAt Prod.snd (ContinuousLinearMap.snd ℝ ℝ ℝ) p
    have h : HasFDerivAt f _ p := (f1.fun_mul f2).prodMk ((((f1.pow 2).sub_const (r ^ 2)).fun_mul ((f2.pow 2).const_sub 1)).sqrt (mul_pos b c).ne')
    --> h : HasFDerivAt f ((p.1 • ContinuousLinearMap.snd ℝ ℝ ℝ + p.2 • ContinuousLinearMap.fst ℝ ℝ ℝ).prod ((1 / (2 * √((p.1 ^ 2 - r ^ 2) * (1 - p.2 ^ 2)))) • ((p.1 ^ 2 - r ^ 2) • -((2 • p.2 ^ (2 - 1)) • ContinuousLinearMap.snd ℝ ℝ ℝ) + (1 - p.2 ^ 2) • (2 • p.1 ^ (2 - 1)) • ContinuousLinearMap.fst ℝ ℝ ℝ))) p
    refine ⟨h.differentiableAt, ?_⟩
    --> ⊢ (fderiv ℝ f p).det = -((p.1 ^ 2 - r ^ 2 * p.2 ^ 2) / (f p).2)
    rw [h.fderiv, ContinuousLinearMap.det, ← LinearMap.det_toMatrix (Module.Basis.finTwoProd ℝ), Matrix.det_fin_two]
    simp [LinearMap.toMatrix_apply, hf]; /-> ⊢ -(p.2 * ((√((p.1 ^ 2 - r ^ 2) * (1 - p.2 ^ 2)))⁻¹ * 2⁻¹ * ((p.1 ^ 2 - r ^ 2) * (2 * p.2)))) - p.1 * ((√((p.1 ^ 2 - r ^ 2) * (1 - p.2 ^ 2)))⁻¹ * 2⁻¹ * ((1 - p.2 ^ 2) * (2 * p.1))) = -((p.1 ^ 2 - r ^ 2 * p.2 ^ 2) / √((p.1 ^ 2 - r ^ 2) * (1 - p.2 ^ 2))) -/ ring
  have inj : InjOn f (Ioi r ×ˢ Ioo (-1 : ℝ) 1) := by
    rintro ⟨s, u⟩ h ⟨t, v⟩ h' e
    --> s u : ℝ;  h : (s, u) ∈ Ioi r ×ˢ Ioo (-1) 1;  t v : ℝ;  h' : (t, v) ∈ Ioi r ×ˢ Ioo (-1) 1
    --> e : f (s, u) = f (t, v)  ⊢ (s, u) = (t, v)
    obtain ⟨a, b, c⟩ := pos _ h
    --> a : 0 < (s, u).1;  b : 0 < (s, u).1 ^ 2 - r ^ 2;  c : 0 < 1 - (s, u).2 ^ 2
    obtain ⟨a', b', c'⟩ := pos _ h'
    --> a' : 0 < (t, v).1;  b' : 0 < (t, v).1 ^ 2 - r ^ 2;  c' : 0 < 1 - (t, v).2 ^ 2
    simp only [hf, Prod.mk.injEq] at e a b c a' b' c' ⊢
    --> a : 0 < s;  b : 0 < s ^ 2 - r ^ 2;  c : 0 < 1 - u ^ 2;  a' : 0 < t;  b' : 0 < t ^ 2 - r ^ 2
    --> c' : 0 < 1 - v ^ 2
    --> e : s * u = t * v ∧ √((s ^ 2 - r ^ 2) * (1 - u ^ 2)) = √((t ^ 2 - r ^ 2) * (1 - v ^ 2))
    --> ⊢ s = t ∧ u = v
    rw [sqrt_inj (by positivity) (by positivity)] at e
    --> e : s * u = t * v ∧ (s ^ 2 - r ^ 2) * (1 - u ^ 2) = (t ^ 2 - r ^ 2) * (1 - v ^ 2)
    have k : (s - t) * ((s + t) * (t ^ 2 - r ^ 2 + r ^ 2 * (1 - u ^ 2))) = 0 := by
      linear_combination t ^ 2 * e.2 + (t ^ 2 - r ^ 2) * (s * u + t * v) * e.1
    obtain rfl : s = t := sub_eq_zero.1 ((mul_eq_zero.1 k).resolve_right (by positivity))
    --> ⊢ s = s ∧ u = v
    exact ⟨rfl, mul_left_cancel₀ a.ne' e.1⟩
  have im : f '' (Ioi r ×ˢ Ioo (-1 : ℝ) 1) = univ ×ˢ Ioi 0 := by
    refine Subset.antisymm (image_subset_iff.2 fun p hp => ⟨trivial, sqrt_pos.2 (mul_pos (pos p hp).2.1 (pos p hp).2.2)⟩) ?_
    --> ⊢ univ ×ˢ Ioi 0 ⊆ f '' Ioi r ×ˢ Ioo (-1) 1
    rintro ⟨h, k⟩ ⟨-, hk : 0 < k⟩
    --> h k : ℝ;  hk : 0 < k  ⊢ (h, k) ∈ f '' Ioi r ×ˢ Ioo (-1) 1
    obtain ⟨S, ⟨h1, -⟩, h2⟩ := intermediate_value_Ioc (a := r ^ 2) (b := r ^ 2 + h ^ 2 + k ^ 2) (f := fun S => (S - r ^ 2) * (S - h ^ 2) - k ^ 2 * S)
      (by nlinarith) (by fun_prop) (show (0:ℝ) ∈ _ from ⟨by simp only [sub_self, zero_mul, zero_sub, neg_lt_zero]; positivity, by nlinarith [sq_nonneg (r * h)]⟩)
    --> S : ℝ;  h2 : (fun S => (S - r ^ 2) * (S - h ^ 2) - k ^ 2 * S) S = 0;  h1 : r ^ 2 < S
    obtain ⟨s, hs, rfl⟩ : ∃ s, r < s ∧ s ^ 2 = S := ⟨√S, lt_sqrt_of_sq_lt h1, sq_sqrt (by nlinarith)⟩
    have s0 := hr.trans hs
    --> s0 : 0 < s
    have e : (s ^ 2 - r ^ 2) * (1 - (h / s) ^ 2) = k ^ 2 := by simp only at h2; field_simp; /-> h2 : (s ^ 2 - r ^ 2) * (s ^ 2 - h ^ 2) - k ^ 2 * s ^ 2 = 0  ⊢ (s ^ 2 - r ^ 2) * (s ^ 2 - h ^ 2) = s ^ 2 * k ^ 2 -/ linarith
    have : 0 < 1 - (h / s) ^ 2 := (mul_pos_iff_of_pos_left (sub_pos.2 h1)).1 (by rw [e]; /-> ⊢ 0 < k ^ 2 -/ positivity)
    refine ⟨(s, h / s), ⟨hs, by nlinarith, by nlinarith⟩, ?_⟩
    --> ⊢ f (s, h / s) = (h, k)
    simp only [hf, e, sqrt_sq hk.le, mul_div_cancel₀ _ s0.ne']
  rw [← im, lintegral_image_eq_lintegral_abs_det_fderiv_mul volume ms (fun p hp => (hd p hp).1.hasFDerivAt.hasFDerivWithinAt) inj]
  --> ⊢ ∫⁻ (x : ℝ × ℝ) in Ioi r ×ˢ Ioo (-1) 1, ENNReal.ofReal |(fderiv ℝ f x).det| * (ENNReal.ofReal (f x).2 * G (f x)) = …
  refine setLIntegral_congr_fun ms fun p hp => ?_
  --> p : ℝ × ℝ;  hp : p ∈ Ioi r ×ˢ Ioo (-1) 1
  --> ⊢ ENNReal.ofReal |(fderiv ℝ f p).det| * (ENNReal.ofReal (f p).2 * G (f p)) = …
  obtain ⟨a, b, c⟩ := pos p hp
  --> a : 0 < p.1;  b : 0 < p.1 ^ 2 - r ^ 2;  c : 0 < 1 - p.2 ^ 2
  have k : 0 < (f p).2 := sqrt_pos.2 (mul_pos b c)
  have : 0 < p.1 ^ 2 - r ^ 2 * p.2 ^ 2 := by nlinarith [mul_nonneg (sq_nonneg r) c.le]
  rw [← mul_assoc, ← ENNReal.ofReal_mul (abs_nonneg _), (hd p hp).2, abs_neg, abs_of_pos (div_pos this k), div_mul_cancel₀ _ k.ne']

abbrev νη : Measure ℝ := volume.restrict (Ioo (-1) 1)
abbrev νφ : Measure ℝ := volume.restrict (Ioo (-π) π)
abbrev νξ : Measure ℝ := volume.restrict (Ioo 0 1)
abbrev νm : Measure ℝ := volume.restrict (Ioi 0)
abbrev νA : Measure (ℝ × ℝ) := νη.prod νφ
def mk3 (p : ℝ × ℝ × ℝ) : Space := !₂[p.1, p.2.1, p.2.2]
lemma mk3_mp : MeasurePreserving mk3 := by
  have := ((PiLp.volume_preserving_toLp (Fin 3)).comp (volume_preserving_piFinSuccAbove (fun _ : Fin 3 => ℝ) 0).symm).comp
    ((MeasurePreserving.id (volume : Measure ℝ)).prod (volume_preserving_finTwoArrow ℝ).symm)
  convert! this using 1
  ext p i; fin_cases i <;> rfl
@[fun_prop] lemma mk3_meas : Measurable mk3 := mk3_mp.measurable
def pt (r s : ℝ) (a : ℝ × ℝ) : Space := mk3 (s * a.1, √((s ^ 2 - r ^ 2) * (1 - a.1 ^ 2)) * cos a.2, √((s ^ 2 - r ^ 2) * (1 - a.1 ^ 2)) * sin a.2)

lemma lintegral_space {r : ℝ} (hr : 0 < r) {G : Space → ℝ≥0∞} (hG : Measurable G) :
    ∫⁻ u, G u = ∫⁻ s in Ioi r, ∫⁻ a, ENNReal.ofReal (s ^ 2 - r ^ 2 * a.1 ^ 2) * G (pt r s a) ∂νA := by
  set H : ℝ × ℝ → ℝ≥0∞ := fun p => ∫⁻ φ, G (mk3 (p.1, p.2 * cos φ, p.2 * sin φ)) ∂νφ with hH
  have mH : Measurable H := Measurable.lintegral_prod_right (by fun_prop)
  have := lintegral_spheroid hr H
  --> this : ∫⁻ (p : ℝ × ℝ) in univ ×ˢ Ioi 0, ENNReal.ofReal p.2 * H p = ∫⁻ (p : ℝ × ℝ) in Ioi r ×ˢ Ioo (-1) 1, ENNReal.ofReal (p.1 ^ 2 - r ^ 2 * p.2 ^ 2) * H (p.1 * p.2, √((p.1 ^ 2 - r ^ 2) * (1 - p.2 ^ 2)))
  simp only [Measure.volume_eq_prod, ← Measure.prod_restrict, Measure.restrict_univ] at this
  --> this : ∫⁻ (p : ℝ × ℝ), ENNReal.ofReal p.2 * H p ∂volume.prod (volume.restrict (Ioi 0)) = ∫⁻ (p : ℝ × ℝ), … ∂(volume.restrict (Ioi r)).prod (volume.restrict (Ioo (-1) 1))
  rw [lintegral_prod _ (by fun_prop), lintegral_prod _ (by fun_prop)] at this
  --> this : ∫⁻ (x : ℝ), ∫⁻ (y : ℝ) in Ioi 0, ENNReal.ofReal (x, y).2 * H (x, y) = ∫⁻ (x : ℝ) in Ioi r, ∫⁻ (y : ℝ) in Ioo (-1) 1, ENNReal.ofReal ((x, y).1 ^ 2 - r ^ 2 * (x, y).2 ^ 2) * H ((x, y).1 * (x, y).2, √(((x, y).1 ^ 2 - r ^ 2) * (1 - (x, y).2 ^ 2)))
  rw [← mk3_mp.lintegral_comp hG, Measure.volume_eq_prod, lintegral_prod _ (by fun_prop)]
  --> ⊢ ∫⁻ (x : ℝ) (y : ℝ × ℝ), G (mk3 (x, y)) = …
  refine (lintegral_congr fun h => ?_).trans (this.trans (lintegral_congr fun s => ?_))
  --> h : ℝ  ⊢ ∫⁻ (y : ℝ × ℝ), G (mk3 (h, y)) = ∫⁻ (y : ℝ) in Ioi 0, ENNReal.ofReal (h, y).2 * H (h, y)
  · rw [← lintegral_comp_polarCoord_symm]
    --> ⊢ ∫⁻ (p : ℝ × ℝ) in polarCoord.target, ENNReal.ofReal p.1 • G (mk3 (h, ↑polarCoord.symm p)) = …
    simp only [polarCoord_target, polarCoord_symm_apply, Measure.volume_eq_prod, ← Measure.prod_restrict, smul_eq_mul]
    --> ⊢ ∫⁻ (p : ℝ × ℝ), ENNReal.ofReal p.1 * G (mk3 (h, p.1 * cos p.2, p.1 * sin p.2)) ∂(volume.restrict (Ioi 0)).prod (volume.restrict (Ioo (-π) π)) = ∫⁻ (y : ℝ) in Ioi 0, ENNReal.ofReal y * H (h, y)
    rw [lintegral_prod _ (by fun_prop)]
    --> ⊢ ∫⁻ (x : ℝ) in Ioi 0, ∫⁻ (y : ℝ) in Ioo (-π) π, ENNReal.ofReal (x, y).1 * G (mk3 (h, (x, y).1 * cos (x, y).2, (x, y).1 * sin (x, y).2)) = …
    simp only [hH, lintegral_const_mul' _ _ ENNReal.ofReal_ne_top]
  --> s : ℝ
  --> ⊢ ∫⁻ (y : ℝ) in Ioo (-1) 1, ENNReal.ofReal ((s, y).1 ^ 2 - r ^ 2 * (s, y).2 ^ 2) * H ((s, y).1 * (s, y).2, √(((s, y).1 ^ 2 - r ^ 2) * (1 - (s, y).2 ^ 2))) = …
  · unfold pt
    --> ⊢ … = ∫⁻ (a : ℝ × ℝ), … * G (mk3 (s * a.1, √((s ^ 2 - r ^ 2) * (1 - a.1 ^ 2)) * cos a.2, √((s ^ 2 - r ^ 2) * (1 - a.1 ^ 2)) * sin a.2)) ∂νA
    rw [lintegral_prod _ (by fun_prop)]
    --> ⊢ … = ∫⁻ (x : ℝ), ∫⁻ (y : ℝ), ENNReal.ofReal (s ^ 2 - r ^ 2 * (x, y).1 ^ 2) * G (mk3 (s * (x, y).1, √((s ^ 2 - r ^ 2) * (1 - (x, y).1 ^ 2)) * cos (x, y).2, √((s ^ 2 - r ^ 2) * (1 - (x, y).1 ^ 2)) * sin (x, y).2)) ∂νφ ∂νη
    simp only [hH, lintegral_const_mul' _ _ ENNReal.ofReal_ne_top]

def sphere : ℝ := (volume : Measure Space).toSphere.real univ
lemma sphere_pos : 0 < sphere := ENNReal.toReal_pos (Measure.measure_univ_ne_zero.2 (Measure.toSphere_ne_zero _)) (measure_ne_top _ _)

lemma lintegral_radial {f : ℝ → ℝ≥0∞} (hf : Measurable f) :
    ∫⁻ z : Space, f ‖z‖ = ENNReal.ofReal sphere * ∫⁻ r, ENNReal.ofReal (r ^ 2) * f r ∂νm := by
  have := (volume : Measure Space).measurePreserving_homeomorphUnitSphereProd.lintegral_comp (f := fun p => f p.2) (by fun_prop)
  --> this : ∫⁻ (a : ↑{0}ᶜ), f ↑((homeomorphUnitSphereProd Space) a).2 ∂Measure.comap Subtype.val volume = ∫⁻ (b : ↑(Metric.sphere 0 1) × ↑(Ioi 0)), f ↑b.2 ∂volume.toSphere.prod (Measure.volumeIoiPow (Module.finrank ℝ Space - 1))
  simp only [homeomorphUnitSphereProd_apply_snd_coe] at this
  --> this : ∫⁻ (a : ↑{0}ᶜ), f ‖↑a‖ ∂Measure.comap Subtype.val volume = …
  rw [lintegral_subtype_comap (measurableSet_singleton _).compl (fun z : Space => f ‖z‖), restrict_compl_singleton, lintegral_prod _ (by fun_prop)] at this
  --> this : ∫⁻ (x : Space), f ‖x‖ ∂volume = ∫⁻ (x : ↑(Metric.sphere 0 1)), ∫⁻ (y : ↑(Ioi 0)), f ↑(x, y).2 ∂Measure.volumeIoiPow (Module.finrank ℝ Space - 1) ∂volume.toSphere
  simp only [this, lintegral_const, sphere, ofReal_measureReal (measure_ne_top _ _)]
  --> ⊢ (∫⁻ (y : ↑(Ioi 0)), f ↑y ∂Measure.volumeIoiPow (Module.finrank ℝ Space - 1)) * volume.toSphere univ = volume.toSphere univ * …
  rw [mul_comm, Measure.volumeIoiPow, lintegral_withDensity_eq_lintegral_mul _ (by fun_prop) (by fun_prop), ← lintegral_subtype_comap measurableSet_Ioi]
  --> ⊢ volume.toSphere univ * ∫⁻ (a : ↑(Ioi 0)), ((fun r => ENNReal.ofReal (↑r ^ (Module.finrank ℝ Space - 1))) * fun y => f ↑y) a ∂Measure.comap Subtype.val volume = volume.toSphere univ * ∫⁻ (x : ↑(Ioi 0)), ENNReal.ofReal (↑x ^ 2) * f ↑x ∂Measure.comap Subtype.val volume
  simp

abbrev Angles := ℝ × (ℝ × ℝ) × (ℝ × ℝ)
abbrev νΩ : Measure Angles := νξ.prod (νA.prod νA)
def ww (m t : ℝ) (o : Angles) : ℝ := √((1 - o.1 ^ 2) * (t ^ 2 - m ^ 2 * o.1 ^ 2)) * √(1 - o.2.1.1 ^ 2) * √(1 - o.2.2.1 ^ 2) * cos (o.2.2.2 - o.2.1.2)
  + t * o.2.1.1 * o.2.2.1
def par (p : (ℝ × ℝ) × Angles) : ℕ → ℝ := vec p.1.1 p.1.2 (p.2.1 ^ 2) (p.2.1 * p.2.2.1.1) (p.2.1 * p.2.2.2.1) (ww p.1.1 (p.1.1 + p.1.2) p.2)
@[fun_prop] lemma par_meas : Measurable par := measurable_pi_lambda _ fun i => by
  --> ⊢ Measurable fun c => par c i
  rcases i with _ | _ | _ | _ | _ | i <;> simp only [par, vec, ww] <;> fun_prop
@[fun_prop] lemma rho_meas : Measurable rho := by unfold rho; fun_prop

lemma ae_νA : ∀ᵐ a ∂νA, a.1 ∈ Ioo (-1) 1 := Measure.quasiMeasurePreserving_fst.ae (ae_restrict_mem measurableSet_Ioo)

lemma pt_norm {r s : ℝ} (hr : 0 < r) (hs : r < s) {a : ℝ × ℝ} (ha : a.1 ∈ Ioo (-1) 1) :
    ‖r • ax 0 + pt r s a‖ = s + r * a.1 ∧ ‖r • ax 0 - pt r s a‖ = s - r * a.1 := by
  obtain ⟨h1, h2⟩ := ha
  --> h1 : -1 < a.1;  h2 : a.1 < 1
  have e := sq_sqrt (mul_nonneg (by nlinarith : 0 ≤ s ^ 2 - r ^ 2) (by nlinarith : 0 ≤ 1 - a.1 ^ 2))
  --> e : √((s ^ 2 - r ^ 2) * (1 - a.1 ^ 2)) ^ 2 = (s ^ 2 - r ^ 2) * (1 - a.1 ^ 2)
  unfold pt; generalize √((s ^ 2 - r ^ 2) * (1 - a.1 ^ 2)) = k at *
  --> k : ℝ;  e : k ^ 2 = (s ^ 2 - r ^ 2) * (1 - a.1 ^ 2)
  --> ⊢ ‖r • ax 0 + mk3 (s * a.1, k * cos a.2, k * sin a.2)‖ = s + r * a.1 ∧ ‖r • ax 0 - mk3 (s * a.1, k * cos a.2, k * sin a.2)‖ = s - r * a.1
  constructor <;> rw [← sq_eq_sq₀ (norm_nonneg _) (by nlinarith), EuclideanSpace.real_norm_sq_eq] <;>
    simp [Fin.sum_univ_three, mk3, ax] <;> linear_combination e + k ^ 2 * cos_sq_add_sin_sq a.2

lemma pt_coords {r s t : ℝ} (hr : 0 < r) (hs : r < s) (ht : r < t) {a b : ℝ × ℝ} (ha : a.1 ∈ Ioo (-1) 1) (hb : b.1 ∈ Ioo (-1) 1) :
    coords (r • ax 0, pt r s a, pt r t b) = par ((s, t - s), r / s, a, b) := by
  have s0 := hr.trans hs
  --> s0 : 0 < s
  have m : cm.f (r • ax 0, pt r s a, pt r t b) = s := by simp only [cm_f, len_eq, pt_norm hr hs ha]; /-> ⊢ (s + r * a.1 + (s - r * a.1)) / 2 = s -/ ring
  have n : ‖r • ax 0‖ = r := by simp [norm_smul, ax, hr.le]
  simp only [coords, par, cq_f, cR_f, cξ_f, cx_f, cy_f, cw_f, m, n, len_eq, pt_norm hr hs ha, pt_norm hr ht hb]
  --> ⊢ vec s ((t + r * b.1 + (t - r * b.1)) / 2 - s) ((r / s) ^ 2) ((s + r * a.1 - (s - r * a.1)) / 2 / s) ((t + r * b.1 - (t - r * b.1)) / 2 / s) (⟪pt r s a, pt r t b⟫ / s) = vec s (t - s) ((r / s) ^ 2) (r / s * a.1) (r / s * b.1) (ww s (s + (t - s)) (r / s, a, b))
  congr 1; ring; ring; /-> ⊢ (t + r * b.1 - (t - r * b.1)) / 2 / s = r / s * b.1 -/ ring
  --> ⊢ ⟪pt r s a, pt r t b⟫ / s = ww s (s + (t - s)) (r / s, a, b)
  have p1 : 0 ≤ s ^ 2 - r ^ 2 := by nlinarith
  have p2 : 0 ≤ t ^ 2 - r ^ 2 := by nlinarith
  have : (1 - (r / s) ^ 2) * (t ^ 2 - s ^ 2 * (r / s) ^ 2) = (s ^ 2 - r ^ 2) * (t ^ 2 - r ^ 2) / s ^ 2 := by field_simp
  simp only [ww, add_sub_cancel, this, sqrt_div' _ (sq_nonneg s), sqrt_sq s0.le, pt, sqrt_mul p1, sqrt_mul p2, cos_sub]
  --> ⊢ ⟪mk3 (s * a.1, √(s ^ 2 - r ^ 2) * √(1 - a.1 ^ 2) * cos a.2, √(s ^ 2 - r ^ 2) * √(1 - a.1 ^ 2) * sin a.2), mk3 (t * b.1, √(t ^ 2 - r ^ 2) * √(1 - b.1 ^ 2) * cos b.2, √(t ^ 2 - r ^ 2) * √(1 - b.1 ^ 2) * sin b.2)⟫ / s = √(s ^ 2 - r ^ 2) * √(t ^ 2 - r ^ 2) / s * √(1 - a.1 ^ 2) * √(1 - b.1 ^ 2) * (cos b.2 * cos a.2 + sin b.2 * sin a.2) + t * a.1 * b.1
  simp [mk3, PiLp.inner_apply, Fin.sum_univ_three]; field_simp; /-> ⊢ t * b.1 * s * a.1 + … * √(s ^ 2 - r ^ 2) * √(1 - a.1 ^ 2) * cos a.2 + √(t ^ 2 - r ^ 2) * √(1 - b.1 ^ 2) * √(s ^ 2 - r ^ 2) * √(1 - a.1 ^ 2) * sin b.2 * sin a.2 = √(t ^ 2 - r ^ 2) * √(1 - b.1 ^ 2) * √(s ^ 2 - r ^ 2) * √(1 - a.1 ^ 2) * … + t * b.1 * s * a.1 -/ ring

theorem lintegral_side {F : (ℕ → ℝ) → ℝ≥0∞} (hF : Measurable F) : ∫⁻ y in Side, F (coords y) =
    ENNReal.ofReal sphere * ∫⁻ p, ENNReal.ofReal (p.1.1 ^ 3 * p.2.1 ^ 2) * (ENNReal.ofReal (rho (par p)) * F (par p)) ∂(νm.prod νm).prod νΩ := by
  obtain ⟨G, hG, eG⟩ : ∃ G : (ℕ → ℝ) → ℝ≥0∞, Measurable G ∧ ∀ X, G X = if 0 ≤ X 1 then F X else 0 :=
    ⟨_, Measurable.ite (measurableSet_le measurable_const (measurable_pi_apply 1)) hF measurable_const, fun _ => rfl⟩
  obtain ⟨K, hK, eK⟩ : ∃ K : (ℝ × ℝ) × ℝ → ℝ≥0∞, Measurable K ∧
      ∀ p, K p = ∫⁻ a, ENNReal.ofReal (rho (par (p.1, p.2, a))) * F (par (p.1, p.2, a)) ∂νA.prod νA :=
    ⟨fun p => ∫⁻ a, ENNReal.ofReal (rho (par (p.1, p.2, a))) * F (par (p.1, p.2, a)) ∂νA.prod νA, Measurable.lintegral_prod_right (by fun_prop), fun _ => rfl⟩
  have rot : ∀ z : Space, ∫⁻ w, G (coords (z, w)) = ∫⁻ w, G (coords (‖z‖ • ax 0, w)) := fun z => by
    --> z : Space
    --> ⊢ ∫⁻ (w : Space × Space), G (coords (z, w)) = ∫⁻ (w : Space × Space), G (coords (‖z‖ • ax 0, w))
    have := Submodule.reflection_sub (v := ‖z‖ • ax 0) (w := z) (by simp [norm_smul, ax])
    --> this : (ℝ ∙ (‖z‖ • ax 0 - z))ᗮ.reflection (‖z‖ • ax 0) = z
    generalize (ℝ ∙ (‖z‖ • ax 0 - z))ᗮ.reflection = R at this
    --> R : Space ≃ₗᵢ[ℝ] Space;  this : R (‖z‖ • ax 0) = z
    generalize ‖z‖ • ax 0 = x at *
    --> x : Space;  this : R x = z
    --> ⊢ ∫⁻ (w : Space × Space), G (coords (z, w)) = ∫⁻ (w : Space × Space), G (coords (x, w))
    subst this
    --> ⊢ ∫⁻ (w : Space × Space), G (coords (R x, w)) = ∫⁻ (w : Space × Space), G (coords (x, w))
    refine ((R.measurePreserving.prod R.measurePreserving).lintegral_comp (f := fun w => G (coords (R x, w))) (by fun_prop)).symm.trans (lintegral_congr fun w => ?_)
    --> w : Space × Space  ⊢ G (coords (R x, Prod.map (⇑R) (⇑R) w)) = G (coords (x, w))
    simp only [coords, cq_f, cR_f, cξ_f, cx_f, cy_f, cw_f, cm_f, len_eq, Prod.map, ← map_add, ← map_sub, R.norm_map, R.inner_map_map]
  have inner : ∀ r, 0 < r → ∫⁻ w, G (coords (r • ax 0, w)) = ∫⁻ s in Ioi r, ∫⁻ q, K ((s, q), r / s) ∂νm := fun r hr => by
    --> r : ℝ;  hr : 0 < r
    --> ⊢ ∫⁻ (w : Space × Space), G (coords (r • ax 0, w)) = ∫⁻ (s : ℝ) in Ioi r, ∫⁻ (q : ℝ), K ((s, q), r / s) ∂νm
    rw [Measure.volume_eq_prod, lintegral_prod _ (by fun_prop), lintegral_space hr (Measurable.lintegral_prod_right (by fun_prop))]
    --> ⊢ ∫⁻ (s : ℝ) in Ioi r, ∫⁻ (a : ℝ × ℝ), ENNReal.ofReal (s ^ 2 - r ^ 2 * a.1 ^ 2) * ∫⁻ (y : Space), G (coords (r • ax 0, pt r s a, y)) ∂νA = …
    refine setLIntegral_congr_fun measurableSet_Ioi fun s (hs : r < s) => ?_
    --> s : ℝ;  hs : r < s  ⊢ … = ∫⁻ (q : ℝ), K ((s, q), r / s) ∂νm
    calc _ = ∫⁻ a, (∫⁻ t in Ioi r, ∫⁻ b, ENNReal.ofReal (rho (par ((s, t - s), r / s, a, b))) * G (par ((s, t - s), r / s, a, b)) ∂νA) ∂νA := by
          refine lintegral_congr_ae (ae_νA.mono fun a ha => ?_)
          --> a : ℝ × ℝ;  ha : a.1 ∈ Ioo (-1) 1  ⊢ (fun a => …) a = (fun a => …) a
          dsimp only
          --> ⊢ ENNReal.ofReal (s ^ 2 - r ^ 2 * a.1 ^ 2) * ∫⁻ (y : Space), G (coords (r • ax 0, pt r s a, y)) = ∫⁻ (t : ℝ) in Ioi r, ∫⁻ (b : ℝ × ℝ), ENNReal.ofReal (rho (par ((s, t - s), r / s, a, b))) * G (par ((s, t - s), r / s, a, b)) ∂νA
          rw [lintegral_space hr (by fun_prop)]
          --> ⊢ … * ∫⁻ (s_1 : ℝ) in Ioi r, ∫⁻ (a_1 : ℝ × ℝ), ENNReal.ofReal (s_1 ^ 2 - r ^ 2 * a_1.1 ^ 2) * G (coords (r • ax 0, pt r s a, pt r s_1 a_1)) ∂νA = …
          simp only [← lintegral_const_mul' _ _ ENNReal.ofReal_ne_top]
          --> ⊢ ∫⁻ (a_1 : ℝ) in Ioi r, ∫⁻ (a_2 : ℝ × ℝ), … * (ENNReal.ofReal (a_1 ^ 2 - r ^ 2 * a_2.1 ^ 2) * G (coords (r • ax 0, pt r s a, pt r a_1 a_2))) ∂νA = …
          refine setLIntegral_congr_fun measurableSet_Ioi fun t ht => lintegral_congr_ae (ae_νA.mono fun b hb => ?_)
          --> t : ℝ;  ht : t ∈ Ioi r;  b : ℝ × ℝ;  hb : b.1 ∈ Ioo (-1) 1
          --> ⊢ (fun a_1 => … * (ENNReal.ofReal (t ^ 2 - r ^ 2 * a_1.1 ^ 2) * G (coords (r • ax 0, pt r s a, pt r t a_1)))) b = (fun b => …) b
          have s0 := hr.trans hs
          --> s0 : 0 < s
          have : 0 ≤ r ^ 2 * (1 - a.1 ^ 2) := mul_nonneg (sq_nonneg r) (by nlinarith [ha.1, ha.2])
          dsimp only
          --> ⊢ … * (ENNReal.ofReal (t ^ 2 - r ^ 2 * b.1 ^ 2) * G (coords (r • ax 0, pt r s a, pt r t b))) = …
          rw [pt_coords hr hs ht ha hb, ← mul_assoc, ← ENNReal.ofReal_mul (by nlinarith)]
          --> ⊢ ENNReal.ofReal ((s ^ 2 - r ^ 2 * a.1 ^ 2) * (t ^ 2 - r ^ 2 * b.1 ^ 2)) * G (par ((s, t - s), r / s, a, b)) = …
          congr 2; simp only [rho, par, vec]; field_simp; /-> ⊢ (s ^ 2 - r ^ 2 * a.1 ^ 2) * (t ^ 2 - r ^ 2 * b.1 ^ 2) = (s ^ 2 - r ^ 2 * a.1 ^ 2) * ((s + (t - s)) ^ 2 - r ^ 2 * b.1 ^ 2) -/ ring
      _ = ∫⁻ t in Ioi r, (Ici s).indicator (fun t => K ((s, t - s), r / s)) t := by
          rw [lintegral_lintegral_swap (Measurable.aemeasurable (Measurable.lintegral_prod_right (by fun_prop)))]
          --> ⊢ ∫⁻ (y : ℝ) in Ioi r, ∫⁻ (x : ℝ × ℝ), ∫⁻ (b : ℝ × ℝ), ENNReal.ofReal (rho (par ((s, y - s), r / s, x, b))) * G (par ((s, y - s), r / s, x, b)) ∂νA ∂νA = …
          refine lintegral_congr fun t => ?_
          --> t : ℝ
          --> ⊢ ∫⁻ (x : ℝ × ℝ), ∫⁻ (b : ℝ × ℝ), ENNReal.ofReal (rho (par ((s, t - s), r / s, x, b))) * G (par ((s, t - s), r / s, x, b)) ∂νA ∂νA = …
          by_cases h : s ≤ t <;> simp [eG, eK, h, show ∀ p, par p 1 = p.1.2 from fun _ => rfl]
          --> h : s ≤ t
          --> ⊢ ∫⁻ (x : ℝ × ℝ), ∫⁻ (b : ℝ × ℝ), … * F (par ((s, t - s), r / s, x, b)) ∂νA ∂νA = ∫⁻ (a : (ℝ × ℝ) × ℝ × ℝ), ENNReal.ofReal (rho (par ((s, t - s), r / s, a))) * F (par ((s, t - s), r / s, a)) ∂νA.prod νA
          rw [lintegral_prod (μ := νA) _ (by fun_prop)]
      _ = _ := by
          rw [setLIntegral_indicator measurableSet_Ici, inter_eq_left.2 (Ici_subset_Ioi.2 hs), ← setLIntegral_congr Ioi_ae_eq_Ici,
            ← (measurePreserving_sub_right volume s).setLIntegral_comp_preimage (s := Ioi 0) measurableSet_Ioi (by fun_prop)]
          --> ⊢ ∫⁻ (x : ℝ) in Ioi s, K ((s, x - s), r / s) = ∫⁻ (a : ℝ) in (fun x => x - s) ⁻¹' Ioi 0, K ((s, a - s), r / s)
          simp
  have e0 : ∫⁻ y in Side, F (coords y) = ∫⁻ y, G (coords y) := by
    rw [← lintegral_indicator side_meas]; refine lintegral_congr fun y => ?_
    --> y : Y  ⊢ Side.indicator (fun y => F (coords y)) y = G (coords y)
    by_cases h : 0 ≤ cq.f y <;> simp [eG, side_iff, coords, vec, h]
  rw [e0, Measure.volume_eq_prod, lintegral_prod _ (by fun_prop), lintegral_congr rot,
    lintegral_radial (f := fun r => ∫⁻ w, G (coords (r • ax 0, w))) (Measurable.lintegral_prod_right (by fun_prop))]
  --> ⊢ ENNReal.ofReal sphere * ∫⁻ (r : ℝ), ENNReal.ofReal (r ^ 2) * ∫⁻ (w : Space × Space), G (coords (r • ax 0, w)) ∂νm = …
  congr 1
  --> ⊢ ∫⁻ (r : ℝ), ENNReal.ofReal (r ^ 2) * ∫⁻ (w : Space × Space), G (coords (r • ax 0, w)) ∂νm = ∫⁻ (p : (ℝ × ℝ) × Angles), ENNReal.ofReal (p.1.1 ^ 3 * p.2.1 ^ 2) * (ENNReal.ofReal (rho (par p)) * F (par p)) ∂(νm.prod νm).prod νΩ
  calc _ = ∫⁻ r, ∫⁻ s, (if r < s then ∫⁻ q, ENNReal.ofReal (r ^ 2) * K ((s, q), r / s) ∂νm else 0) ∂νm ∂νm := by
        refine setLIntegral_congr_fun measurableSet_Ioi fun r (hr : 0 < r) => ?_
        --> r : ℝ;  hr : 0 < r
        --> ⊢ ENNReal.ofReal (r ^ 2) * ∫⁻ (w : Space × Space), G (coords (r • ax 0, w)) = ∫⁻ (s : ℝ), if r < s then ∫⁻ (q : ℝ), ENNReal.ofReal (r ^ 2) * K ((s, q), r / s) ∂νm else 0 ∂νm
        rw [inner r hr, ← inter_eq_left.2 (Ioi_subset_Ioi hr.le)]
        --> ⊢ ENNReal.ofReal (r ^ 2) * ∫⁻ (s : ℝ) in Ioi r ∩ Ioi 0, ∫⁻ (q : ℝ), K ((s, q), r / s) ∂νm = …
        simp only [← lintegral_const_mul' _ _ ENNReal.ofReal_ne_top]
        --> ⊢ ∫⁻ (a : ℝ) in Ioi r ∩ Ioi 0, ∫⁻ (a_1 : ℝ), ENNReal.ofReal (r ^ 2) * K ((a, a_1), r / a) ∂νm = …
        rw [← setLIntegral_indicator measurableSet_Ioi]; /-> ⊢ ∫⁻ (a : ℝ) in Ioi 0, (Ioi r).indicator (fun a => …) a = … -/ simp only [indicator_apply, mem_Ioi]
    _ = ∫⁻ s, ∫⁻ q, ∫⁻ ξ, ENNReal.ofReal (s ^ 3 * ξ ^ 2) * K ((s, q), ξ) ∂νξ ∂νm ∂νm := by
        rw [lintegral_lintegral_swap (Measurable.aemeasurable (Measurable.ite (measurableSet_lt measurable_fst measurable_snd)
          (Measurable.lintegral_prod_right (by fun_prop)) measurable_const))]
        --> ⊢ ∫⁻ (y : ℝ), ∫⁻ (x : ℝ), if x < y then ∫⁻ (q : ℝ), ENNReal.ofReal (x ^ 2) * K ((y, q), x / y) ∂νm else 0 ∂νm ∂νm = …
        refine setLIntegral_congr_fun measurableSet_Ioi fun s (hs : 0 < s) => ?_
        --> s : ℝ;  hs : 0 < s
        --> ⊢ ∫⁻ (x : ℝ), if x < s then ∫⁻ (q : ℝ), ENNReal.ofReal (x ^ 2) * K ((s, q), x / s) ∂νm else 0 ∂νm = …
        refine Eq.trans (by simp only [indicator_apply, mem_Iio]) ((setLIntegral_indicator (μ := volume) (t := Ioi 0) (measurableSet_Iio (a := s))
          fun r => ∫⁻ q, ENNReal.ofReal (r ^ 2) * K ((s, q), r / s) ∂νm).trans ?_)
        --> ⊢ ∫⁻ (a : ℝ) in Iio s ∩ Ioi 0, ∫⁻ (q : ℝ), ENNReal.ofReal (a ^ 2) * K ((s, q), a / s) ∂νm = …
        rw [show Iio s ∩ Ioi 0 = (s * ·) '' Ioo 0 1 by rw [image_mul_left_Ioo hs, Iio_inter_Ioi]; /-> ⊢ Ioo 0 s = Ioo (s * 0) (s * 1) -/ simp,
          lintegral_image_eq_lintegral_abs_deriv_mul measurableSet_Ioo (fun x _ => ((hasDerivAt_id' x).const_mul s).hasDerivWithinAt) (mul_right_injective₀ hs.ne').injOn,
          lintegral_lintegral_swap (μ := νm) (by fun_prop)]
        --> ⊢ ∫⁻ (x : ℝ) in Ioo 0 1, ENNReal.ofReal |s * 1| * ∫⁻ (q : ℝ), ENNReal.ofReal ((s * x) ^ 2) * K ((s, q), s * x / s) ∂νm = ∫⁻ (y : ℝ), ∫⁻ (x : ℝ), ENNReal.ofReal (s ^ 3 * y ^ 2) * K ((s, x), y) ∂νm ∂νξ
        simp only [← lintegral_const_mul' _ _ ENNReal.ofReal_ne_top]
        --> ⊢ ∫⁻ (x : ℝ) in Ioo 0 1, ∫⁻ (a : ℝ), ENNReal.ofReal |s * 1| * (ENNReal.ofReal ((s * x) ^ 2) * K ((s, a), s * x / s)) ∂νm = …
        refine lintegral_congr fun ξ => lintegral_congr fun q => ?_
        --> ξ q : ℝ
        --> ⊢ ENNReal.ofReal |s * 1| * (ENNReal.ofReal ((s * ξ) ^ 2) * K ((s, q), s * ξ / s)) = ENNReal.ofReal (s ^ 3 * ξ ^ 2) * K ((s, q), ξ)
        rw [← mul_assoc, ← ENNReal.ofReal_mul (abs_nonneg _), mul_div_cancel_left₀ _ hs.ne', mul_one, abs_of_pos hs]
        --> ⊢ ENNReal.ofReal (s * (s * ξ) ^ 2) * K ((s, q), ξ) = ENNReal.ofReal (s ^ 3 * ξ ^ 2) * K ((s, q), ξ)
        congr 2; /-> ⊢ s * (s * ξ) ^ 2 = s ^ 3 * ξ ^ 2 -/ ring
    _ = _ := by
        rw [lintegral_prod _ (by fun_prop), lintegral_prod _ (Measurable.aemeasurable (Measurable.lintegral_prod_right (by fun_prop)))]
        --> ⊢ … = ∫⁻ (x : ℝ), ∫⁻ (y : ℝ), ∫⁻ (y_1 : Angles), ENNReal.ofReal (((x, y), y_1).1.1 ^ 3 * ((x, y), y_1).2.1 ^ 2) * (ENNReal.ofReal (rho (par ((x, y), y_1))) * F (par ((x, y), y_1))) ∂νΩ ∂νm ∂νm
        refine lintegral_congr fun s => lintegral_congr fun q => ?_
        --> s q : ℝ
        --> ⊢ … = ∫⁻ (y : Angles), ENNReal.ofReal (((s, q), y).1.1 ^ 3 * ((s, q), y).2.1 ^ 2) * (ENNReal.ofReal (rho (par ((s, q), y))) * F (par ((s, q), y))) ∂νΩ
        rw [lintegral_prod _ (by fun_prop)]
        --> ⊢ … = ∫⁻ (x : ℝ), ∫⁻ (y : (ℝ × ℝ) × ℝ × ℝ), ENNReal.ofReal (((s, q), x, y).1.1 ^ 3 * ((s, q), x, y).2.1 ^ 2) * (ENNReal.ofReal (rho (par ((s, q), x, y))) * F (par ((s, q), x, y))) ∂νA.prod νA ∂νξ
        simp only [eK, ← lintegral_const_mul' _ _ ENNReal.ofReal_ne_top]

/-- The range of the chart, with the bound on w relaxed to a polynomial. -/
def Dom (X : ℕ → ℝ) : Prop := 0 < X 0 ∧ 0 < X 1 ∧ 0 < X 2 ∧ X 2 < 1 ∧ X 3 ^ 2 < X 2 ∧ X 4 ^ 2 < X 2 ∧
  |X 2 * X 5 - (X 0 + X 1) * X 3 * X 4| ≤ (X 0 + X 1 - X 0 * X 2) * (X 2 - (X 3 ^ 2 + X 4 ^ 2) / 2)

lemma Dom.rho_pos {X} (h : Dom X) : 0 < rho X := by
  obtain ⟨a, b, c, d, e, f, -⟩ := h
  --> a : 0 < X 0;  b : 0 < X 1;  c : 0 < X 2;  d : X 2 < 1;  e : X 3 ^ 2 < X 2;  f : X 4 ^ 2 < X 2
  exact mul_pos (mul_pos (by positivity) (by linarith)) (by nlinarith [mul_pos (pow_pos a 2) (by linarith : 0 < 1 - X 4 ^ 2), mul_pos a b])

lemma ae_prod {α β : Type} [MeasurableSpace α] [MeasurableSpace β] {μ : Measure α} {ν : Measure β} [SFinite ν] {p : α → Prop} {q : β → Prop}
    (hp : ∀ᵐ a ∂μ, p a) (hq : ∀ᵐ b ∂ν, q b) : ∀ᵐ x ∂μ.prod ν, p x.1 ∧ q x.2 :=
  (Measure.quasiMeasurePreserving_fst.ae hp).and (Measure.quasiMeasurePreserving_snd.ae hq)

lemma ae_radial : ∀ᵐ p ∂νm.prod νm, 0 < p.1 ∧ 0 < p.2 := ae_prod (ae_restrict_mem measurableSet_Ioi) (ae_restrict_mem measurableSet_Ioi)

lemma ae_par : ∀ᵐ p ∂(νm.prod νm).prod νΩ, Dom (par p) := by
  filter_upwards [ae_prod ae_radial (ae_prod (ae_restrict_mem measurableSet_Ioo) (ae_prod ae_νA ae_νA))]
  --> ⊢ ∀ (a : (ℝ × ℝ) × Angles), (0 < a.1.1 ∧ 0 < a.1.2) ∧ a.2.1 ∈ Ioo 0 1 ∧ a.2.2.1.1 ∈ Ioo (-1) 1 ∧ a.2.2.2.1 ∈ Ioo (-1) 1 → Dom (par a)
  rintro ⟨⟨m, q⟩, ξ, ⟨u, a⟩, v, b⟩ ⟨⟨m0, q0⟩, ⟨x0, x1⟩, ⟨u0, u1⟩, v0, v1⟩
  --> m q ξ u a v b : ℝ;  m0 : 0 < ((m, q), ξ, (u, a), v, b).1.1;  q0 : 0 < ((m, q), ξ, (u, a), v, b).1.2
  --> x0 : 0 < ((m, q), ξ, (u, a), v, b).2.1;  x1 : ((m, q), ξ, (u, a), v, b).2.1 < 1
  --> u0 : -1 < ((m, q), ξ, (u, a), v, b).2.2.1.1;  u1 : ((m, q), ξ, (u, a), v, b).2.2.1.1 < 1
  --> v0 : -1 < ((m, q), ξ, (u, a), v, b).2.2.2.1;  v1 : ((m, q), ξ, (u, a), v, b).2.2.2.1 < 1
  --> ⊢ Dom (par ((m, q), ξ, (u, a), v, b))
  simp only [Dom, par, vec, ww] at *
  --> m0 : 0 < m;  q0 : 0 < q;  x0 : 0 < ξ;  x1 : ξ < 1;  u0 : -1 < u;  u1 : u < 1;  v0 : -1 < v
  --> v1 : v < 1
  --> ⊢ 0 < m ∧ 0 < q ∧ 0 < ξ ^ 2 ∧ ξ ^ 2 < 1 ∧ (ξ * u) ^ 2 < ξ ^ 2 ∧ (ξ * v) ^ 2 < ξ ^ 2 ∧ |ξ ^ 2 * (√((1 - ξ ^ 2) * ((m + q) ^ 2 - m ^ 2 * ξ ^ 2)) * √(1 - u ^ 2) * √(1 - v ^ 2) * cos (b - a) + (m + q) * u * v) - (m + q) * (ξ * u) * (ξ * v)| ≤ (m + q - m * ξ ^ 2) * (ξ ^ 2 - ((ξ * u) ^ 2 + (ξ * v) ^ 2) / 2)
  have hξ : 0 < 1 - ξ ^ 2 := by nlinarith
  have hu : 0 < 1 - u ^ 2 := by nlinarith
  have hv : 0 < 1 - v ^ 2 := by nlinarith
  have x2 := pow_pos x0 2
  --> x2 : 0 < ξ ^ 2
  refine ⟨m0, q0, x2, by linarith, by nlinarith, by nlinarith, ?_⟩
  --> ⊢ |ξ ^ 2 * (√((1 - ξ ^ 2) * ((m + q) ^ 2 - m ^ 2 * ξ ^ 2)) * √(1 - u ^ 2) * √(1 - v ^ 2) * cos (b - a) + (m + q) * u * v) - (m + q) * (ξ * u) * (ξ * v)| ≤ (m + q - m * ξ ^ 2) * (ξ ^ 2 - ((ξ * u) ^ 2 + (ξ * v) ^ 2) / 2)
  have p : 0 ≤ m + q - m * ξ ^ 2 := by nlinarith
  have h1 : √((1 - ξ ^ 2) * ((m + q) ^ 2 - m ^ 2 * ξ ^ 2)) ≤ m + q - m * ξ ^ 2 := sqrt_le_iff.2 ⟨p, by linarith [sq_nonneg (ξ * q)]⟩
  have h2 : √(1 - u ^ 2) * √(1 - v ^ 2) ≤ 1 - (u ^ 2 + v ^ 2) / 2 := by linarith [sq_sqrt hu.le, sq_sqrt hv.le, sq_nonneg (√(1 - u ^ 2) - √(1 - v ^ 2))]
  calc _ = |ξ ^ 2 * √((1 - ξ ^ 2) * ((m + q) ^ 2 - m ^ 2 * ξ ^ 2)) * (√(1 - u ^ 2) * √(1 - v ^ 2)) * cos (b - a)| := by congr 1; /-> ⊢ ξ ^ 2 * (√((1 - ξ ^ 2) * ((m + q) ^ 2 - m ^ 2 * ξ ^ 2)) * √(1 - u ^ 2) * √(1 - v ^ 2) * cos (b - a) + (m + q) * u * v) - (m + q) * (ξ * u) * (ξ * v) = ξ ^ 2 * √((1 - ξ ^ 2) * ((m + q) ^ 2 - m ^ 2 * ξ ^ 2)) * (√(1 - u ^ 2) * √(1 - v ^ 2)) * cos (b - a) -/ ring
    _ ≤ ξ ^ 2 * (m + q - m * ξ ^ 2) * (1 - (u ^ 2 + v ^ 2) / 2) := by
      rw [abs_mul, abs_of_nonneg (by positivity)]
      --> ⊢ … * |cos (b - a)| ≤ …
      exact (mul_le_of_le_one_right (by positivity) (abs_cos_le_one _)).trans (by gcongr)
    _ = _ := by ring

lemma ae_dom : ∀ᵐ y, y ∈ Side → Dom (coords y) := by
  have ms : MeasurableSet {X | ¬ Dom X} := by unfold Dom; /-> ⊢ MeasurableSet {X | ¬(0 < X 0 ∧ 0 < X 1 ∧ 0 < X 2 ∧ X 2 < 1 ∧ X 3 ^ 2 < X 2 ∧ X 4 ^ 2 < X 2 ∧ |X 2 * X 5 - (X 0 + X 1) * X 3 * X 4| ≤ (X 0 + X 1 - X 0 * X 2) * (X 2 - (X 3 ^ 2 + X 4 ^ 2) / 2))} -/ exact measurableSet_setOfPred.2 (by fun_prop)
  have := lintegral_side (measurable_one.indicator ms)
  --> this : ∫⁻ (y : Y) in Side, {X | ¬Dom X}.indicator 1 (coords y) = ENNReal.ofReal sphere * ∫⁻ (p : (ℝ × ℝ) × Angles), ENNReal.ofReal (p.1.1 ^ 3 * p.2.1 ^ 2) * (ENNReal.ofReal (rho (par p)) * {X | ¬Dom X}.indicator 1 (par p)) ∂(νm.prod νm).prod νΩ
  rw [lintegral_eq_zero_of_ae_eq_zero (ae_par.mono fun p hp => by simp [hp]), mul_zero] at this
  --> this : ∫⁻ (y : Y) in Side, {X | ¬Dom X}.indicator 1 (coords y) = 0
  rw [← ae_restrict_iff' side_meas]
  --> ⊢ ∀ᵐ (x : Y) ∂volume.restrict Side, Dom (coords x)
  exact ((lintegral_eq_zero_iff ((measurable_one.indicator ms).comp coords_meas)).1 this).mono fun y hy => by simpa using hy

section
variable {α β : Type} [MeasurableSpace α] [MeasurableSpace β] {μ : Measure α} {ν : Measure β} {f g : α → ℝ} {a b : ℝ}
/-- `f` is integrable, with integral `a`. -/
def Has (μ : Measure α) (f : α → ℝ) (a : ℝ) : Prop := Integrable f μ ∧ ∫ x, f x ∂μ = a
lemma Has.ae (h : Has μ f a) (e : ∀ᵐ x ∂μ, f x = g x) (e' : a = b) : Has μ g b := ⟨h.1.congr e, by rw [← integral_congr_ae e, h.2, e']⟩
lemma Has.congr (h : Has μ f a) (e : ∀ x, f x = g x) (e' : a = b) : Has μ g b := h.ae (ae_of_all _ e) e'
lemma Has.add (h : Has μ f a) (k : Has μ g b) : Has μ (fun x => f x + g x) (a + b) := ⟨h.1.add k.1, by rw [integral_add h.1 k.1, h.2, k.2]⟩
lemma Has.mul (c : ℝ) (h : Has μ f a) : Has μ (fun x => c * f x) (c * a) := ⟨h.1.const_mul c, by rw [integral_const_mul, h.2]⟩
lemma Has.sum (n : ℕ) {f : ℕ → α → ℝ} {a : ℕ → ℝ} (h : ∀ i, Has μ (f i) (a i)) : Has μ (fun x => ∑ i ∈ Finset.range n, f i x) (∑ i ∈ Finset.range n, a i) :=
  ⟨integrable_finsetSum _ fun i _ => (h i).1, by rw [integral_finsetSum _ fun i _ => (h i).1]; /-> ⊢ ∑ i ∈ Finset.range n, ∫ (a : α), f i a ∂μ = ∑ i ∈ Finset.range n, a i -/ simp only [(h _).2]⟩
lemma Has.prod [SFinite μ] [SFinite ν] {g : β → ℝ} (h : Has μ f a) (k : Has ν g b) : Has (μ.prod ν) (fun x => f x.1 * g x.2) (a * b) :=
  ⟨h.1.mul_prod k.1, by rw [integral_prod_mul, h.2, k.2]⟩
end

lemma Has.side {f : (ℕ → ℝ) → ℝ} (hf : Measurable f) {a : ℝ} (h : Has ((νm.prod νm).prod νΩ) (fun p => p.1.1 ^ 3 * p.2.1 ^ 2 * f (par p)) a) :
    Has (volume.restrict Side) (fun y => f (coords y) / rho (coords y)) (sphere * a) := by
  set J : (ℝ × ℝ) × Angles → ℝ≥0∞ := fun p => ENNReal.ofReal sphere * (ENNReal.ofReal (p.1.1 ^ 3 * p.2.1 ^ 2) * ENNReal.ofReal (rho (par p))) with hJ
  have mJ : Measurable J := by fun_prop
  have fin : ∀ᵐ p ∂(νm.prod νm).prod νΩ, J p < ∞ := ae_of_all _ fun p => by simp only [hJ]; /-> p : (ℝ × ℝ) × Angles  ⊢ ENNReal.ofReal sphere * (ENNReal.ofReal (p.1.1 ^ 3 * p.2.1 ^ 2) * ENNReal.ofReal (rho (par p))) < ∞ -/ finiteness
  have e : (volume.restrict Side).map coords = (((νm.prod νm).prod νΩ).withDensity J).map par := Measure.ext_of_lintegral _ fun F hF => by
    --> F : (ℕ → ℝ) → ℝ≥0∞;  hF : Measurable F
    --> ⊢ ∫⁻ (a : ℕ → ℝ), F a ∂Measure.map coords (volume.restrict Side) = ∫⁻ (a : ℕ → ℝ), F a ∂Measure.map par (((νm.prod νm).prod νΩ).withDensity J)
    rw [lintegral_map hF coords_meas, lintegral_map hF par_meas, lintegral_side hF, lintegral_withDensity_eq_lintegral_mul _ mJ (by fun_prop),
      ← lintegral_const_mul' _ _ ENNReal.ofReal_ne_top]
    --> ⊢ ∫⁻ (a : (ℝ × ℝ) × Angles), ENNReal.ofReal sphere * (ENNReal.ofReal (a.1.1 ^ 3 * a.2.1 ^ 2) * (ENNReal.ofReal (rho (par a)) * F (par a))) ∂(νm.prod νm).prod νΩ = ∫⁻ (a : (ℝ × ℝ) × Angles), (J * fun a => F (par a)) a ∂(νm.prod νm).prod νΩ
    simp only [hJ, Pi.mul_apply, mul_assoc]
  have k : Has ((νm.prod νm).prod νΩ) (fun p => (J p).toReal • (f (par p) / rho (par p))) (sphere * a) := (h.mul sphere).ae (ae_par.mono fun p hp => by
    --> p : (ℝ × ℝ) × Angles;  hp : Dom (par p)
    --> ⊢ sphere * (p.1.1 ^ 3 * p.2.1 ^ 2 * f (par p)) = (J p).toReal • (f (par p) / rho (par p))
    have := hp.rho_pos
    --> this : 0 < rho (par p)
    have m0 : 0 < p.1.1 := hp.1
    simp only [hJ, ENNReal.toReal_mul, smul_eq_mul]
    --> ⊢ … = (ENNReal.ofReal sphere).toReal * ((ENNReal.ofReal (p.1.1 ^ 3 * p.2.1 ^ 2)).toReal * (ENNReal.ofReal (rho (par p))).toReal) * (f (par p) / rho (par p))
    rw [ENNReal.toReal_ofReal sphere_pos.le, ENNReal.toReal_ofReal this.le, ENNReal.toReal_ofReal (by positivity)]; field_simp) rfl
  have m : Measurable fun X => f X / rho X := by fun_prop
  constructor
  --> ⊢ Integrable (fun y => f (coords y) / rho (coords y)) (volume.restrict Side)
  · refine (integrable_map_measure m.aestronglyMeasurable coords_meas.aemeasurable).1 ?_
    --> ⊢ Integrable (fun X => f X / rho X) (Measure.map coords (volume.restrict Side))
    rw [e, integrable_map_measure m.aestronglyMeasurable par_meas.aemeasurable, integrable_withDensity_iff_integrable_smul' mJ fin]
    --> ⊢ Integrable (fun x => (J x).toReal • ((fun X => f X / rho X) ∘ par) x) ((νm.prod νm).prod νΩ)
    exact k.1
  --> ⊢ ∫ (x : Y) in Side, (fun y => f (coords y) / rho (coords y)) x = sphere * a
  · rw [← integral_map coords_meas.aemeasurable m.aestronglyMeasurable, e, integral_map par_meas.aemeasurable m.aestronglyMeasurable,
      integral_withDensity_eq_integral_toReal_smul mJ fin, k.2]

lemma Has.two {A B : Y → ℝ} {a b : ℝ} (h : Has (volume.restrict Side) A a) (k : Has (volume.restrict Side) B b) : Has volume (two A B) (a + b) := by
  have ind : ∀ {A a}, Has (volume.restrict Side) A a → Has volume (Side.indicator A) a := fun h =>
    ⟨(integrable_indicator_iff side_meas).2 h.1, (integral_indicator side_meas).trans h.2⟩
  have k' : Has volume (fun y => Side.indicator B (sw y)) b := ⟨sw_mp.integrable_comp_of_integrable (ind k).1,
    (sw_mp.integral_comp (MeasurableEquiv.ofInvolutive sw (fun _ => rfl) sw_mp.measurable).measurableEmbedding _).trans (ind k).2⟩
  refine ((ind h).add k').ae (ae_dom.mono fun y hy => ?_) rfl
  --> y : Y;  hy : y ∈ Side → Dom (coords y)  ⊢ Side.indicator A y + Side.indicator B (sw y) = FF.two A B y
  by_cases s : y ∈ Side
  --> s : y ∈ Side
  · have q : 0 < cq.f y := (hy s).2.1
    have : sw y ∉ Side := by simp only [side_iff, cq_f, cm_f, len_sw] at q ⊢; /-> q : 0 < (len 2 y + len 3 y) / 2 - (len 0 y + len 1 y) / 2  ⊢ ¬0 ≤ (len 0 y + len 1 y) / 2 - (len 2 y + len 3 y) / 2 -/ linarith
    simp [FF.two, s, this]
  --> s : y ∉ Side
  · simp [FF.two, s, sw_side s]

end FF
end

/-! # The integral of a product of two polynomials with an exponential -/
noncomputable section
namespace FF
open MeasureTheory Real Finset

def cosm (n : ℕ) : ℝ := if n % 2 = 0 then ∏ i ∈ range (n / 2), ((2 * i + 1 : ℕ) : ℝ) / ((2 * i + 2 : ℕ) : ℝ) else 0

lemma cosm_int {a b : ℝ} (ha : sin a = 0) (hb : sin b = 0) : ∀ n, ∫ x in a..b, cos x ^ n = (b - a) * cosm n
  | 0 => by simp [cosm]
  | 1 => by simp [cosm, ha, hb]
  | n + 2 => by
    --> ⊢ ∫ (x : ℝ) in a..b, cos x ^ (n + 2) = (b - a) * cosm (n + 2)
    rw [integral_cos_pow, cosm_int ha hb n, ha, hb]
    --> ⊢ (cos b ^ (n + 1) * 0 - cos a ^ (n + 1) * 0) / (↑n + 2) + (↑n + 1) / (↑n + 2) * ((b - a) * cosm n) = (b - a) * cosm (n + 2)
    simp only [cosm, Nat.add_mod_right, Nat.add_div_right n two_pos, prod_range_succ]
    --> ⊢ … + (↑n + 1) / (↑n + 2) * ((b - a) * if n % 2 = 0 then ∏ i ∈ range (n / 2), ↑(2 * i + 1) / ↑(2 * i + 2) else 0) = (b - a) * if n % 2 = 0 then (∏ i ∈ range (n / 2), ↑(2 * i + 1) / ↑(2 * i + 2)) * (↑(2 * (n / 2) + 1) / ↑(2 * (n / 2) + 2)) else 0
    split_ifs with h
    --> h : n % 2 = 0  ⊢ … + (↑n + 1) / (↑n + 2) * ((b - a) * …) = (b - a) * (… * …)
    · rw [show 2 * (n / 2) = n by omega]; push_cast; /-> ⊢ … + (↑n + 1) / (↑n + 2) * ((b - a) * ∏ x ∈ range (n / 2), (2 * ↑x + 1) / (2 * ↑x + 2)) = (b - a) * ((∏ x ∈ range (n / 2), (2 * ↑x + 1) / (2 * ↑x + 2)) * ((↑n + 1) / (↑n + 2))) -/ ring
    --> h : ¬n % 2 = 0
    --> ⊢ (cos b ^ (n + 1) * 0 - cos a ^ (n + 1) * 0) / (↑n + 2) + (↑n + 1) / (↑n + 2) * ((b - a) * 0) = (b - a) * 0
    · ring

lemma has_interval {f : ℝ → ℝ} (hf : Continuous f) {a b : ℝ} (h : a ≤ b) : Has (volume.restrict (Set.Ioo a b)) f (∫ x in a..b, f x) :=
  ⟨hf.integrableOn_Icc.mono_set Set.Ioo_subset_Icc_self, by rw [intervalIntegral.integral_of_le h, integral_Ioc_eq_integral_Ioo]⟩

/-- The weight in η², which is 1 for the energy (kind 0) and Chebyshev's for the squared residual, and its moments. -/
def we (kind : ℕ) (s : ℝ) : ℝ := if kind = 0 then 1 else (√(1 - s))⁻¹
def em (kind n : ℕ) : ℝ := if kind = 0 then (if n % 2 = 0 then 2 / ((n + 1 : ℕ) : ℝ) else 0) else π * cosm n
def xm (n : ℕ) : ℝ := 1 / ((n + 3 : ℕ) : ℝ)
@[fun_prop] lemma we_meas (kind : ℕ) : Measurable (we kind) := by unfold we; /-> ⊢ Measurable fun s => if kind = 0 then 1 else (√(1 - s))⁻¹ -/ split_ifs <;> fun_prop

lemma integrable_we (kind : ℕ) {f : ℝ → ℝ} (hf : Continuous f) : Integrable (fun x => we kind (x ^ 2) * f x) νη := by
  refine (intervalIntegrable_iff_integrableOn_Ioo_of_le (by norm_num)).1 (IntervalIntegrable.mul_continuousOn ?_ hf.continuousOn)
  --> ⊢ IntervalIntegrable (fun x => we kind (x ^ 2)) volume (-1) 1
  unfold we; split_ifs
  --> h✝ : kind = 0  ⊢ IntervalIntegrable (fun x => 1) volume (-1) 1
  · simp
  --> h✝ : ¬kind = 0  ⊢ IntervalIntegrable (fun x => (√(1 - x ^ 2))⁻¹) volume (-1) 1
  · simpa using Polynomial.Chebyshev.intervalIntegrable_sqrt_one_sub_sq_inv

lemma has_em (kind n : ℕ) : Has νη (fun x => we kind (x ^ 2) * x ^ n) (em kind n) := by
  refine ⟨integrable_we kind (by fun_prop), ?_⟩
  --> ⊢ ∫ (x : ℝ), (fun x => we kind (x ^ 2) * x ^ n) x ∂νη = em kind n
  rw [← integral_Ioc_eq_integral_Ioo, ← intervalIntegral.integral_of_le (by norm_num)]
  --> ⊢ ∫ (x : ℝ) in -1..1, we kind (x ^ 2) * x ^ n = em kind n
  unfold we em; split_ifs with a b
  --> a : kind = 0;  b : n % 2 = 0  ⊢ ∫ (x : ℝ) in -1..1, 1 * x ^ n = 2 / ↑(n + 1)
  · simp [pow_succ, (Nat.even_iff.2 b).neg_one_pow, one_add_one_eq_two]
  --> a : kind = 0;  b : ¬n % 2 = 0  ⊢ ∫ (x : ℝ) in -1..1, 1 * x ^ n = 0
  · simp [pow_succ, (Nat.odd_iff.2 (by omega) : Odd n).neg_one_pow]
  --> a : ¬kind = 0  ⊢ ∫ (x : ℝ) in -1..1, (√(1 - x ^ 2))⁻¹ * x ^ n = π * cosm n
  · have := (Polynomial.Chebyshev.integral_measureT fun x => x ^ n).symm.trans Polynomial.Chebyshev.integral_measureT_eq_integral_cos
    --> this : ∫ (x : ℝ) in -1..1, x ^ n * √(1 - x ^ 2)⁻¹ = ∫ (θ : ℝ) in 0..π, cos θ ^ n
    rw [cosm_int sin_zero sin_pi] at this
    --> this : ∫ (x : ℝ) in -1..1, x ^ n * √(1 - x ^ 2)⁻¹ = (π - 0) * cosm n
    simpa [mul_comm] using this

/-- The moments with an extra factor of `(1 - x²) ^ h`. -/
def cap (m : ℕ → ℝ) (h n : ℕ) : ℝ := ∑ i ∈ range (h + 1), (-1) ^ i * (h.choose i : ℕ) * m (n + 2 * i)

lemma has_cap {ν : Measure ℝ} {w : ℝ → ℝ} {m : ℕ → ℝ} (H : ∀ n, Has ν (fun x => w x * x ^ n) (m n)) (h n : ℕ) :
    Has ν (fun x => w x * (x ^ n * (1 - x ^ 2) ^ h)) (cap m h n) := by
  refine (Has.sum (h + 1) fun i => (H (n + 2 * i)).mul ((-1) ^ i * (h.choose i : ℕ))).congr (fun x => ?_) rfl
  --> x : ℝ
  --> ⊢ ∑ i ∈ range (h + 1), (-1) ^ i * ↑(h.choose i) * (w x * x ^ (n + 2 * i)) = w x * (x ^ n * (1 - x ^ 2) ^ h)
  rw [sub_eq_neg_add, add_pow]; simp only [mul_sum]; /-> ⊢ … = ∑ i ∈ range (h + 1), w x * (x ^ n * ((-x ^ 2) ^ i * 1 ^ (h - i) * ↑(h.choose i))) -/ exact sum_congr rfl fun i _ => by ring

lemma has_angles {f g : ℝ → ℝ} {a b : ℝ} (hf : Has νη f a) (hg : Has νη g b) (n : ℕ) :
    Has (νA.prod νA) (fun o => f o.1.1 * g o.2.1 * cos (o.2.2 - o.1.2) ^ n) ((2 * π) ^ 2 * cosm n * a * b) := by
  have hc : ∀ φ n, Has νφ (fun x => cos (x - φ) ^ n) (2 * π * cosm n) := fun φ n => by
    --> φ : ℝ  ⊢ Has νφ (fun x => cos (x - φ) ^ n) (2 * π * cosm n)
    refine (has_interval (f := fun x => cos (x - φ) ^ n) (by fun_prop) (by linarith [pi_pos])).congr (fun _ => rfl) ?_
    --> ⊢ ∫ (x : ℝ) in -π..π, cos (x - φ) ^ n = 2 * π * cosm n
    rw [intervalIntegral.integral_comp_sub_right (fun x => cos x ^ n), show π - φ = -π - φ + 2 * π by ring,
      Function.Periodic.intervalIntegral_add_eq (f := fun x => cos x ^ n) (cos_periodic.comp (· ^ n)) _ 0, cosm_int sin_zero (by simp)]; /-> ⊢ (0 + 2 * π - 0) * cosm n = 2 * π * cosm n -/ ring
  have h1 : Has νφ (fun _ => 1) (2 * π) := by simpa [cosm] using hc 0 0
  --> h1 : Has νφ (fun x => 1) (2 * π)
  have i : Integrable (fun o => f o.1.1 * g o.2.1 * cos (o.2.2 - o.1.2) ^ n) (νA.prod νA) :=
    Integrable.mul_bdd (c := 1) (by simpa using ((hf.prod h1).prod (hg.prod h1)).1) (by fun_prop)
      (ae_of_all _ fun o => by rw [norm_pow]; /-> o : (ℝ × ℝ) × ℝ × ℝ  ⊢ ‖cos (o.2.2 - o.1.2)‖ ^ n ≤ 1 -/ exact pow_le_one₀ (norm_nonneg _) (abs_cos_le_one _))
  refine ⟨i, ?_⟩
  --> ⊢ ∫ (x : (ℝ × ℝ) × ℝ × ℝ), … x ∂νA.prod νA = (2 * π) ^ 2 * cosm n * a * b
  rw [integral_prod _ i]
  --> ⊢ ∫ (x : ℝ × ℝ), ∫ (y : ℝ × ℝ), f (x, y).1.1 * g (x, y).2.1 * cos ((x, y).2.2 - (x, y).1.2) ^ n ∂νA ∂νA = (2 * π) ^ 2 * cosm n * a * b
  have e := (hf.prod h1).2
  --> e : ∫ (x : ℝ × ℝ), (fun x => f x.1 * 1) x ∂νη.prod νφ = a * (2 * π)
  simp only [mul_one] at e
  --> e : ∫ (x : ℝ × ℝ), f x.1 ∂νη.prod νφ = a * (2 * π)
  simp only [mul_assoc, integral_const_mul, (hg.prod (hc _ n)).2, integral_mul_const, e]; /-> ⊢ a * (2 * (π * (b * (2 * (π * cosm n))))) = (2 * π) ^ 2 * (cosm n * (a * b)) -/ ring

/-- The angular integral of `ξ^D ηu^l ηv^k w^n` is the sum over `e` of this times `m^(2e) t^(n-2e)`. -/
def mom (kind D l k n e : ℕ) : ℝ := ∑ g ∈ range (n + 1), if g % 2 = 0 then
  (n.choose g : ℕ) * cosm g * ((g / 2).choose e : ℕ) * (-1) ^ e * cap xm (g / 2) (D + 2 * e)
    * cap (em kind) (g / 2) (l + (n - g)) * cap (em kind) (g / 2) (k + (n - g)) else 0

lemma has_mom (kind D l k n : ℕ) {m t : ℝ} (hm : m ^ 2 ≤ t ^ 2) :
    Has νΩ (fun o => o.1 ^ 2 * o.1 ^ D * (we kind (o.2.1.1 ^ 2) * o.2.1.1 ^ l) * (we kind (o.2.2.1 ^ 2) * o.2.2.1 ^ k) * ww m t o ^ n)
      (∑ e ∈ range (n / 2 + 1), mom kind D l k n e * ((2 * π) ^ 2 * (m ^ (2 * e) * t ^ (n - 2 * e)))) := by
  have hx : ∀ n, Has νξ (fun x => x ^ 2 * x ^ n) (xm n) := fun n =>
    (has_interval (continuous_pow (n + 2)) zero_le_one).congr (fun x => by ring) (by simp [xm]; /-> ⊢ ↑n + 2 + 1 = ↑n + 3 -/ ring)
  have h1 := fun g : ℕ => has_interval (f := fun x => x ^ 2 * x ^ D * √((1 - x ^ 2) * (t ^ 2 - m ^ 2 * x ^ 2)) ^ g) (by fun_prop) zero_le_one
  --> h1 : ∀ (g : ℕ), Has (volume.restrict (Set.Ioo 0 1)) (fun x => x ^ 2 * x ^ D * √((1 - x ^ 2) * (t ^ 2 - m ^ 2 * x ^ 2)) ^ g) (∫ (x : ℝ) in 0..1, x ^ 2 * x ^ D * √((1 - x ^ 2) * (t ^ 2 - m ^ 2 * x ^ 2)) ^ g)
  have h2 : ∀ l g : ℕ, Has νη (fun x => we kind (x ^ 2) * (x ^ l * √(1 - x ^ 2) ^ g)) _ := fun l g => ⟨integrable_we kind (by fun_prop), rfl⟩
  --> h2 : ∀ (l g : ℕ), Has νη (fun x => we kind (x ^ 2) * (x ^ l * √(1 - x ^ 2) ^ g)) (∫ (x : ℝ), (fun x => we kind (x ^ 2) * (x ^ l * √(1 - x ^ 2) ^ g)) x ∂νη)
  refine (Has.sum (n + 1) fun g => ((h1 g).prod (has_angles (h2 (l + (n - g)) g) (h2 (k + (n - g)) g) g)).mul ((n.choose g : ℕ) * t ^ (n - g))).congr (fun o => ?_) ?_
  --> o : ℝ × (ℝ × ℝ) × ℝ × ℝ
  --> ⊢ ∑ i ∈ range (n + 1), ↑(n.choose i) * t ^ (n - i) * (o.1 ^ 2 * o.1 ^ D * √((1 - o.1 ^ 2) * (t ^ 2 - m ^ 2 * o.1 ^ 2)) ^ i * (we kind (o.2.1.1 ^ 2) * (o.2.1.1 ^ (l + (n - i)) * √(1 - o.2.1.1 ^ 2) ^ i) * (we kind (o.2.2.1 ^ 2) * (o.2.2.1 ^ (k + (n - i)) * √(1 - o.2.2.1 ^ 2) ^ i)) * cos (o.2.2.2 - o.2.1.2) ^ i)) = …
  · rw [ww, add_pow, mul_sum]; /-> ⊢ … = ∑ i ∈ range (n + 1), … * ((√((1 - o.1 ^ 2) * (t ^ 2 - m ^ 2 * o.1 ^ 2)) * √(1 - o.2.1.1 ^ 2) * √(1 - o.2.2.1 ^ 2) * cos (o.2.2.2 - o.2.1.2)) ^ i * (t * o.2.1.1 * o.2.2.1) ^ (n - i) * ↑(n.choose i)) -/ exact sum_congr rfl fun g _ => by simp only [mul_pow, pow_add]; /-> g : ℕ;  x✝ : g ∈ range (n + 1)  ⊢ (long) -/ ring
  --> ⊢ ∑ i ∈ range (n + 1), ↑(n.choose i) * t ^ (n - i) * ((∫ (x : ℝ) in 0..1, x ^ 2 * x ^ D * √((1 - x ^ 2) * (t ^ 2 - m ^ 2 * x ^ 2)) ^ i) * (((2 * π) ^ 2 * cosm i * ∫ (x : ℝ), (fun x => we kind (x ^ 2) * (x ^ (l + (n - i)) * √(1 - x ^ 2) ^ i)) x ∂νη) * ∫ (x : ℝ), (fun x => we kind (x ^ 2) * (x ^ (k + (n - i)) * √(1 - x ^ 2) ^ i)) x ∂νη)) = ∑ e ∈ range (n / 2 + 1), …
  simp only [mom, sum_mul]; rw [sum_comm]
  refine sum_congr rfl fun g hg => ?_
  --> g : ℕ;  hg : g ∈ range (n + 1)  ⊢ (long)
  rw [mem_range] at hg
  --> hg : g < n + 1  ⊢ (long)
  split_ifs with ev
  swap; /-> ev : ¬g % 2 = 0  ⊢ ↑(n.choose g) * t ^ (n - g) * ((∫ (x : ℝ) in 0..1, x ^ 2 * x ^ D * … ^ g) * (((2 * π) ^ 2 * cosm g * ∫ (x : ℝ), we kind (x ^ 2) * (x ^ (l + (n - g)) * √(1 - x ^ 2) ^ g) ∂νη) * ∫ (x : ℝ), we kind (x ^ 2) * (x ^ (k + (n - g)) * √(1 - x ^ 2) ^ g) ∂νη)) = ∑ x ∈ range (n / 2 + 1), 0 * ((2 * π) ^ 2 * (m ^ (2 * x) * t ^ (n - 2 * x))) -/ simp [cosm, ev]
  --> ev : g % 2 = 0  ⊢ (long)
  obtain ⟨h, rfl⟩ : ∃ h, g = 2 * h := ⟨g / 2, by omega⟩
  have e2 : ∀ l, ∫ x, we kind (x ^ 2) * (x ^ l * √(1 - x ^ 2) ^ (2 * h)) ∂νη = cap (em kind) h l := fun l =>
    ((has_cap (has_em kind) h l).ae ((ae_restrict_mem measurableSet_Ioo).mono fun x ⟨a, b⟩ => by rw [pow_mul, sq_sqrt (by nlinarith)]) rfl).2
  have e1 := (h1 (2 * h)).2.symm.trans ((Has.sum (n / 2 + 1) fun e => (has_cap hx h (D + 2 * e)).mul ((h.choose e : ℕ) * (-1) ^ e * m ^ (2 * e) * t ^ (2 * (h - e)))).ae
    ((ae_restrict_mem measurableSet_Ioo).mono fun x ⟨a, b⟩ => by
      --> x : ℝ;  x✝ : x ∈ Set.Ioo 0 1;  a : 0 < x;  b : x < 1
      --> ⊢ ∑ i ∈ range (n / 2 + 1), ↑(h.choose i) * (-1) ^ i * m ^ (2 * i) * t ^ (2 * (h - i)) * (x ^ 2 * (x ^ (D + 2 * i) * (1 - x ^ 2) ^ h)) = x ^ 2 * x ^ D * … ^ (2 * h)
      have : 0 ≤ 1 - x ^ 2 := by nlinarith
      rw [pow_mul (√_), sq_sqrt (mul_nonneg this (by nlinarith [sq_nonneg m])), mul_pow, sub_eq_neg_add (t ^ 2), add_pow,
        ← sum_subset (range_mono (by omega : h + 1 ≤ n / 2 + 1)) fun e _ he => by simp [Nat.choose_eq_zero_of_lt (by simpa using he : h < e)]]
      --> ⊢ ∑ x_1 ∈ range (h + 1), ↑(h.choose x_1) * (-1) ^ x_1 * m ^ (2 * x_1) * t ^ (2 * (h - x_1)) * (x ^ 2 * (x ^ (D + 2 * x_1) * (1 - x ^ 2) ^ h)) = x ^ 2 * x ^ D * ((1 - x ^ 2) ^ h * ∑ m_1 ∈ range (h + 1), (-(m ^ 2 * x ^ 2)) ^ m_1 * (t ^ 2) ^ (h - m_1) * ↑(h.choose m_1))
      simp only [mul_sum]; exact sum_congr rfl fun i _ => by ring) rfl).2
  --> e1 : ∫ (x : ℝ) in 0..1, x ^ 2 * x ^ D * √((1 - x ^ 2) * (t ^ 2 - m ^ 2 * x ^ 2)) ^ (2 * h) = ∑ i ∈ range (n / 2 + 1), ↑(h.choose i) * (-1) ^ i * m ^ (2 * i) * t ^ (2 * (h - i)) * cap xm h (D + 2 * i)
  --> ⊢ (long)
  rw [e1, e2, e2, Nat.mul_div_cancel_left h two_pos, sum_mul, mul_sum]
  refine sum_congr rfl fun e _ => ?_
  --> e : ℕ;  x✝ : e ∈ range (n / 2 + 1)
  --> ⊢ ↑(n.choose (2 * h)) * t ^ (n - 2 * h) * (↑(h.choose e) * (-1) ^ e * m ^ (2 * e) * t ^ (2 * (h - e)) * cap xm h (D + 2 * e) * ((2 * π) ^ 2 * cosm (2 * h) * cap (em kind) h (l + (n - 2 * h)) * cap (em kind) h (k + (n - 2 * h)))) = ↑(n.choose (2 * h)) * cosm (2 * h) * ↑(h.choose e) * (-1) ^ e * cap xm h (D + 2 * e) * cap (em kind) h (l + (n - 2 * h)) * cap (em kind) h (k + (n - 2 * h)) * …
  rcases lt_or_ge h e with he | he
  --> he : h < e
  · simp [Nat.choose_eq_zero_of_lt he]
  --> he : e ≤ h
  · rw [show n - 2 * e = n - 2 * h + 2 * (h - e) by omega]; /-> ⊢ … = … * ((2 * π) ^ 2 * (m ^ (2 * e) * t ^ (n - 2 * h + 2 * (h - e)))) -/ ring

def chan (e : ℕ → ℕ) (X : ℕ → ℝ) : ℝ := ∏ v ∈ range 4, X (v + 2) ^ e v
def wη (kind : ℕ) (X : ℕ → ℝ) : ℝ := we kind (X 3 ^ 2 / X 2) * we kind (X 4 ^ 2 / X 2)
/-- The integral of `f / rho` over one side is `a`, up to a fixed factor. -/
def HasI (f : (ℕ → ℝ) → ℝ) (a : ℝ) : Prop := Has (volume.restrict Side) (fun y => f (coords y) / rho (coords y)) (sphere * (2 * π) ^ 2 * a)

lemma hasI_chan (kind : ℕ) (e : ℕ → ℕ) {f : ℝ × ℝ → ℝ} (hf : Measurable f) {Z : ℕ → ℕ → ℝ}
    (hZ : ∀ j g, Has (νm.prod νm) (fun p => p.1 ^ 3 * f p * (p.1 ^ j * (p.1 + p.2) ^ g)) (Z j g)) :
    HasI (fun X => f (X 0, X 1) * wη kind X * chan e X)
      (∑ i ∈ range (e 3 / 2 + 1), mom kind (2 * e 0 + e 1 + e 2) (e 1) (e 2) (e 3) i * Z (2 * i) (e 3 - 2 * i)) := by
  have mc : Measurable (chan e) := by unfold chan; /-> ⊢ Measurable fun X => ∏ v ∈ range 4, X (v + 2) ^ e v -/ fun_prop
  unfold HasI; rw [mul_assoc]
  --> ⊢ Has (volume.restrict Side) (fun y => … (coords y) / rho (coords y)) (sphere * ((2 * π) ^ 2 * ∑ i ∈ range (e 3 / 2 + 1), …))
  refine Has.side (f := fun X => f (X 0, X 1) * wη kind X * chan e X) (by unfold wη; fun_prop) ?_
  --> ⊢ Has ((νm.prod νm).prod νΩ) (fun p => p.1.1 ^ 3 * p.2.1 ^ 2 * (f (par p 0, par p 1) * wη kind (par p) * chan e (par p))) …
  have i : Integrable (fun p => p.1.1 ^ 3 * f p.1 * (p.2.1 ^ 2 * p.2.1 ^ (2 * e 0 + e 1 + e 2) * (we kind (p.2.2.1.1 ^ 2) * p.2.2.1.1 ^ e 1)
      * (we kind (p.2.2.2.1 ^ 2) * p.2.2.2.1 ^ e 2) * ww p.1.1 (p.1.1 + p.1.2) p.2 ^ e 3)) ((νm.prod νm).prod νΩ) := by
    refine (((hZ 0 (e 3)).prod (has_mom kind 0 0 0 0 (le_refl (0 ^ 2)))).1.mul_bdd (g := fun p => chan e (par p) / (p.1.1 + p.1.2) ^ e 3) (c := 1)
      (Measurable.aestronglyMeasurable (by fun_prop)) (ae_par.mono fun p hp => ?_)).congr (ae_par.mono fun p hp => ?_)
    --> p : (ℝ × ℝ) × Angles;  hp : Dom (par p)  ⊢ ‖chan e (par p) / (p.1.1 + p.1.2) ^ e 3‖ ≤ 1
    · change ‖chan e (par p) / (par p 0 + par p 1) ^ e 3‖ ≤ 1
      generalize par p = X at *
      --> X : ℕ → ℝ;  hp : Dom X  ⊢ ‖chan e X / (X 0 + X 1) ^ e 3‖ ≤ 1
      obtain ⟨a, b, c, d, x, y, w⟩ := hp
      --> a : 0 < X 0;  b : 0 < X 1;  c : 0 < X 2;  d : X 2 < 1;  x : X 3 ^ 2 < X 2;  y : X 4 ^ 2 < X 2
      --> w : |X 2 * X 5 - (X 0 + X 1) * X 3 * X 4| ≤ (X 0 + X 1 - X 0 * X 2) * (X 2 - (X 3 ^ 2 + X 4 ^ 2) / 2)
      have t : 0 < X 0 + X 1 := by positivity
      have h2 : |X 2| ≤ 1 := abs_le.2 ⟨by linarith, d.le⟩
      have h3 : |X 3| ≤ 1 := (sq_le_one_iff_abs_le_one _).1 (by linarith)
      have h4 : |X 4| ≤ 1 := (sq_le_one_iff_abs_le_one _).1 (by linarith)
      have h5 : |X 5| ≤ X 0 + X 1 := by
        have := mul_pos (mul_pos a c) (by linarith : 0 < X 2 - (X 3 ^ 2 + X 4 ^ 2) / 2)
        --> this : 0 < X 0 * X 2 * (X 2 - (X 3 ^ 2 + X 4 ^ 2) / 2)
        rw [abs_le] at w ⊢
        --> w : -((X 0 + X 1 - X 0 * X 2) * (X 2 - (X 3 ^ 2 + X 4 ^ 2) / 2)) ≤ X 2 * X 5 - (X 0 + X 1) * X 3 * X 4 ∧ X 2 * X 5 - (X 0 + X 1) * X 3 * X 4 ≤ …
        --> ⊢ -(X 0 + X 1) ≤ X 5 ∧ X 5 ≤ X 0 + X 1
        constructor <;> refine le_of_mul_le_mul_left ?_ c <;>
          linarith [mul_nonneg t.le (sq_nonneg (X 3 + X 4)), mul_nonneg t.le (sq_nonneg (X 3 - X 4))]
      simp only [chan, prod_range_succ, prod_range_zero, one_mul, norm_eq_abs, abs_div, abs_mul, abs_pow, abs_of_pos t]
      --> ⊢ |X (0 + 2)| ^ e 0 * |X (1 + 2)| ^ e 1 * |X (2 + 2)| ^ e 2 * |X (3 + 2)| ^ e 3 / (X 0 + X 1) ^ e 3 ≤ 1
      rw [div_le_one (by positivity)]
      --> ⊢ |X (0 + 2)| ^ e 0 * |X (1 + 2)| ^ e 1 * |X (2 + 2)| ^ e 2 * |X (3 + 2)| ^ e 3 ≤ (X 0 + X 1) ^ e 3
      calc _ ≤ 1 ^ e 0 * 1 ^ e 1 * 1 ^ e 2 * (X 0 + X 1) ^ e 3 := by gcongr
        _ = _ := by simp
    --> p : (ℝ × ℝ) × Angles;  hp : Dom (par p)
    --> ⊢ (fun x => x.1.1 ^ 3 * f x.1 * (x.1.1 ^ 0 * (x.1.1 + x.1.2) ^ e 3) * (x.2.1 ^ 2 * x.2.1 ^ 0 * (we kind (x.2.2.1.1 ^ 2) * x.2.2.1.1 ^ 0) * (we kind (x.2.2.2.1 ^ 2) * x.2.2.2.1 ^ 0) * ww 0 0 x.2 ^ 0) * (chan e (par x) / (x.1.1 + x.1.2) ^ e 3)) p = … p
    · have : 0 < p.1.1 + p.1.2 := add_pos hp.1 hp.2.1
      simp only [chan, prod_range_succ, prod_range_zero, par, vec]; field_simp; /-> ⊢ p.1.1 ^ 3 * f p.1 * p.2.1 ^ 2 * we kind (p.2.2.1.1 ^ 2) * we kind (p.2.2.2.1 ^ 2) * (p.2.1 ^ 2) ^ e 0 * (p.2.1 * p.2.2.1.1) ^ e 1 * (p.2.1 * p.2.2.2.1) ^ e 2 * ww p.1.1 (p.1.1 + p.1.2) p.2 ^ e 3 = p.1.1 ^ 3 * f p.1 * p.2.1 ^ 2 * we kind (p.2.2.1.1 ^ 2) * we kind (p.2.2.2.1 ^ 2) * ww p.1.1 (p.1.1 + p.1.2) p.2 ^ e 3 * p.2.1 ^ (2 * e 0 + e 1 + e 2) * p.2.2.1.1 ^ e 1 * p.2.2.2.1 ^ e 2 -/ ring
  refine Has.ae ⟨i, rfl⟩ (ae_par.mono fun p hp => ?_) ?_
  --> p : (ℝ × ℝ) × Angles;  hp : Dom (par p)
  --> ⊢ p.1.1 ^ 3 * f p.1 * (p.2.1 ^ 2 * p.2.1 ^ (2 * e 0 + e 1 + e 2) * (we kind (p.2.2.1.1 ^ 2) * p.2.2.1.1 ^ e 1) * (we kind (p.2.2.2.1 ^ 2) * p.2.2.2.1 ^ e 2) * ww p.1.1 (p.1.1 + p.1.2) p.2 ^ e 3) = …
  · have : p.2.1 ^ 2 ≠ 0 := hp.2.2.1.ne'
    simp only [chan, wη, prod_range_succ, prod_range_zero, par, vec, mul_pow, mul_div_cancel_left₀ _ this]; /-> ⊢ … = p.1.1 ^ 3 * p.2.1 ^ 2 * (f (p.1.1, p.1.2) * (we kind (p.2.2.1.1 ^ 2) * we kind (p.2.2.2.1 ^ 2)) * (1 * (p.2.1 ^ 2) ^ e 0 * (p.2.1 ^ e 1 * p.2.2.1.1 ^ e 1) * (p.2.1 ^ e 2 * p.2.2.2.1 ^ e 2) * ww p.1.1 (p.1.1 + p.1.2) p.2 ^ e 3)) -/ ring
  --> ⊢ ∫ (x : (ℝ × ℝ) × Angles), x.1.1 ^ 3 * f x.1 * (x.2.1 ^ 2 * x.2.1 ^ (2 * e 0 + e 1 + e 2) * (we kind (x.2.2.1.1 ^ 2) * x.2.2.1.1 ^ e 1) * (we kind (x.2.2.2.1 ^ 2) * x.2.2.2.1 ^ e 2) * ww x.1.1 (x.1.1 + x.1.2) x.2 ^ e 3) ∂(νm.prod νm).prod νΩ = (2 * π) ^ 2 * …
  rw [integral_prod _ i]
  --> ⊢ ∫ (x : ℝ × ℝ), ∫ (y : Angles), (x, y).1.1 ^ 3 * f (x, y).1 * ((x, y).2.1 ^ 2 * (x, y).2.1 ^ (2 * e 0 + e 1 + e 2) * (we kind ((x, y).2.2.1.1 ^ 2) * (x, y).2.2.1.1 ^ e 1) * (we kind ((x, y).2.2.2.1 ^ 2) * (x, y).2.2.2.1 ^ e 2) * ww (x, y).1.1 ((x, y).1.1 + (x, y).1.2) (x, y).2 ^ e 3) ∂νΩ ∂νm.prod νm = …
  refine (((Has.sum (e 3 / 2 + 1) fun i => (hZ (2 * i) (e 3 - 2 * i)).mul (mom kind (2 * e 0 + e 1 + e 2) (e 1) (e 2) (e 3) i)).mul ((2 * π) ^ 2)).ae
    (ae_radial.mono fun p hp => ?_) rfl).2
  --> p : ℝ × ℝ;  hp : 0 < p.1 ∧ 0 < p.2
  --> ⊢ (2 * π) ^ 2 * ∑ i ∈ range (e 3 / 2 + 1), … * (p.1 ^ 3 * f p * (p.1 ^ (2 * i) * (p.1 + p.2) ^ (e 3 - 2 * i))) = ∫ (y : Angles), (p, y).1.1 ^ 3 * f (p, y).1 * ((p, y).2.1 ^ 2 * (p, y).2.1 ^ (2 * e 0 + e 1 + e 2) * (we kind ((p, y).2.2.1.1 ^ 2) * (p, y).2.2.1.1 ^ e 1) * (we kind ((p, y).2.2.2.1 ^ 2) * (p, y).2.2.2.1 ^ e 2) * ww (p, y).1.1 ((p, y).1.1 + (p, y).1.2) (p, y).2 ^ e 3) ∂νΩ
  dsimp only
  --> ⊢ … = ∫ (y : Angles), p.1 ^ 3 * f p * (y.1 ^ 2 * y.1 ^ (2 * e 0 + e 1 + e 2) * (we kind (y.2.1.1 ^ 2) * y.2.1.1 ^ e 1) * (we kind (y.2.2.1 ^ 2) * y.2.2.1 ^ e 2) * ww p.1 (p.1 + p.2) y ^ e 3) ∂νΩ
  rw [integral_const_mul, (has_mom _ _ _ _ _ (by nlinarith)).2]
  --> ⊢ … = p.1 ^ 3 * f p * ∑ e_1 ∈ range (e 3 / 2 + 1), mom kind (2 * e 0 + e 1 + e 2) (e 1) (e 2) (e 3) e_1 * ((2 * π) ^ 2 * (p.1 ^ (2 * e_1) * (p.1 + p.2) ^ (e 3 - 2 * e_1)))
  simp only [mul_sum]; /-> ⊢ ∑ i ∈ range (e 3 / 2 + 1), (2 * π) ^ 2 * (… * …) = ∑ i ∈ range (e 3 / 2 + 1), p.1 ^ 3 * f p * (mom kind (2 * e 0 + e 1 + e 2) (e 1) (e 2) (e 3) i * ((2 * π) ^ 2 * (p.1 ^ (2 * i) * (p.1 + p.2) ^ (e 3 - 2 * i)))) -/ exact sum_congr rfl fun _ _ => by ring

section
variable {f g : (ℕ → ℝ) → ℝ} {a b : ℝ}
lemma HasI.congr (h : HasI f a) (e : ∀ X, f X = g X) : HasI g a := by rwa [← funext e]
lemma HasI.add (h : HasI f a) (k : HasI g b) : HasI (fun X => f X + g X) (a + b) := (Has.add h k).congr (fun _ => by ring) (by ring)
lemma HasI.mul (c : ℝ) (h : HasI f a) : HasI (fun X => c * f X) (c * a) := (Has.mul c h).congr (fun _ => by ring) (by ring)
lemma HasI.sum (n : ℕ) {f : ℕ → (ℕ → ℝ) → ℝ} {a : ℕ → ℝ} (h : ∀ i < n, HasI (f i) (a i)) : HasI (fun X => ∑ i ∈ range n, f i X) (∑ i ∈ range n, a i) := by
  induction n with
  --> h : ∀ i < 0, HasI (f i) (a i)  ⊢ HasI (fun X => ∑ i ∈ range 0, f i X) (∑ i ∈ range 0, a i)
  | zero => simp [HasI, Has]
  --> ih : (∀ i < n, HasI (f i) (a i)) → HasI (fun X => ∑ i ∈ range n, f i X) (∑ i ∈ range n, a i)
  --> h : ∀ i < n + 1, HasI (f i) (a i)
  --> ⊢ HasI (fun X => ∑ i ∈ range (n + 1), f i X) (∑ i ∈ range (n + 1), a i)
  | succ n ih => simp only [sum_range_succ]; /-> ⊢ HasI (fun X => ∑ i ∈ range n, f i X + f n X) (∑ i ∈ range n, a i + a n) -/ exact (ih fun i _ => h i (by omega)).add (h n (by omega))
end

def gam (b : ℝ) (n : ℕ) : ℝ := (n.factorial : ℕ) / b ^ (n + 1)
def radm (w : ℕ → ℝ) (a : ℝ) (n : ℕ) : ℝ := ∑ i ∈ range 4, w i * gam a (n + i)
def wm (w : ℕ → ℝ) (m : ℝ) : ℝ := ∑ i ∈ range 4, w i * m ^ i
def Poly.rad (P : Poly) (c : ℕ) (p : ℝ × ℝ) : ℝ := ∑ j ∈ range P.nj, ∑ k ∈ range P.nk, P.c c j k * (p.1 ^ j * p.2 ^ k)
/-- One channel, with its exponential. -/
def Poly.part (P : Poly) (α β : ℝ) (X : ℕ → ℝ) (c : ℕ) : ℝ := exp (-α * X 0 + -β * X 1) * P.rad c (X 0, X 1) * chan (P.e c) X
def Poly.full (P : Poly) (α β : ℝ) (X : ℕ → ℝ) : ℝ := exp (-α * X 0 + -β * X 1) * P.eval X
lemma Poly.full_eq (P : Poly) (α β X) : P.full α β X = ∑ c ∈ range P.N, P.part α β X c := by
  simp only [full, part, eval, rad, chan, mul_sum, sum_mul, mul_assoc]

def pair (kind : ℕ) (w : ℕ → ℝ) (α β γ : ℝ) (P Q : Poly) (a b : ℕ) : ℝ :=
  ∑ e ∈ range ((P.e a 3 + Q.e b 3) / 2 + 1),
    mom kind (2 * (P.e a 0 + Q.e b 0) + (P.e a 1 + Q.e b 1) + (P.e a 2 + Q.e b 2)) (P.e a 1 + Q.e b 1) (P.e a 2 + Q.e b 2) (P.e a 3 + Q.e b 3) e *
    ∑ j ∈ range P.nj, ∑ k ∈ range P.nk, P.c a j k * ∑ i ∈ range (P.e a 3 + Q.e b 3 - 2 * e + 1), ((P.e a 3 + Q.e b 3 - 2 * e).choose i : ℕ) *
      ∑ j' ∈ range Q.nj, radm w (α + α) (j + 2 * e + i + j') * ∑ k' ∈ range Q.nk, Q.c b j' k' * gam (β + γ) (k + (P.e a 3 + Q.e b 3 - 2 * e - i) + k')

theorem hasI_pair (kind : ℕ) (w : ℕ → ℝ) {α β γ : ℝ} (hα : 0 < α) (hβ : 0 < β) (hγ : 0 < γ) (P Q : Poly) (a b : ℕ) :
    HasI (fun X => wm w (X 0) / X 0 ^ 3 * wη kind X * (P.part α β X a * Q.part α γ X b)) (pair kind w α β γ P Q a b) := by
  have hg : ∀ {b}, 0 < b → ∀ n, Has νm (fun x => x ^ n * exp (-b * x)) (gam b n) := fun hb n => ⟨gamma_integrable hb n, gamma_int hb n⟩
  obtain ⟨F, mF, hF⟩ : ∃ F : ℝ × ℝ → ℝ, Measurable F ∧ ∀ p, F p = wm w p.1 * exp (-(α + α) * p.1) * exp (-(β + γ) * p.2) * Q.rad b p :=
    ⟨fun p => wm w p.1 * exp (-(α + α) * p.1) * exp (-(β + γ) * p.2) * Q.rad b p, by unfold wm Poly.rad; fun_prop, fun _ => rfl⟩
  have h0 : ∀ n, Has νm (fun x => wm w x * (x ^ n * exp (-(α + α) * x))) (radm w (α + α) n) := fun n =>
    (Has.sum 4 fun i => (hg (add_pos hα hα) (n + i)).mul (w i)).congr (fun x => by rw [wm, sum_mul]; exact sum_congr rfl fun _ _ => by ring) rfl
  have h1 := fun j k => (Has.sum Q.nj fun j' => (h0 (j + j')).prod (Has.sum Q.nk fun k' => (hg (add_pos hβ hγ) (k + k')).mul (Q.c b j' k'))).congr
    (g := fun p => p.1 ^ j * p.2 ^ k * F p) (fun p => by
      --> j k : ℕ;  p : ℝ × ℝ
      --> ⊢ ∑ i ∈ range Q.nj, wm w p.1 * (p.1 ^ (j + i) * rexp (-(α + α) * p.1)) * ∑ i_1 ∈ range Q.nk, Q.c b i i_1 * (p.2 ^ (k + i_1) * rexp (-(β + γ) * p.2)) = p.1 ^ j * p.2 ^ k * F p
      simp only [hF, Poly.rad, mul_sum]; exact sum_congr rfl fun _ _ => sum_congr rfl fun _ _ => by ring) rfl
  --> h1 : ∀ (j k : ℕ), Has (νm.prod νm) (fun p => p.1 ^ j * p.2 ^ k * F p) (∑ i ∈ range Q.nj, radm w (α + α) (j + i) * ∑ i_1 ∈ range Q.nk, Q.c b i i_1 * gam (β + γ) (k + i_1))
  have h2 := fun g j k => (Has.sum (g + 1) fun i => (h1 (j + i) (k + (g - i))).mul (g.choose i : ℕ)).congr
    (g := fun p => p.1 ^ j * p.2 ^ k * F p * (p.1 + p.2) ^ g) (fun p => by rw [add_pow, mul_sum]; exact sum_congr rfl fun _ _ => by ring) rfl
  --> h2 : ∀ (g j k : ℕ), Has (νm.prod νm) (fun p => p.1 ^ j * p.2 ^ k * F p * (p.1 + p.2) ^ g) (∑ i ∈ range (g + 1), ↑(g.choose i) * ∑ i_1 ∈ range Q.nj, radm w (α + α) (j + i + i_1) * ∑ i_2 ∈ range Q.nk, Q.c b i_1 i_2 * gam (β + γ) (k + (g - i) + i_2))
  have h3 := fun e g => (Has.sum P.nj fun j => Has.sum P.nk fun k => (h2 g (j + e) k).mul (P.c a j k)).congr
    (g := fun p => F p * P.rad a p * (p.1 ^ e * (p.1 + p.2) ^ g)) (fun p => by
      --> e g : ℕ;  p : ℝ × ℝ
      --> ⊢ ∑ i ∈ range P.nj, ∑ i_1 ∈ range P.nk, P.c a i i_1 * (p.1 ^ (i + e) * p.2 ^ i_1 * F p * (p.1 + p.2) ^ g) = F p * P.rad a p * (p.1 ^ e * (p.1 + p.2) ^ g)
      simp only [Poly.rad, mul_sum, sum_mul]; exact sum_congr rfl fun _ _ => sum_congr rfl fun _ _ => by ring) rfl
  --> h3 : ∀ (e g : ℕ), Has (νm.prod νm) (fun p => F p * P.rad a p * (p.1 ^ e * (p.1 + p.2) ^ g)) (∑ i ∈ range P.nj, ∑ i_1 ∈ range P.nk, P.c a i i_1 * ∑ i_2 ∈ range (g + 1), ↑(g.choose i_2) * ∑ i_3 ∈ range Q.nj, radm w (α + α) (i + e + i_2 + i_3) * ∑ i ∈ range Q.nk, Q.c b i_3 i * gam (β + γ) (i_1 + (g - i_2) + i))
  refine (hasI_chan kind (fun v => P.e a v + Q.e b v) (f := fun p => F p * P.rad a p / p.1 ^ 3) (by unfold Poly.rad; /-> ⊢ Measurable fun p => (F p * ∑ j ∈ range P.nj, ∑ k ∈ range P.nk, P.c a j k * (p.1 ^ j * p.2 ^ k)) / p.1 ^ 3 -/ fun_prop)
    fun e g => (h3 e g).ae (ae_radial.mono fun p hp => by rw [mul_div_cancel₀ _ (pow_pos hp.1 3).ne']) rfl).congr fun X => ?_
  --> X : ℕ → ℝ
  --> ⊢ F (X 0, X 1) * P.rad a (X 0, X 1) / (X 0, X 1).1 ^ 3 * wη kind X * chan (fun v => P.e a v + Q.e b v) X = …
  simp only [hF, Poly.part, chan, pow_add, prod_mul_distrib, neg_add, add_mul, exp_add]; ring

lemma sum_sq_half (n : ℕ) (f : ℕ → ℝ) : (∑ i ∈ range n, f i) * (∑ i ∈ range n, f i) = ∑ b ∈ range n, (2 * ∑ a ∈ range b, f a * f b + f b * f b) := by
  induction n with
  --> ⊢ (∑ i ∈ range 0, f i) * ∑ i ∈ range 0, f i = ∑ b ∈ range 0, (2 * ∑ a ∈ range b, f a * f b + f b * f b)
  | zero => simp
  --> ih : (∑ i ∈ range n, f i) * ∑ i ∈ range n, f i = ∑ b ∈ range n, (2 * ∑ a ∈ range b, f a * f b + f b * f b)
  --> ⊢ (∑ i ∈ range (n + 1), f i) * ∑ i ∈ range (n + 1), f i = ∑ b ∈ range (n + 1), …
  | succ n ih => rw [sum_range_succ, sum_range_succ, ← ih, ← sum_mul]; /-> ⊢ (∑ x ∈ range n, f x + f n) * (∑ x ∈ range n, f x + f n) = (∑ i ∈ range n, f i) * ∑ i ∈ range n, f i + (2 * ((∑ i ∈ range n, f i) * f n) + f n * f n) -/ ring

end FF
end

/-! # The trial function, and the function W of the pointwise inequality -/
noncomputable section
namespace FF
open MeasureTheory Finset RealInnerProductSpace Fn

lemma edge {y : Y} (h : Good y) (a : y ∈ Side) (b : sw y ∈ Side) : cq.f y = 0 ∧ cq.f (sw y) = 0 ∧ cm.f (sw y) = cm.f y ∧ cR.f (sw y) = cR.f y ∧
    cx.f (sw y) = cy.f y ∧ cy.f (sw y) = cx.f y ∧ cw.f (sw y) = cw.f y ∧ ∀ v, cm.d (sw y) (sw v) = cm.d y v + cq.d y v ∧ cq.d (sw y) (sw v) = -cq.d y v ∧
    cR.d (sw y) (sw v) = cR.d y v - 2 * cR.f y * (cq.d y v / cm.f y) ∧ cx.d (sw y) (sw v) = cy.d y v - cy.f y * (cq.d y v / cm.f y) ∧
    cy.d (sw y) (sw v) = cx.d y v - cx.f y * (cq.d y v / cm.f y) ∧ cw.d (sw y) (sw v) = cw.d y v - cw.f y * (cq.d y v / cm.f y) := by
  simp only [side_iff, cq_f, cm_f, len_sw] at a b
  --> a : 0 ≤ (len 2 y + len 3 y) / 2 - (len 0 y + len 1 y) / 2
  --> b : 0 ≤ (len 0 y + len 1 y) / 2 - (len 2 y + len 3 y) / 2
  have m : cm.f (sw y) = cm.f y := by simp only [cm_f, len_sw]; /-> ⊢ (len 2 y + len 3 y) / 2 = (len 0 y + len 1 y) / 2 -/ linarith
  have w : cw.f (sw y) = cw.f y := by rw [cw_f, cw_f, m, real_inner_comm]; /-> ⊢ ⟪(sw y).2.2, (sw y).2.1⟫ / cm.f y = ⟪y.2.1, y.2.2⟫ / cm.f y -/ rfl
  have ξ : cξ.f (sw y) = cξ.f y := by simp only [cξ_f, m, len_sw]
  have x : cx.f (sw y) = cy.f y := by simp only [cx_f, cy_f, m, len_sw]
  have x' : cy.f (sw y) = cx.f y := by simp only [cx_f, cy_f, m, len_sw]
  refine ⟨by simp only [cq_f, cm_f]; linarith, by simp only [cq_f, cm_f, len_sw]; linarith, m, by simp only [cR_f, ξ], x, x', w, fun v => ?_⟩
  --> v : Y
  have d : (dot ![0, 1, 0] ![0, 0, 1]).d (sw y) (sw v) = (dot ![0, 1, 0] ![0, 0, 1]).d y v := by simp [dot_d, Ln_apply, sw_apply, add_comm]
  simp only [cR_f]
  --> ⊢ … ∧ (cq.d (sw y)) (sw v) = -(cq.d y) v ∧ (cR.d (sw y)) (sw v) = (cR.d y) v - 2 * cξ.f y ^ 2 * ((cq.d y) v / cm.f y) ∧ …
  simp only [cR, mul_d, cξ, cx, cy, cw, div_d] at *
  --> w : ((dot ![0, 1, 0] ![0, 0, 1]).div cm).f (sw y) = ((dot ![0, 1, 0] ![0, 0, 1]).div cm).f y
  --> ξ : ((Fn.norm 4).div cm).f (sw y) = ((Fn.norm 4).div cm).f y
  --> x : ((lin (1 / 2) (Fn.norm 0) (-1 / 2) (Fn.norm 1)).div cm).f (sw y) = ((lin (1 / 2) (Fn.norm 2) (-1 / 2) (Fn.norm 3)).div cm).f y
  --> x' : ((lin (1 / 2) (Fn.norm 2) (-1 / 2) (Fn.norm 3)).div cm).f (sw y) = ((lin (1 / 2) (Fn.norm 0) (-1 / 2) (Fn.norm 1)).div cm).f y
  --> ⊢ (long)
  simp only [m, w, ξ, x, x', d]
  generalize cm.f y = M
  --> M : ℝ  ⊢ (long)
  simp only [cq, cm, lin_d, norm_d, len_sw, Ln_sw]
  refine ⟨?_, ?_, ?_, ?_, ?_, ?_⟩ <;> ring

/-- At q = 0 the values `v` agree, and the sum of the two slopes is `slope`. -/
def Joined (P Q : Poly) (top : ℕ) (slope : ℝ → (ℕ → ℝ) → ℕ → ℝ) : Prop := ∃ s, Paired P Q s ∧ ∀ c < P.N, ∃ v : ℕ → ℝ,
  (∀ j, P.nj ≤ j + top → v j = 0) ∧ P.deg c * v 0 = 0 ∧ ∀ j < P.nj, P.c c j 0 = v j ∧ Q.c (s c) j 0 = v j ∧ P.c c j 1 + Q.c (s c) j 1 = slope (P.deg c) v j

def piece (P : Poly) (α β : ℝ) : Fn := mul (Fn.exp (lin (-α) cm (-β) cq)) (comp P chart)
lemma chart_f (y : Y) : (fun i => (chart i).f y) = coords y := vec_f ..
lemma piece_f (P α β y) : (piece P α β).f y = P.full α β (coords y) := by
  simp only [piece, Fn.mul, Fn.comp, chart_f, P.J_eval]; /-> ⊢ (lin (-α) cm (-β) cq).exp.f y * P.eval (coords y) = P.full α β (coords y) -/ rfl

lemma piece_ok (P : Poly) {α β δ : ℝ} (hδ : 0 < δ) (hα : δ ≤ α) (hβ : δ ≤ β) : (piece P α β).Ok Side δ 1 := by
  have l : (lin (-α) cm (-β) cq).Ok Side 0 1 := (cm_ok.lin cq_ok).up
  refine (l.exp ⟨l.t.1.exp, 0, fun y hy => ?_⟩).mul (.comp P chart_ok)
  --> y : Y;  hy : y ∈ Side
  --> ⊢ |(fun y => Real.exp ((lin (-α) cm (-β) cq).f y)) y| ≤ (2 + ‖y‖) ^ 0 * (sing y ^ 0 * Real.exp (-δ * ‖y‖))
  simp only [pow_zero, one_mul, Real.abs_exp, Real.exp_le_exp, lin]
  --> ⊢ -α * cm.f y + -β * cq.f y ≤ -δ * ‖y‖
  linarith [mul_le_mul_of_nonneg_left (norm_le_chart hy) hδ.le, mul_le_mul_of_nonneg_right hα (cm_nonneg y), mul_le_mul_of_nonneg_right hβ ((side_iff y).1 hy)]

lemma piece_match {P Q : Poly} {α β : ℝ} (H : Joined P Q 0 fun d v j => (j + 1 - d) * v (j + 1) - (α - 2 * β) * v j) :
    Match (piece P α β) (piece Q α β) := by
  obtain ⟨s, p, H⟩ := H
  --> s : ℕ → ℕ;  p : Paired P Q s
  --> H : ∀ c < P.N, ∃ v, (∀ (j : ℕ), P.nj ≤ j + 0 → v j = 0) ∧ ↑(P.deg c) * v 0 = 0 ∧ ∀ j < P.nj, P.c c j 0 = v j ∧ Q.c (s c) j 0 = v j ∧ P.c c j 1 + Q.c (s c) j 1 = (fun d v j => …) (↑(P.deg c)) v j
  intro y h a b
  --> y : Y;  h : Good y;  a : y ∈ Side;  b : sw y ∈ Side
  --> ⊢ (piece P α β).f y = (piece Q α β).f (sw y) ∧ ∀ (v : Y), ((piece P α β).d y) v = ((piece Q α β).d (sw y)) (sw v)
  have e := edge h a b
  obtain ⟨j1, j2⟩ := p.jets (fun c hc j hj => by obtain ⟨v, -, -, k⟩ := H c hc; simp only [k j hj]) (m := cm.f y) (A := cm.f y) (B := cm.f y * (α - 2 * β))
    (C := -1) (D := 1) (cR.f y) (cx.f y) (cy.f y) (cw.f y) fun c hc => by
      --> c : ℕ;  hc : c < P.N
      --> ⊢ ∑ j ∈ range P.nj, (cm.f y * (P.c c j 1 + Q.c (s c) j 1) + (cm.f y * (α - 2 * β) + -1 * ↑j + 1 * ↑(P.deg c)) * P.c c j 0) * cm.f y ^ j = 0
      obtain ⟨v, v1, v0, k⟩ := H c hc
      --> v : ℕ → ℝ;  v1 : ∀ (j : ℕ), P.nj ≤ j + 0 → v j = 0;  v0 : ↑(P.deg c) * v 0 = 0
      --> k : ∀ j < P.nj, P.c c j 0 = v j ∧ Q.c (s c) j 0 = v j ∧ P.c c j 1 + Q.c (s c) j 1 = (fun d v j => (↑j + 1 - d) * v (j + 1) - (α - 2 * β) * v j) (↑(P.deg c)) v j
      refine Eq.trans (sum_congr rfl fun j hj => ?_) (sum_shift (fun j => (j - P.deg c) * v j) (cm.f y) (n := P.nj) (by push_cast; linarith) (by simp [v1]))
      --> j : ℕ;  hj : j ∈ range P.nj
      --> ⊢ … = ((↑(j + 1) - ↑(P.deg c)) * v (j + 1) * cm.f y - (↑j - ↑(P.deg c)) * v j) * cm.f y ^ j
      simp only [k j (mem_range.1 hj)]; push_cast; /-> ⊢ (cm.f y * ((↑j + 1 - ↑(P.deg c)) * v (j + 1) - (α - 2 * β) * v j) + … * v j) * cm.f y ^ j = ((↑j + 1 - ↑(P.deg c)) * v (j + 1) * cm.f y - (↑j - ↑(P.deg c)) * v j) * cm.f y ^ j -/ ring
  dsimp only at j1 j2
  simp only [piece, mul_d, exp_d, lin_d, comp_d, chart_f]
  simp only [Fn.mul, Fn.exp, Fn.comp, lin, chart_f]
  simp only [coords, sum_range_succ, sum_range_zero, chart, vec, e, j1, true_and]
  intro v
  --> v : Y  ⊢ (long)
  obtain ⟨k, hk⟩ : ∃ k, cq.d y v = k * cm.f y := ⟨_, (div_mul_cancel₀ _ h.cm_pos.ne').symm⟩
  rw [hk, mul_div_cancel_right₀ _ h.cm_pos.ne']
  generalize Real.exp _ = E
  --> E : ℝ  ⊢ (long)
  linear_combination E * k * j2

lemma Match.sum {n : ℕ} {F G : ℕ → Fn} (h : ∀ i ∈ range n, Match (F i) (G i)) : Match (Fn.sum n F) (Fn.sum n G) := fun y g a b =>
  ⟨sum_congr rfl fun i hi => (h i hi y g a b).1, fun v => by simp only [sum_d]; /-> ⊢ ∑ i ∈ range n, ((F i).d y) v = ∑ i ∈ range n, ((G i).d (sw y)) (sw v) -/ exact sum_congr rfl fun i hi => (h i hi y g a b).2 v⟩

lemma Good.metric {y : Y} (h : Good y) (μ : Fin 4 → ℝ) : rho (coords y) ≠ 0 ∧
    (∀ i j, i < 6 → j < 6 → Gam μ y (chart i) (chart j) = GG μ (coords y) (min i j) (max i j) / rho (coords y)) ∧
    ∀ i, i < 6 → Lap μ y (chart i) = BB μ (coords y) i / rho (coords y) := by
  obtain ⟨e, g, l⟩ := h.geometry μ
  --> e : rho (coords y) = len 0 y * len 1 y * len 2 y * len 3 y
  --> g : ∀ j < 6, ∀ i ≤ j, len 0 y * len 1 y * len 2 y * len 3 y * Gam μ y (chart i) (chart j) = GG μ (coords y) i j
  --> l : ∀ i < 6, len 0 y * len 1 y * len 2 y * len 3 y * Lap μ y (chart i) = BB μ (coords y) i
  have ne : rho (coords y) ≠ 0 := e ▸ (mul_pos (mul_pos (mul_pos (h 0) (h 1)) (h 2)) (h 3)).ne'
  rw [← e] at g l
  --> g : ∀ j < 6, ∀ i ≤ j, rho (coords y) * Gam μ y (chart i) (chart j) = GG μ (coords y) i j
  --> l : ∀ i < 6, rho (coords y) * Lap μ y (chart i) = BB μ (coords y) i
  refine ⟨ne, fun i j hi hj => ?_, fun i hi => by rw [← l i hi]; /-> i : ℕ;  hi : i < 6  ⊢ Lap μ y (chart i) = rho (coords y) * Lap μ y (chart i) / rho (coords y) -/ field_simp⟩
  --> i j : ℕ;  hi : i < 6;  hj : j < 6
  --> ⊢ Gam μ y (chart i) (chart j) = GG μ (coords y) (min i j) (max i j) / rho (coords y)
  rcases le_total i j with k | k
  --> k : i ≤ j
  · rw [min_eq_left k, max_eq_right k, ← g j hj i k]; /-> ⊢ Gam μ y (chart i) (chart j) = rho (coords y) * Gam μ y (chart i) (chart j) / rho (coords y) -/ field_simp
  --> k : j ≤ i
  · rw [min_eq_right k, max_eq_left k, ← g i hi j k, Gam_comm]; /-> ⊢ Gam μ y (chart j) (chart i) = rho (coords y) * Gam μ y (chart j) (chart i) / rho (coords y) -/ field_simp

lemma pot_side {y : Y} (h : y ∈ Side) (E : ℝ) : pot E y = 2 * coords y 0 - E := by
  rw [pot, min_eq_left h]; simp only [coords, vec, cm_f]; /-> ⊢ len 0 y + len 1 y - E = 2 * ((len 0 y + len 1 y) / 2) - E -/ ring

/-- The coefficient of the derivative `(i, j)` of the polynomial in `rho (H - E) φ`. -/
def trialCoef (μ : Fin 4 → ℝ) (E α β : ℝ) (X : ℕ → ℝ) (i j : ℕ) : ℝ :=
  if j < i then 0 else if j < 6 then (if i = j then -1 else -2) * GG μ X i j
  else if i < 6 then 2 * α * GG μ X 0 i + 2 * β * GG μ X (min 1 i) (max 1 i) - BB μ X i
  else rho X * (2 * X 0 - E) + α * BB μ X 0 + β * BB μ X 1 - α ^ 2 * GG μ X 0 0 - 2 * α * β * GG μ X 0 1 - β ^ 2 * GG μ X 1 1

lemma piece_resid {y : Y} (h : Good y) (a : y ∈ Side) (μ E α β) (P : Poly) : resid μ (pot E) (piece P α β) y =
    Real.exp (-α * coords y 0 + -β * coords y 1) * (∑ n ∈ range 49, trialCoef μ E α β (coords y) (n % 7) (n / 7) * P.J (coords y) (n % 7) (n / 7)) / rho (coords y) := by
  obtain ⟨ne, g, l⟩ := h.metric μ
  --> ne : rho (coords y) ≠ 0
  --> g : ∀ (i j : ℕ), i < 6 → j < 6 → Gam μ y (chart i) (chart j) = GG μ (coords y) (min i j) (max i j) / rho (coords y)
  --> l : ∀ i < 6, Lap μ y (chart i) = BB μ (coords y) i / rho (coords y)
  change (piece P α β).f y * _ - Lap μ y (mul (Fn.exp (lin (-α) (chart 0) (-β) (chart 1))) (comp P chart)) = _
  --> ⊢ (piece P α β).f y * pot E y - Lap μ y ((lin (-α) (chart 0) (-β) (chart 1)).exp.mul (comp P chart)) = …
  have e1 : (lin (-α) (chart 0) (-β) (chart 1)).f y = -α * coords y 0 + -β * coords y 1 := rfl
  have e2 : ∀ F, (Fn.exp F).f y = Real.exp (F.f y) := fun _ => rfl
  have e3 : (comp P chart).f y = P.eval (coords y) := by simp only [Fn.comp, chart_f, P.J_eval]
  have c : ∀ i j, j < i → P.J (coords y) i j = P.jet (der j i) (coords y) := fun i j _ => P.J_comm ..
  simp (disch := omega) only [piece_f, Poly.full, pot_side a, Lap_mul, Lap_exp, Lap_lin, Lap_comp, Gam_exp, Gam_lin, Gam_lin', Gam_comp', chart_f, e1, e2, e3,
    sum_range_succ, sum_range_zero, g, l, Nat.reduceMod, Nat.reduceDiv, trialCoef, Nat.reduceLT, Nat.reduceEqDiff, reduceIte, c, P.J_eval,
    Nat.min_def, Nat.max_def, Nat.reduceLeDiff]
  simp only [Poly.J]
  generalize Real.exp _ = F
  --> F : ℝ  ⊢ (long)
  linear_combination (-F * P.eval (coords y) * (2 * coords y 0 - E)) * mul_inv_cancel₀ ne

lemma sum_resid (μ U n F y) : resid μ U (Fn.sum n F) y = ∑ i ∈ range n, resid μ U (F i) y := by
  simp only [resid, Fn.sum, trace_sum, sum_mul, sum_sub_distrib]

def squash (L : ℝ) (F : Fn) : Fn := div F (lin 1 (const L) 1 F)
def chartW (L K : ℝ) : ℕ → Fn := vec (squash L (chart 0)) (squash K (chart 1)) (chart 2) (chart 3) (chart 4) (const 0)
lemma squash_f (L F y) : (squash L F).f y = F.f y / (L + F.f y) := by simp [squash, Fn.div, lin, Fn.const]
lemma squash_d {L : ℝ} {F : Fn} {y} (h : L + F.f y ≠ 0) (v) : (squash L F).d y v = L / (L + F.f y) ^ 2 * F.d y v := by
  simp only [squash, div_d, lin_d, const_d]; simp only [Fn.div, lin, Fn.const, one_mul]; field_simp; /-> ⊢ (L + F.f y) * (F.d y) v + -(F.f y * (0 + (F.d y) v)) = L * (F.d y) v -/ ring
lemma squash_gam {L : ℝ} {F : Fn} {y} (h : L + F.f y ≠ 0) (μ) : (∀ H, Gam μ y (squash L F) H = L / (L + F.f y) ^ 2 * Gam μ y F H) ∧
    (∀ H, Gam μ y H (squash L F) = L / (L + F.f y) ^ 2 * Gam μ y H F) ∧
    Lap μ y (squash L F) = L / (L + F.f y) ^ 2 * Lap μ y F - 2 * (L / (L + F.f y) ^ 3) * Gam μ y F F := by
  have e : ∀ H, Gam μ y (squash L F) H = L / (L + F.f y) ^ 2 * Gam μ y F H := fun H => by simp only [Gam, squash_d h, mul_assoc, trace_mul]
  refine ⟨e, fun H => by rw [Gam_comm, e, Gam_comm], ?_⟩
  --> ⊢ Lap μ y (squash L F) = L / (L + F.f y) ^ 2 * Lap μ y F - 2 * (L / (L + F.f y) ^ 3) * Gam μ y F F
  simp only [squash, Lap_div, Gam_div, Lap_lin, Gam_lin, Gam_lin', Gam_const, Gam_const', Lap_const]
  --> ⊢ ((lin 1 (const L) 1 F).f y)⁻¹ * (Lap μ y F + -2 * (1 * 0 + 1 * (((lin 1 (const L) 1 F).f y)⁻¹ * (Gam μ y F F + -(F.div (lin 1 (const L) 1 F)).f y * (1 * 0 + 1 * Gam μ y F F)))) + -(F.div (lin 1 (const L) 1 F)).f y * (1 * 0 + 1 * Lap μ y F)) = …
  simp only [Fn.div, lin, Fn.const, one_mul]; field_simp; /-> ⊢ (L + F.f y) ^ 2 * Lap μ y F + -(2 * ((L + F.f y) ^ 2 * 0 + ((L + F.f y) * Gam μ y F F + -(F.f y * (0 + Gam μ y F F))))) + -(F.f y * (L + F.f y) * (0 + Lap μ y F)) = L * ((L + F.f y) * Lap μ y F - 2 * Gam μ y F F) -/ ring

lemma squash_le {L x : ℝ} (hL : 0 < L) (hx : 0 ≤ x) : |x / (L + x)| ≤ 1 := by
  rw [abs_of_nonneg (by positivity), div_le_one (by positivity)]; /-> ⊢ x ≤ L + x -/ linarith

lemma chartW_ok {L K : ℝ} (hL : 0 < L) (hK : 0 < K) : ∀ i, (chartW L K i).Ok Side 0 1 := by
  have key : ∀ {L : ℝ} {F : Fn}, 0 < L → F.Ok Side 0 0 → (∀ y ∈ Side, 0 ≤ F.f y) → (squash L F).Ok Side 0 1 := fun {L F} hL h p => by
    --> hL✝ : 0 < L✝;  F : Fn;  h : Ok Side 0 0 F;  p : ∀ y ∈ Side, 0 ≤ F.f y  ⊢ Ok Side 0 1 (squash L F)
    have := h.t.1
    --> this : Measurable F.f
    refine h.div (.lin (.const L) h) ?_ ?_ fun y hy => ?_ <;> simp only [lin, Fn.const, one_mul]
    --> ⊢ Tame Side 0 0 fun y => F.f y / (L + F.f y)
    · exact (Tame.const 1).of_le (by fun_prop) fun y hy => (squash_le hL (p y hy)).trans (le_abs_self _)
    --> ⊢ Tame Side 0 1 fun y => (L + F.f y)⁻¹
    · exact (Tame.const L⁻¹).of_le (by fun_prop) fun y hy => by
        --> y : Y;  hy : y ∈ Side  ⊢ |(L + F.f y)⁻¹| ≤ |L⁻¹|
        have := p y hy; /-> this : 0 ≤ F.f y -/ exact abs_le_abs_of_nonneg (by positivity) (inv_anti₀ hL (by linarith))
    --> y : Y;  hy : y ∈ Side ∧ Good y  ⊢ L + F.f y ≠ 0
    · have := p y hy.1; positivity
  exact vec_all ⟨key hL cm_ok fun y _ => cm_nonneg y, key hK cq_ok fun y => (side_iff y).1, chart_ok 2, chart_ok 3, chart_ok 4, .const 0⟩

lemma W_bounded (P : Poly) {L K : ℝ} (hL : 0 < L) (hK : 0 < K) : ∃ C, ∀ y ∈ Side, |(comp P (chartW L K)).f y| ≤ C := by
  refine P.jet_ind _ (X := fun y i => (chartW L K i).f y) (p := fun f => ∃ C, ∀ y ∈ Side, |f y| ≤ C) (fun c => ⟨_, fun _ _ => le_rfl⟩)
    (fun ⟨_, a⟩ ⟨_, b⟩ => ⟨_, fun y hy => (abs_add_le _ _).trans (add_le_add (a y hy) (b y hy))⟩)
    (fun ⟨_, a⟩ ⟨_, b⟩ => ⟨_, fun y hy => (abs_mul _ _).le.trans (mul_le_mul (a y hy) (b y hy) (abs_nonneg _) ((abs_nonneg _).trans (a y hy)))⟩)
    fun i => ⟨1, fun y hy => vec_all (p := fun F : Fn => |F.f y| ≤ 1) ⟨?_, ?_, ?_, (chart_le y).2.1, (chart_le y).2.2, by simp [Fn.const]⟩ i⟩
  --> i : ℕ;  y : Y;  hy : y ∈ Side  ⊢ |(squash L (chart 0)).f y| ≤ 1
  · rw [squash_f]; /-> ⊢ |(chart 0).f y / (L + (chart 0).f y)| ≤ 1 -/ exact squash_le hL (cm_nonneg y)
  --> i : ℕ;  y : Y;  hy : y ∈ Side  ⊢ |(squash K (chart 1)).f y| ≤ 1
  · rw [squash_f]; /-> ⊢ |(chart 1).f y / (K + (chart 1).f y)| ≤ 1 -/ exact squash_le hK ((side_iff y).1 hy)
  --> i : ℕ;  y : Y;  hy : y ∈ Side  ⊢ |(chart 2).f y| ≤ 1
  · change |cR.f y| ≤ 1
    rw [cR_f, abs_pow]; /-> ⊢ |cξ.f y| ^ 2 ≤ 1 -/ exact pow_le_one₀ (abs_nonneg _) (chart_le y).1

def lag (d : ℝ) (v : ℕ → ℝ) (j : ℕ) : ℝ := (j - d) * v j - (j - 1 : ℕ) * v (j - 1)

lemma W_match {P Q : Poly} {L K : ℝ} (hL : 0 < L) (hK : 0 < K) (H : Joined P Q 1 fun d v j => K / L * (lag d v (j + 1) - lag d v j)) :
    Match (comp P (chartW L K)) (comp Q (chartW L K)) := by
  obtain ⟨s, p, H⟩ := H
  --> s : ℕ → ℕ;  p : Paired P Q s
  --> H : ∀ c < P.N, ∃ v, (∀ (j : ℕ), P.nj ≤ j + 1 → v j = 0) ∧ ↑(P.deg c) * v 0 = 0 ∧ ∀ j < P.nj, P.c c j 0 = v j ∧ Q.c (s c) j 0 = v j ∧ P.c c j 1 + Q.c (s c) j 1 = (fun d v j => …) (↑(P.deg c)) v j
  intro y h a b
  --> y : Y;  h : Good y;  a : y ∈ Side;  b : sw y ∈ Side
  --> ⊢ (comp P (chartW L K)).f y = (comp Q (chartW L K)).f (sw y) ∧ ∀ (v : Y), ((comp P (chartW L K)).d y) v = ((comp Q (chartW L K)).d (sw y)) (sw v)
  have e := edge h a b
  have m0 := h.cm_pos
  --> m0 : 0 < cm.f y
  obtain ⟨σ, hσ⟩ : ∃ σ, cm.f y / (L + cm.f y) = σ := ⟨_, rfl⟩
  obtain ⟨j1, j2⟩ := p.jets (fun c hc j hj => by obtain ⟨v, -, -, k⟩ := H c hc; simp only [k j hj]) (m := σ) (A := L / K * σ) (B := 0)
    (C := -(1 - σ) ^ 2) (D := 1 - σ) (cR.f y) (cx.f y) (cy.f y) 0 fun c hc => by
      --> c : ℕ;  hc : c < P.N
      --> ⊢ ∑ j ∈ range P.nj, (L / K * σ * (P.c c j 1 + Q.c (s c) j 1) + (0 + -(1 - σ) ^ 2 * ↑j + (1 - σ) * ↑(P.deg c)) * P.c c j 0) * σ ^ j = 0
      obtain ⟨v, v1, v0, k⟩ := H c hc
      --> v : ℕ → ℝ;  v1 : ∀ (j : ℕ), P.nj ≤ j + 1 → v j = 0;  v0 : ↑(P.deg c) * v 0 = 0
      --> k : ∀ j < P.nj, P.c c j 0 = v j ∧ Q.c (s c) j 0 = v j ∧ P.c c j 1 + Q.c (s c) j 1 = (fun d v j => K / L * (lag d v (j + 1) - lag d v j)) (↑(P.deg c)) v j
      have s1 := mul_eq_zero_of_right (1 - σ) (sum_shift (fun j => (j - P.deg c) * v j) σ (n := P.nj) (by push_cast; linarith) (by simp [v1]))
      --> s1 : (1 - σ) * ∑ j ∈ range P.nj, ((↑(j + 1) - ↑(P.deg c)) * v (j + 1) * σ - (↑j - ↑(P.deg c)) * v j) * σ ^ j = 0
      have s2 := mul_eq_zero_of_right σ (sum_shift (lag (P.deg c) v) σ (n := P.nj) (by simp only [lag]; push_cast; linarith) (by rw [lag, v1 _ (by omega), v1 _ (by omega)]; /-> ⊢ (↑P.nj - ↑(P.deg c)) * 0 - ↑(P.nj - 1) * 0 = 0 -/ simp))
      --> s2 : σ * ∑ j ∈ range P.nj, (lag (↑(P.deg c)) v (j + 1) * σ - lag (↑(P.deg c)) v j) * σ ^ j = 0
      refine Eq.trans ?_ ((congrArg₂ (· + ·) s1 s2).trans (add_zero 0))
      --> ⊢ … = (1 - σ) * ∑ j ∈ range P.nj, ((↑(j + 1) - ↑(P.deg c)) * v (j + 1) * σ - (↑j - ↑(P.deg c)) * v j) * σ ^ j + σ * ∑ j ∈ range P.nj, (lag (↑(P.deg c)) v (j + 1) * σ - lag (↑(P.deg c)) v j) * σ ^ j
      simp only [mul_sum, ← sum_add_distrib]
      --> ⊢ … = ∑ x ∈ range P.nj, ((1 - σ) * (((↑(x + 1) - ↑(P.deg c)) * v (x + 1) * σ - (↑x - ↑(P.deg c)) * v x) * σ ^ x) + σ * ((lag (↑(P.deg c)) v (x + 1) * σ - lag (↑(P.deg c)) v x) * σ ^ x))
      refine sum_congr rfl fun j hj => ?_
      --> j : ℕ;  hj : j ∈ range P.nj
      --> ⊢ … = (1 - σ) * (((↑(j + 1) - ↑(P.deg c)) * v (j + 1) * σ - (↑j - ↑(P.deg c)) * v j) * σ ^ j) + σ * ((lag (↑(P.deg c)) v (j + 1) * σ - lag (↑(P.deg c)) v j) * σ ^ j)
      simp only [k j (mem_range.1 hj), lag, Nat.add_sub_cancel]; push_cast; field_simp; /-> ⊢ (σ * ((↑j + 1 - ↑(P.deg c)) * v (j + 1) - ↑j * v j - (v j * (↑j - ↑(P.deg c)) - ↑(j - 1) * v (j - 1))) + v j * (0 + -(↑j * (1 - σ) ^ 2) + ↑(P.deg c) * (1 - σ))) * σ ^ j = σ ^ j * ((1 - σ) * (σ * (↑j + 1 - ↑(P.deg c)) * v (j + 1) - v j * (↑j - ↑(P.deg c))) + σ * (σ * ((↑j + 1 - ↑(P.deg c)) * v (j + 1) - ↑j * v j) - (v j * (↑j - ↑(P.deg c)) - ↑(j - 1) * v (j - 1)))) -/ ring
  dsimp only at j1 j2
  have n1 : L + cm.f y ≠ 0 := by positivity
  have n2 : L + cm.f (sw y) ≠ 0 := by simpa only [e]
  have n3 : K + cq.f y ≠ 0 := by simp only [e]; /-> ⊢ K + 0 ≠ 0 -/ positivity
  have n4 : K + cq.f (sw y) ≠ 0 := by simp only [e]; positivity
  have z : ∀ y, (const 0).f y = 0 := fun _ => rfl
  simp only [comp_d]
  --> ⊢ … ∧ ∀ (v : Y), ∑ i ∈ range 6, P.J (fun i => (chartW L K i).f y) i 6 * ((chartW L K i).d y) v = ∑ i ∈ range 6, Q.J (fun i => (chartW L K i).f (sw y)) i 6 * ((chartW L K i).d (sw y)) (sw v)
  simp only [Fn.comp, chartW, vec_f]
  simp only [sum_range_succ, sum_range_zero, chart, vec, squash_f, squash_d n1, squash_d n2, squash_d n3, squash_d n4, const_d, z, e, zero_div, hσ, j1, true_and]
  intro v
  --> v : Y  ⊢ (long)
  subst hσ
  linear_combination (norm := (field_simp; ring)) cq.d y v * (L + cm.f y) / (L * cm.f y) * j2

def quadX (B : Fin 3 → Fin 3 → ℝ) (X : ℕ → ℝ) : ℝ := ∑ j, (B j 0 ^ 2 * (X 0 ^ 2 * X 2) + B j 1 ^ 2 * (X 0 ^ 2 * (1 + X 3 ^ 2 - X 2))
  + B j 2 ^ 2 * ((X 0 + X 1) ^ 2 + X 0 ^ 2 * (X 4 ^ 2 - X 2)) + 2 * B j 0 * B j 1 * (X 0 ^ 2 * X 3) + 2 * B j 0 * B j 2 * ((X 0 + X 1) * X 0 * X 4)
  + 2 * B j 1 * B j 2 * (X 0 * X 5)) / 2
def swB (B : Fin 3 → Fin 3 → ℝ) (j : Fin 3) : Fin 3 → ℝ := ![B j 0, B j 2, B j 1]
lemma quad_sw (B y) : quad (swB B) (sw y) = quad B y := by simp only [quad, Ln_apply, swB, sw_apply, Matrix.cons_val, add_right_comm]

lemma Good.quad {y : Y} (h : Good y) (B) : quad B y = quadX B (coords y) := by
  have m0 := h.cm_pos
  --> m0 : 0 < cm.f y
  have s0 := norm_add_sq_real y.1 y.2.1
  --> s0 : ‖y.1 + y.2.1‖ ^ 2 = ‖y.1‖ ^ 2 + 2 * ⟪y.1, y.2.1⟫ + ‖y.2.1‖ ^ 2
  have s1 := norm_sub_sq_real y.1 y.2.1
  --> s1 : ‖y.1 - y.2.1‖ ^ 2 = ‖y.1‖ ^ 2 - 2 * ⟪y.1, y.2.1⟫ + ‖y.2.1‖ ^ 2
  have s2 := norm_add_sq_real y.1 y.2.2
  --> s2 : ‖y.1 + y.2.2‖ ^ 2 = ‖y.1‖ ^ 2 + 2 * ⟪y.1, y.2.2⟫ + ‖y.2.2‖ ^ 2
  have s3 := norm_sub_sq_real y.1 y.2.2
  --> s3 : ‖y.1 - y.2.2‖ ^ 2 = ‖y.1‖ ^ 2 - 2 * ⟪y.1, y.2.2⟫ + ‖y.2.2‖ ^ 2
  have zz : coords y 0 ^ 2 * coords y 2 = ‖y.1‖ ^ 2 := by simp only [coords, vec, cR_f, cξ_f, len_eq]; /-> ⊢ cm.f y ^ 2 * (‖y.1‖ / cm.f y) ^ 2 = ‖y.1‖ ^ 2 -/ field_simp
  have ex : coords y 0 * coords y 3 = (‖y.1 + y.2.1‖ - ‖y.1 - y.2.1‖) / 2 := by simp only [coords, vec, cx_f, len_eq]; /-> ⊢ cm.f y * ((‖y.1 + y.2.1‖ - ‖y.1 - y.2.1‖) / 2 / cm.f y) = (‖y.1 + y.2.1‖ - ‖y.1 - y.2.1‖) / 2 -/ field_simp
  have ey : coords y 0 * coords y 4 = (‖y.1 + y.2.2‖ - ‖y.1 - y.2.2‖) / 2 := by simp only [coords, vec, cy_f, len_eq]; /-> ⊢ cm.f y * ((‖y.1 + y.2.2‖ - ‖y.1 - y.2.2‖) / 2 / cm.f y) = (‖y.1 + y.2.2‖ - ‖y.1 - y.2.2‖) / 2 -/ field_simp
  have ew : coords y 0 * coords y 5 = ⟪y.2.1, y.2.2⟫ := by simp only [coords, vec, cw_f]; /-> ⊢ cm.f y * (⟪y.2.1, y.2.2⟫ / cm.f y) = ⟪y.2.1, y.2.2⟫ -/ field_simp
  have em : coords y 0 = (‖y.1 + y.2.1‖ + ‖y.1 - y.2.1‖) / 2 := by simp only [coords, vec, cm_f, len_eq]
  have et : coords y 0 + coords y 1 = (‖y.1 + y.2.2‖ + ‖y.1 - y.2.2‖) / 2 := by simp only [coords, vec, cq_f, len_eq]; /-> ⊢ cm.f y + ((‖y.1 + y.2.2‖ + ‖y.1 - y.2.2‖) / 2 - cm.f y) = (‖y.1 + y.2.2‖ + ‖y.1 - y.2.2‖) / 2 -/ ring
  have zu : ⟪y.1, y.2.1⟫ = coords y 0 * (coords y 0 * coords y 3) := by rw [ex, em]; /-> ⊢ ⟪y.1, y.2.1⟫ = (‖y.1 + y.2.1‖ + ‖y.1 - y.2.1‖) / 2 * ((‖y.1 + y.2.1‖ - ‖y.1 - y.2.1‖) / 2) -/ linarith
  have zv : ⟪y.1, y.2.2⟫ = (coords y 0 + coords y 1) * (coords y 0 * coords y 4) := by rw [ey, et]; /-> ⊢ ⟪y.1, y.2.2⟫ = (‖y.1 + y.2.2‖ + ‖y.1 - y.2.2‖) / 2 * ((‖y.1 + y.2.2‖ - ‖y.1 - y.2.2‖) / 2) -/ linarith
  have uu : ‖y.2.1‖ ^ 2 = coords y 0 ^ 2 + (coords y 0 * coords y 3) ^ 2 - ‖y.1‖ ^ 2 := by rw [ex, em]; /-> ⊢ ‖y.2.1‖ ^ 2 = ((‖y.1 + y.2.1‖ + ‖y.1 - y.2.1‖) / 2) ^ 2 + ((‖y.1 + y.2.1‖ - ‖y.1 - y.2.1‖) / 2) ^ 2 - ‖y.1‖ ^ 2 -/ linarith
  have vv : ‖y.2.2‖ ^ 2 = (coords y 0 + coords y 1) ^ 2 + (coords y 0 * coords y 4) ^ 2 - ‖y.1‖ ^ 2 := by rw [ey, et]; /-> ⊢ ‖y.2.2‖ ^ 2 = ((‖y.1 + y.2.2‖ + ‖y.1 - y.2.2‖) / 2) ^ 2 + ((‖y.1 + y.2.2‖ - ‖y.1 - y.2.2‖) / 2) ^ 2 - ‖y.1‖ ^ 2 -/ linarith
  refine sum_congr rfl fun j _ => ?_
  --> j : Fin 3;  x✝ : j ∈ univ
  --> ⊢ ‖(Ln (B j)) y‖ ^ 2 / 2 = (B j 0 ^ 2 * (coords y 0 ^ 2 * coords y 2) + B j 1 ^ 2 * (coords y 0 ^ 2 * (1 + coords y 3 ^ 2 - coords y 2)) + B j 2 ^ 2 * ((coords y 0 + coords y 1) ^ 2 + coords y 0 ^ 2 * (coords y 4 ^ 2 - coords y 2)) + 2 * B j 0 * B j 1 * (coords y 0 ^ 2 * coords y 3) + 2 * B j 0 * B j 2 * ((coords y 0 + coords y 1) * coords y 0 * coords y 4) + 2 * B j 1 * B j 2 * (coords y 0 * coords y 5)) / 2
  simp only [Ln_apply, norm_add_sq_real, inner_add_left, real_inner_smul_left, real_inner_smul_right, norm_smul, mul_pow, Real.norm_eq_abs, sq_abs, zu, zv, uu, vv, ← zz, ← ew]
  ring

/-- The chart in terms of the bounded variables, where `a = 1 - σ` and `b = 1 - τ`. -/
def unsquash (L K a b : ℝ) (Z : ℕ → ℝ) : ℕ → ℝ := vec (L * Z 0 / a) (K * Z 1 / b) (Z 2) (Z 3) (Z 4)
  (((L * Z 0 / a + K * Z 1 / b) * Z 3 * Z 4 + Z 5 * ((L * Z 0 / a + K * Z 1 / b - L * Z 0 / a * Z 2) * (Z 2 - (Z 3 ^ 2 + Z 4 ^ 2) / 2))) / Z 2)
def Box (Z : ℕ → ℝ) : Prop := ∃ σ τ ξ u v ζ : ℝ, (0 ≤ σ ∧ σ < 1) ∧ (0 ≤ τ ∧ τ < 1) ∧ (0 < ξ ∧ ξ ≤ 1) ∧ |u| ≤ 1 ∧ |v| ≤ 1 ∧ |ζ| ≤ 1 ∧
  Z = vec σ τ (ξ ^ 2) (ξ * u) (ξ * v) ζ
def GW (μ : Fin 4 → ℝ) (L K a b : ℝ) (X : ℕ → ℝ) (i j : ℕ) : ℝ := GG μ X i j * vec (a ^ 2 / L) (b ^ 2 / K) 1 1 1 1 i * vec (a ^ 2 / L) (b ^ 2 / K) 1 1 1 1 j
def BW (μ : Fin 4 → ℝ) (L K a b : ℝ) (X : ℕ → ℝ) (i : ℕ) : ℝ :=
  BB μ X i * vec (a ^ 2 / L) (b ^ 2 / K) 1 1 1 1 i - 2 * vec (a ^ 3 / L ^ 2 * GG μ X 0 0) (b ^ 3 / K ^ 2 * GG μ X 1 1) 0 0 0 0 i

lemma W_local {y : Y} (h : Good y) (s : y ∈ Side) (d : Dom (coords y)) {L K : ℝ} (hL : 0 < L) (hK : 0 < K) (μ E) {P : Poly} (hP : ∀ c < P.N, P.e c 3 = 0) :
    ∃ Z, Box Z ∧ coords y = unsquash L K (1 - Z 0) (1 - Z 1) Z ∧ (comp P (chartW L K)).f y = P.eval Z ∧
      localEnergy μ (pot E) (comp P (chartW L K)) y = 2 * coords y 0 - E + (∑ i ∈ range 5, (BW μ L K (1 - Z 0) (1 - Z 1) (coords y) i * P.J Z i 6 +
        ∑ j ∈ range 5, GW μ L K (1 - Z 0) (1 - Z 1) (coords y) (min i j) (max i j) * (P.J Z j i - P.J Z i 6 * P.J Z j 6))) / rho (coords y) := by
  obtain ⟨ne, g, l⟩ := h.metric μ
  --> ne : rho (coords y) ≠ 0
  --> g : ∀ (i j : ℕ), i < 6 → j < 6 → Gam μ y (chart i) (chart j) = GG μ (coords y) (min i j) (max i j) / rho (coords y)
  --> l : ∀ i < 6, Lap μ y (chart i) = BB μ (coords y) i / rho (coords y)
  have cf : ∀ i, (chart i).f y = coords y i := congrFun (chart_f y)
  have ps := pot_side s E
  --> ps : pot E y = 2 * coords y 0 - E
  have eta : coords y = vec (coords y 0) (coords y 1) (coords y 2) (coords y 3) (coords y 4) (coords y 5) := rfl
  generalize coords y = X at *
  --> X : ℕ → ℝ;  d : Dom X;  ne : rho X ≠ 0
  --> g : ∀ (i j : ℕ), i < 6 → j < 6 → Gam μ y (chart i) (chart j) = GG μ X (min i j) (max i j) / rho X
  --> l : ∀ i < 6, Lap μ y (chart i) = BB μ X i / rho X;  cf : ∀ (i : ℕ), (chart i).f y = X i
  --> ps : pot E y = 2 * X 0 - E;  eta : X = vec (X 0) (X 1) (X 2) (X 3) (X 4) (X 5)
  --> ⊢ ∃ Z, Box Z ∧ X = unsquash L K (1 - Z 0) (1 - Z 1) Z ∧ … ∧ … = 2 * X 0 - E + (∑ i ∈ range 5, (BW μ L K (1 - Z 0) (1 - Z 1) X i * P.J Z i 6 + ∑ j ∈ range 5, GW μ L K (1 - Z 0) (1 - Z 1) X (min i j) (max i j) * (P.J Z j i - P.J Z i 6 * P.J Z j 6))) / rho X
  obtain ⟨m0, q0, r0, r1, x1, y1, w1⟩ := d
  --> m0 : 0 < X 0;  q0 : 0 < X 1;  r0 : 0 < X 2;  r1 : X 2 < 1;  x1 : X 3 ^ 2 < X 2;  y1 : X 4 ^ 2 < X 2
  --> w1 : |X 2 * X 5 - (X 0 + X 1) * X 3 * X 4| ≤ (X 0 + X 1 - X 0 * X 2) * (X 2 - (X 3 ^ 2 + X 4 ^ 2) / 2)
  obtain ⟨ζ, ζ1, hζ⟩ : ∃ ζ, |ζ| ≤ 1 ∧ ζ * ((X 0 + X 1 - X 0 * X 2) * (X 2 - (X 3 ^ 2 + X 4 ^ 2) / 2)) = X 2 * X 5 - (X 0 + X 1) * X 3 * X 4 := by
    have p : 0 < (X 0 + X 1 - X 0 * X 2) * (X 2 - (X 3 ^ 2 + X 4 ^ 2) / 2) := mul_pos (by nlinarith) (by linarith)
    exact ⟨_, by rwa [abs_div, abs_of_pos p, div_le_one p], div_mul_cancel₀ _ p.ne'⟩
  have n0 : 0 < L + X 0 := by positivity
  have n1 : 0 < K + X 1 := by positivity
  have ea : 1 - X 0 / (L + X 0) = L / (L + X 0) := by field_simp; /-> ⊢ L + X 0 - X 0 = L -/ ring
  have eb : 1 - X 1 / (K + X 1) = K / (K + X 1) := by field_simp; /-> ⊢ K + X 1 - X 1 = K -/ ring
  have eJ : ∀ i j, P.J (fun i => (chartW L K i).f y) i j = P.J (vec (X 0 / (L + X 0)) (X 1 / (K + X 1)) (X 2) (X 3) (X 4) ζ) i j := fun i j => by
    --> i j : ℕ
    --> ⊢ P.J (fun i => (chartW L K i).f y) i j = P.J (vec (X 0 / (L + X 0)) (X 1 / (K + X 1)) (X 2) (X 3) (X 4) ζ) i j
    unfold Poly.J Poly.jet
    exact sum_congr rfl fun c hc => by simp only [prod_range_succ, prod_range_zero, chartW, vec, squash_f, cf, hP c (mem_range.1 hc), pw, Nat.zero_sub, pow_zero]
  refine ⟨vec (X 0 / (L + X 0)) (X 1 / (K + X 1)) (X 2) (X 3) (X 4) ζ, ?_, ?_, (eJ 6 6).trans (P.J_eval _), ?_⟩
  --> ⊢ Box (vec (X 0 / (L + X 0)) (X 1 / (K + X 1)) (X 2) (X 3) (X 4) ζ)
  · have p := Real.sqrt_pos.2 r0
    --> p : 0 < √(X 2)
    have k : ∀ x, x ^ 2 < X 2 → |x / √(X 2)| ≤ 1 := fun x hx => by rw [abs_div, abs_of_pos p, div_le_one p]; /-> x : ℝ;  hx : x ^ 2 < X 2  ⊢ |x| ≤ √(X 2) -/ exact Real.abs_le_sqrt hx.le
    refine ⟨X 0 / (L + X 0), X 1 / (K + X 1), √(X 2), _, _, ζ, ⟨by positivity, (div_lt_one n0).2 (by linarith)⟩, ⟨by positivity, (div_lt_one n1).2 (by linarith)⟩,
      ⟨p, Real.sqrt_le_one.2 r1.le⟩, k _ x1, k _ y1, ζ1, ?_⟩
    --> ⊢ vec (X 0 / (L + X 0)) (X 1 / (K + X 1)) (X 2) (X 3) (X 4) ζ = vec (X 0 / (L + X 0)) (X 1 / (K + X 1)) (√(X 2) ^ 2) (√(X 2) * (X 3 / √(X 2))) (√(X 2) * (X 4 / √(X 2))) ζ
    rw [Real.sq_sqrt r0.le, mul_div_cancel₀ _ p.ne', mul_div_cancel₀ _ p.ne']
  --> ⊢ X = unsquash L K (1 - vec (X 0 / (L + X 0)) (X 1 / (K + X 1)) (X 2) (X 3) (X 4) ζ 0) (1 - vec (X 0 / (L + X 0)) (X 1 / (K + X 1)) (X 2) (X 3) (X 4) ζ 1) (vec (X 0 / (L + X 0)) (X 1 / (K + X 1)) (X 2) (X 3) (X 4) ζ)
  · have e0 : L * (X 0 / (L + X 0)) / (L / (L + X 0)) = X 0 := by field_simp
    have e1 : K * (X 1 / (K + X 1)) / (K / (K + X 1)) = X 1 := by field_simp
    simpa only [unsquash, vec, ea, eb, e0, e1, hζ, add_sub_cancel, mul_div_cancel_left₀ _ r0.ne'] using eta
  change _ + Lap μ y _ - Gam μ y _ _ = _
  have s0 := squash_gam (L := L) (F := chart 0) (y := y) (by rw [cf]; exact n0.ne') μ
  --> s0 : (∀ (H : Fn), Gam μ y (squash L (chart 0)) H = L / (L + (chart 0).f y) ^ 2 * Gam μ y (chart 0) H) ∧ (∀ (H : Fn), Gam μ y H (squash L (chart 0)) = L / (L + (chart 0).f y) ^ 2 * Gam μ y H (chart 0)) ∧ Lap μ y (squash L (chart 0)) = L / (L + (chart 0).f y) ^ 2 * Lap μ y (chart 0) - 2 * (L / (L + (chart 0).f y) ^ 3) * Gam μ y (chart 0) (chart 0)
  --> ⊢ (long)
  have s1 := squash_gam (L := K) (F := chart 1) (y := y) (by rw [cf]; exact n1.ne') μ
  --> s1 : (∀ (H : Fn), Gam μ y (squash K (chart 1)) H = K / (K + (chart 1).f y) ^ 2 * Gam μ y (chart 1) H) ∧ (∀ (H : Fn), Gam μ y H (squash K (chart 1)) = K / (K + (chart 1).f y) ^ 2 * Gam μ y H (chart 1)) ∧ Lap μ y (squash K (chart 1)) = K / (K + (chart 1).f y) ^ 2 * Lap μ y (chart 1) - 2 * (K / (K + (chart 1).f y) ^ 3) * Gam μ y (chart 1) (chart 1)
  --> ⊢ (long)
  have e2 : ∀ {L : ℝ}, 0 < L → ∀ x, (L / x) ^ 2 / L = L / x ^ 2 ∧ (L / x) ^ 3 / L ^ 2 = L / x ^ 3 := fun h x => by constructor <;> field_simp
  simp only [ps, Lap_comp, Gam_comp, Gam_comp', eJ]
  simp (disch := omega) only [sum_range_succ, sum_range_zero, chartW, vec, Gam_const, Gam_const', Lap_const, s0, s1, g, l, cf, GW, BW, ea, eb, e2 hL, e2 hK,
    Nat.min_def, Nat.max_def, Nat.reduceLeDiff, reduceIte]
  generalize L + X 0 = a, K + X 1 = b
  --> a b : ℝ  ⊢ (long)
  ring

lemma exp_minorant {v : ℝ} (hv : 0 ≤ v) (D : ℝ) : v ^ 2 * (3 - 2 * v - D) ≤ Real.exp (-D) := by
  have h := Real.add_one_le_exp (-D / 3)
  --> h : -D / 3 + 1 ≤ Real.exp (-D / 3)
  have p := Real.exp_pos (-D / 3)
  --> p : 0 < Real.exp (-D / 3)
  rw [show Real.exp (-D) = Real.exp (-D / 3) ^ 3 by rw [← Real.exp_nat_mul]; congr 1; push_cast; /-> ⊢ -D = 3 * (-D / 3) -/ ring]
  --> ⊢ v ^ 2 * (3 - 2 * v - D) ≤ Real.exp (-D / 3) ^ 3
  generalize Real.exp _ = u at *
  --> u : ℝ;  h : -D / 3 + 1 ≤ u;  p : 0 < u  ⊢ v ^ 2 * (3 - 2 * v - D) ≤ u ^ 3
  linarith [mul_le_mul_of_nonneg_left h (sq_nonneg v), mul_nonneg (sq_nonneg (u - v)) (by positivity : 0 ≤ u + 2 * v)]

end FF
end

/-! # What the numerical facts mean -/
noncomputable section
namespace FF
open MeasureTheory Finset
open Numerics (nch nj nk first expo T0 T1 T2 opA opc ope sides levels alpha beta Lm Lq steps mult du dv word mate bz)

lemma ite_one {p : Prop} {_ : Decidable p} : (if p then 1 else 0 : ℕ) = 1 ↔ p := by split_ifs <;> simpa

def R0 (h : ℕ) : Poly := ⟨nch h, nj h, nk h, fun c => expo (first h + c), fun c => T0 (first h + c)⟩
def R1 (h : ℕ) : Poly := ⟨nch h, nj h, nk h, fun c => expo (first h + c), fun c => T1 (first h + c)⟩
def R2 (s o h : ℕ) : Poly := ⟨nch h, nj h, nk h, fun c => expo (first h + c), T2 s o⟩
def Op (s p : ℕ) : Terms := ⟨opA s p, opc s p, ope s p⟩

lemma reg_one (F : Facts) {s : ℕ} (hs : s < sides) (X) : (R0 (64 * s)).eval X = 1 := by
  obtain ⟨a, b, c, d, e⟩ := F.2.2.1 s hs
  --> a : nch (64 * s) = 1;  b : nj (64 * s) = 1;  c : nk (64 * s) = 1;  d : T0 (first (64 * s)) 0 0 = 1
  --> e : ∀ v < 4, expo (first (64 * s)) v = 0
  simp [Poly.eval, R0, a, b, c, d, e, prod_range_succ]

lemma reg1 (F : Facts) {s : ℕ} (hs : s < sides) (X) (r : ℕ) (hr : r < 64) : (R1 (64 * s + r)).eval X =
    ∑ n ∈ range (steps r), (Op s (mult r n)).eval X * (R0 (64 * s + Numerics.arg r n)).J X (du r n) (dv r n) := by
  obtain ⟨-, own, -, -, -, -, fit, -⟩ := F
  --> own : ∀ h < 64 * sides, ∀ c < nch h, Numerics.owner (first h + c) = h
  --> fit : ∀ s < sides, ∀ r < 64, ∀ n < steps r, Numerics.fits s (mult r n) (du r n) (dv r n) (64 * s + Numerics.arg r n) (64 * s + r) = 1
  rw [Poly.eval_on _ X (f := Numerics.stage1 s r) fun c hc j hj k hk => by
    --> c : ℕ;  hc : c < (R1 (64 * s + r)).N;  j : ℕ;  hj : j < (R1 (64 * s + r)).nj;  k : ℕ
    --> hk : k < (R1 (64 * s + r)).nk  ⊢ (R1 (64 * s + r)).c c j k = Numerics.stage1 s r c j k
    simp only [R1] at *
    --> hc : c < nch (64 * s + r);  hj : j < nj (64 * s + r);  hk : k < nk (64 * s + r)
    --> ⊢ T1 (first (64 * s + r) + c) j k = Numerics.stage1 s r c j k
    simp only [T1, own _ (by omega) c hc, hj, hk, and_self, if_true]; /-> ⊢ Numerics.stage1 ((64 * s + r) / 64) ((64 * s + r) % 64) (first (64 * s + r) + c - first (64 * s + r)) j k = Numerics.stage1 s r c j k -/ congr 1 <;> omega]
  --> ⊢ (R1 (64 * s + r)).on X (Numerics.stage1 s r) = …
  unfold Numerics.stage1
  --> ⊢ ((R1 (64 * s + r)).on X fun c j k => ∑ n ∈ range (steps r), Numerics.gather0 s (mult r n) (du r n) (dv r n) (64 * s + Numerics.arg r n) (64 * s + r) c j k) = …
  rw [Poly.on_sum]
  --> ⊢ ∑ i ∈ range (steps r), (R1 (64 * s + r)).on X (Numerics.gather0 s (mult r i) (du r i) (dv r i) (64 * s + Numerics.arg r i) (64 * s + r)) = …
  exact sum_congr rfl fun n hn => Fits.eval (O := Op s (mult r n)) (d := der (du r n) (dv r n)) (P := R0 (64 * s + Numerics.arg r n)) (S := R1 (64 * s + r))
    (src := Numerics.src s (mult r n) (du r n) (dv r n) (64 * s + Numerics.arg r n) (64 * s + r))
    (tgt := Numerics.tgt s (mult r n) (du r n) (dv r n) (64 * s + Numerics.arg r n) (64 * s + r)) (ite_one.1 (fit s hs r hr n (mem_range.1 hn))) X

lemma reg2 (F : Facts) {s : ℕ} (hs : s < sides) (X) : (R2 s 0 (64 * s + 10)).eval X = (R1 (64 * s + 10)).eval X ∧ (R2 s 1 (64 * s + 11)).eval X =
    ∑ n ∈ range 8, (Op s (if n < 5 then n else 37 + n)).eval X * (R1 (64 * s + (n + 2))).eval X := by
  obtain ⟨-, -, -, -, -, -, -, fit, -⟩ := F
  --> fit : ∀ s < sides, ∀ n < 8, Numerics.fits s (if n < 5 then n else 37 + n) 6 6 (64 * s + (n + 2)) (64 * s + 11) = 1
  refine ⟨Poly.eval_on _ X (f := (R1 (64 * s + 10)).c) fun c hc j hj k hk => if_pos ⟨hc, hj, hk⟩, ?_⟩
  --> ⊢ (R2 s 1 (64 * s + 11)).eval X = ∑ n ∈ range 8, (Op s (if n < 5 then n else 37 + n)).eval X * (R1 (64 * s + (n + 2))).eval X
  rw [Poly.eval_on _ X (f := fun c j k => ∑ n ∈ range 8, Numerics.gather1 s (if n < 5 then n else 37 + n) (64 * s + (n + 2)) (64 * s + 11) c j k)
    fun c hc j hj k hk => if_pos ⟨hc, hj, hk⟩, Poly.on_sum]
  --> ⊢ ∑ i ∈ range 8, (R2 s 1 (64 * s + 11)).on X (Numerics.gather1 s (if i < 5 then i else 37 + i) (64 * s + (i + 2)) (64 * s + 11)) = …
  refine sum_congr rfl fun n hn => ?_
  --> n : ℕ;  hn : n ∈ range 8
  --> ⊢ (R2 s 1 (64 * s + 11)).on X (Numerics.gather1 s (if n < 5 then n else 37 + n) (64 * s + (n + 2)) (64 * s + 11)) = …
  have := fit s hs n (mem_range.1 hn)
  --> this : Numerics.fits s (if n < 5 then n else 37 + n) 6 6 (64 * s + (n + 2)) (64 * s + 11) = 1
  generalize (if n < 5 then n else 37 + n) = p at *
  --> p : ℕ;  this : Numerics.fits s p 6 6 (64 * s + (n + 2)) (64 * s + 11) = 1
  --> ⊢ (R2 s 1 (64 * s + 11)).on X (Numerics.gather1 s p (64 * s + (n + 2)) (64 * s + 11)) = (Op s p).eval X * (R1 (64 * s + (n + 2))).eval X
  rw [← (R1 _).J_eval]
  --> ⊢ … = (Op s p).eval X * (R1 (64 * s + (n + 2))).J X 6 6
  exact Fits.eval (O := Op s p) (d := der 6 6) (P := R1 (64 * s + (n + 2))) (S := R2 s 1 (64 * s + 11)) (src := Numerics.src s p 6 6 (64 * s + (n + 2)) (64 * s + 11))
    (tgt := Numerics.tgt s p 6 6 (64 * s + (n + 2)) (64 * s + 11)) (ite_one.1 this) X

lemma covers {p : ℕ} {low x : ℝ} (h : Numerics.covers p low = 1) (a : low ≤ x) (b : x ≤ 1) : Covers (Numerics.count p) (Numerics.deg p) (bz p) x := by
  obtain ⟨c, d, e⟩ := ite_one.1 h
  --> c : 0 < Numerics.cells p;  d : Numerics.cut p 0 ≤ low;  e : 1 ≤ Numerics.cut p (Numerics.cells p)
  exact bern_covers (cut := Numerics.cut p) _ c (d.trans a) (b.trans e)

lemma nonneg {s o h : ℕ} (H : Numerics.nonneg s o h = 1) {Z} (b : Box Z) : 0 ≤ (R2 s o h).eval Z := by
  obtain ⟨σ, τ, ξ, u, v, ζ, hσ, hτ, hξ, hu, hv, hζ, rfl⟩ := b
  --> σ τ ξ u v ζ : ℝ;  hσ : 0 ≤ σ ∧ σ < 1;  hτ : 0 ≤ τ ∧ τ < 1;  hξ : 0 < ξ ∧ ξ ≤ 1;  hu : |u| ≤ 1
  --> hv : |v| ≤ 1;  hζ : |ζ| ≤ 1  ⊢ 0 ≤ (R2 s o h).eval (vec σ τ (ξ ^ 2) (ξ * u) (ξ * v) ζ)
  obtain ⟨c0, c2, hj, gr, H⟩ := ite_one.1 H
  --> c0 : Numerics.covers (Numerics.part s o 0) 0 = 1;  c2 : Numerics.covers (Numerics.part s o 2) (-1) = 1
  --> hj : nj h ≤ Numerics.deg (Numerics.part s o 0) + 1
  --> H : ∀ f < Numerics.count (Numerics.part s o 0), Numerics.positive s o h f = 1
  refine radial_nonneg (covers c0 hσ.1 hσ.2.le) (fun f hf => covers (ite_one.1 (H f hf)).1 hτ.1 hτ.2.le) hj (fun f hf => (ite_one.1 (H f hf)).2.1) fun f hf g hg => ?_
  --> f : ℕ;  hf : f < Numerics.count (Numerics.part s o 0);  g : ℕ
  --> hg : g < Numerics.count (Numerics.part s o (3 + f))
  --> ⊢ 0 ≤ ∑ c ∈ range (R2 s o h).N, (∑ k ∈ range (R2 s o h).nk, (∑ j ∈ range (R2 s o h).nj, (R2 s o h).c c j k * bz (Numerics.part s o 0) f j) * bz (Numerics.part s o (3 + f)) g k) * (u ^ (R2 s o h).e c 1 * v ^ (R2 s o h).e c 2 * ζ ^ (R2 s o h).e c 3) * ξ ^ (2 * (R2 s o h).e c 0 + (R2 s o h).e c 1 + (R2 s o h).e c 2)
  obtain ⟨cx, he, ce, H⟩ := ite_one.1 ((ite_one.1 (H f hf)).2.2 g hg)
  --> cx : Numerics.covers (Numerics.refine s o f g 0) 0 = 1
  --> he : ∀ c < nch h, 2 * expo (first h + c) 0 + expo (first h + c) 1 + expo (first h + c) 2 ≤ Numerics.deg (Numerics.refine s o f g 0) ∧ expo (first h + c) 3 ≤ Numerics.deg (Numerics.part s o 2)
  --> ce : sides ≠ 1 ∨ ∀ c < nch h, (expo (first h + c) 1 + expo (first h + c) 3) % 2 = 0 ∧ (expo (first h + c) 2 + expo (first h + c) 3) % 2 = 0
  have key := fun {low u v ζ : ℝ} (c : (if sides = 1 then 0 else -1) = low) (hu : low ≤ u ∧ u ≤ 1) (hv : low ≤ v ∧ v ≤ 1) (hζ : -1 ≤ ζ ∧ ζ ≤ 1) =>
    angular_nonneg (P := R2 s o h) (u := u) (v := v) (covers cx hξ.1.le hξ.2) (covers c2 hζ.1 hζ.2)
      (a := fun c => ∑ k ∈ range (nk h), (∑ j ∈ range (nj h), T2 s o c j k * bz (Numerics.part s o 0) f j) * bz (Numerics.part s o (3 + f)) g k) he
      fun fx hx fz hz => Grouped.nonneg (P := R2 s o h) (start := Numerics.gstart s o) (size := Numerics.gsize s o) gr
        (covers (ite_one.1 (H fx hx fz hz)).1 (c.trans_le hu.1) hu.2) (covers (ite_one.1 (H fx hx fz hz)).1 (c.trans_le hv.1) hv.2)
        (ite_one.1 (H fx hx fz hz)).2.1 (ite_one.1 (H fx hx fz hz)).2.2
  --> key : ∀ {low u v ζ : ℝ}, (if sides = 1 then 0 else -1) = low → low ≤ u ∧ u ≤ 1 → low ≤ v ∧ v ≤ 1 → -1 ≤ ζ ∧ ζ ≤ 1 → 0 ≤ ∑ c ∈ range (R2 s o h).N, (∑ k ∈ range (nk h), (∑ j ∈ range (nj h), T2 s o c j k * bz (Numerics.part s o 0) f j) * bz (Numerics.part s o (3 + f)) g k) * (u ^ (R2 s o h).e c 1 * v ^ (R2 s o h).e c 2 * ζ ^ (R2 s o h).e c 3) * ξ ^ (2 * (R2 s o h).e c 0 + (R2 s o h).e c 1 + (R2 s o h).e c 2)
  by_cases c : sides = 1
  swap; /-> c : ¬sides = 1 -/ exact key (if_neg c) (abs_le.1 hu) (abs_le.1 hv) (abs_le.1 hζ)
  --> c : sides = 1
  have ev := ce.resolve_left (not_not.2 c)
  --> ev : ∀ c < nch h, (expo (first h + c) 1 + expo (first h + c) 3) % 2 = 0 ∧ (expo (first h + c) 2 + expo (first h + c) 3) % 2 = 0
  obtain ⟨ζ', e1, e2⟩ := fold_signs u v ζ
  --> ζ' : ℝ;  e1 : |ζ'| = |ζ|
  --> e2 : ∀ (l k n : ℕ), (l + n) % 2 = 0 → (k + n) % 2 = 0 → u ^ l * v ^ k * ζ ^ n = |u| ^ l * |v| ^ k * ζ' ^ n
  refine (key (if_pos c) ⟨abs_nonneg u, hu⟩ ⟨abs_nonneg v, hv⟩ (abs_le.1 (e1.trans_le hζ))).trans_eq (sum_congr rfl fun c hc => ?_)
  --> c : ℕ;  hc : c ∈ range (R2 s o h).N  ⊢ (long)
  rw [e2 ((R2 s o h).e c 1) ((R2 s o h).e c 2) ((R2 s o h).e c 3) (ev c (mem_range.1 hc)).1 (ev c (mem_range.1 hc)).2]; rfl

/-- The polynomial in six variables `X` and five atoms `A` that the words `w` spell out. -/
def lit (w : ℕ → ℕ) (X A : ℕ → ℝ) : ℝ := ∑ a ∈ range (w 0), (w 1 : ℝ) / 2 ^ w 2 * (((w (3 + 2 * a) : ℝ) - (2 ^ 62 : ℕ)) * 2 ^ (w (4 + 2 * a) / 16 ^ 11))
  * (∏ v ∈ range 6, X v ^ (w (4 + 2 * a) / 16 ^ v % 16)) * ∏ i ∈ range 5, A i ^ (w (4 + 2 * a) / 16 ^ (i + 6) % 16)

lemma merge (O S : Terms) (B : ℕ → Terms) (X : ℕ → ℝ) (far : ℕ → ℕ → ℕ → ℕ)
    (hf : far = fun n a b => ∑ v ∈ range 6, ((O.e n v - (S.e a v + (B a).e b v)) + (S.e a v + (B a).e b v - O.e n v)))
    (h : (∀ a < S.A, ∀ b < (B a).A, ∑ n ∈ range O.A, (if far n a b = 0 then 1 else 0) = 1) ∧
      ∀ n < O.A, O.c n = ∑ a ∈ range S.A, ∑ b ∈ range (B a).A, if far n a b = 0 then S.c a * (B a).c b else 0) :
    O.eval X = ∑ a ∈ range S.A, S.c a * (∏ v ∈ range 6, X v ^ S.e a v) * (B a).eval X := by
  rw [Terms.eval, sum_congr rfl fun n hn => by rw [h.2 n (mem_range.1 hn)]]
  --> ⊢ ∑ n ∈ range O.A, (∑ a ∈ range S.A, ∑ b ∈ range (B a).A, if far n a b = 0 then S.c a * (B a).c b else 0) * ∏ v ∈ range 6, X v ^ O.e n v = …
  simp only [sum_mul, Terms.eval, mul_sum]
  --> ⊢ ∑ x ∈ range O.A, ∑ x_1 ∈ range S.A, ∑ i ∈ range (B x_1).A, (if far x x_1 i = 0 then S.c x_1 * (B x_1).c i else 0) * ∏ v ∈ range 6, X v ^ O.e x v = ∑ a ∈ range S.A, ∑ i ∈ range (B a).A, … * ((B a).c i * ∏ v ∈ range 6, X v ^ (B a).e i v)
  rw [sum_comm]; refine sum_congr rfl fun a ha => ?_
  --> a : ℕ;  ha : a ∈ range S.A
  --> ⊢ ∑ x ∈ range O.A, ∑ i ∈ range (B a).A, (if far x a i = 0 then S.c a * (B a).c i else 0) * ∏ v ∈ range 6, X v ^ O.e x v = …
  rw [sum_comm]; refine sum_congr rfl fun b hb => ?_
  --> b : ℕ;  hb : b ∈ range (B a).A
  --> ⊢ ∑ x ∈ range O.A, (if far x a b = 0 then S.c a * (B a).c b else 0) * ∏ v ∈ range 6, X v ^ O.e x v = … * ((B a).c b * ∏ v ∈ range 6, X v ^ (B a).e b v)
  refine Eq.trans ?_ (one_smul ℕ _)
  --> ⊢ ∑ x ∈ range O.A, (if far x a b = 0 then S.c a * (B a).c b else 0) * ∏ v ∈ range 6, X v ^ O.e x v = 1 • ((S.c a * ∏ v ∈ range 6, X v ^ S.e a v) * ((B a).c b * ∏ v ∈ range 6, X v ^ (B a).e b v))
  rw [← h.1 a (mem_range.1 ha) b (mem_range.1 hb), sum_smul]
  --> ⊢ … = ∑ i ∈ range O.A, (if far i a b = 0 then 1 else 0) • …
  refine sum_congr rfl fun n _ => ?_
  --> n : ℕ;  x✝ : n ∈ range O.A
  --> ⊢ (if far n a b = 0 then S.c a * (B a).c b else 0) * ∏ v ∈ range 6, X v ^ O.e n v = (if far n a b = 0 then 1 else 0) • …
  split_ifs with z
  --> z : far n a b = 0  ⊢ S.c a * (B a).c b * ∏ v ∈ range 6, X v ^ O.e n v = 1 • …
  · rw [hf] at z
    --> z : (fun n a b => ∑ v ∈ range 6, (O.e n v - (S.e a v + (B a).e b v) + (S.e a v + (B a).e b v - O.e n v))) n a b = 0
    rw [prod_congr rfl fun v hv => by rw [show O.e n v = S.e a v + (B a).e b v by have := sum_eq_zero_iff.1 z v hv; omega, pow_add], prod_mul_distrib, one_smul]; /-> ⊢ S.c a * (B a).c b * ((∏ x ∈ range 6, X x ^ S.e a x) * ∏ x ∈ range 6, X x ^ (B a).e b x) = … * … -/ ring
  --> z : ¬far n a b = 0  ⊢ 0 * ∏ v ∈ range 6, X v ^ O.e n v = 0 • …
  · simp

theorem op_lit (F : Facts) {s p : ℕ} (hs : s < sides) (h5 : 5 ≤ p) (hp : p < 512) (X) :
    (Op s p).eval X = lit (word (512 * s + p)) X fun i => (Op s (47 + i)).eval X := by
  obtain ⟨o1, o2, o3, ex, big, par, fac⟩ := F.2.2.2.2.2.2.2.2.2.1 s hs
  --> o1 : opA s 512 = 1;  o2 : opc s 512 0 = 1
  --> o3 : ∀ v < 6, ope s 512 0 v = 0 ∧ Numerics.powers s 512 v = 0
  --> ex : ∀ p < Numerics.most 2, p < 5 ∨ p = 512 ∨ Numerics.expands s p = 1;  big : 512 < Numerics.most 2
  --> par : ∀ p < Numerics.most 2, p ≤ 512 ∨ 512 ≤ Numerics.parent s p ∧ Numerics.parent s p < p ∧ Numerics.which s p < 5 ∧ ∀ i < 5, Numerics.powers s p i = Numerics.powers s (Numerics.parent s p) i + if i = Numerics.which s p then 1 else 0
  --> fac : ∀ p < 512, ∀ a < word (512 * s + p) 0, 512 ≤ Numerics.factor s p a ∧ Numerics.factor s p a < Numerics.most 2 ∧ ∀ i < 5, Numerics.powers s (Numerics.factor s p a) i = word (512 * s + p) (4 + 2 * a) / 16 ^ (i + 6) % 16
  have mono : ∀ k, 512 ≤ k → k < Numerics.most 2 → (Op s k).eval X = ∏ i ∈ range 5, (Op s (47 + i)).eval X ^ Numerics.powers s k i := fun k => by
    --> k : ℕ
    --> ⊢ 512 ≤ k → k < Numerics.most 2 → (Op s k).eval X = ∏ i ∈ range 5, (Op s (47 + i)).eval X ^ Numerics.powers s k i
    induction k using Nat.strong_induction_on with | _ k ih => ?_
    --> ih : ∀ m < k, 512 ≤ m → m < Numerics.most 2 → (Op s m).eval X = ∏ i ∈ range 5, (Op s (47 + i)).eval X ^ Numerics.powers s m i
    intro a b
    --> a : 512 ≤ k;  b : k < Numerics.most 2
    rcases a.eq_or_lt with rfl | a
    --> ih : ∀ m < 512, …;  a : 512 ≤ 512;  b : 512 < Numerics.most 2
    --> ⊢ (Op s 512).eval X = ∏ i ∈ range 5, (Op s (47 + i)).eval X ^ Numerics.powers s 512 i
    · conv_lhs => simp [Terms.eval, Op, o1, o2, o3, prod_range_succ]
      --> ⊢ 1 = ∏ i ∈ range 5, (Op s (47 + i)).eval X ^ Numerics.powers s 512 i
      simp [o3, prod_range_succ]
    --> a : 512 < k
    obtain ⟨c, d, w, e⟩ := (par k b).resolve_left (by omega)
    --> c : 512 ≤ Numerics.parent s k;  d : Numerics.parent s k < k;  w : Numerics.which s k < 5
    --> e : ∀ i < 5, Numerics.powers s k i = Numerics.powers s (Numerics.parent s k) i + if i = Numerics.which s k then 1 else 0
    have h := ite_one.1 (((ex k b).resolve_left (by omega)).resolve_left (by omega))
    simp only [show ¬ k < 512 by omega, if_false] at h
    rw [merge (Op s k) (Op s (47 + Numerics.which s k)) (fun _ => Op s (Numerics.parent s k)) X _ rfl h, ← sum_mul, ← Terms.eval, ih _ d c (by omega)]
    --> ⊢ (Op s (47 + Numerics.which s k)).eval X * ∏ i ∈ range 5, (Op s (47 + i)).eval X ^ Numerics.powers s (Numerics.parent s k) i = …
    symm
    --> ⊢ … = (Op s (47 + Numerics.which s k)).eval X * ∏ i ∈ range 5, (Op s (47 + i)).eval X ^ Numerics.powers s (Numerics.parent s k) i
    rw [prod_congr rfl fun i hi => by rw [e i (mem_range.1 hi), pow_add], prod_mul_distrib, mul_comm]; /-> ⊢ (∏ x ∈ range 5, (Op s (47 + x)).eval X ^ if x = Numerics.which s k then 1 else 0) * ∏ x ∈ range 5, (Op s (47 + x)).eval X ^ Numerics.powers s (Numerics.parent s k) x = … -/ simp [w]
  have h := ite_one.1 (((ex p (by omega)).resolve_left (by omega)).resolve_left (by omega))
  simp only [hp, if_true] at h
  replace fac := fac p hp
  --> fac : ∀ a < word (512 * s + p) 0, 512 ≤ Numerics.factor s p a ∧ Numerics.factor s p a < Numerics.most 2 ∧ ∀ i < 5, Numerics.powers s (Numerics.factor s p a) i = word (512 * s + p) (4 + 2 * a) / 16 ^ (i + 6) % 16
  generalize word (512 * s + p) = w at *
  --> w : ℕ → ℕ
  --> fac : ∀ a < w 0, 512 ≤ Numerics.factor s p a ∧ … ∧ ∀ i < 5, … = w (4 + 2 * a) / 16 ^ (i + 6) % 16
  --> ⊢ (Op s p).eval X = lit w X fun i => (Op s (47 + i)).eval X
  rw [merge (Op s p) ⟨w 0, fun a => (w 1 : ℝ) / 2 ^ w 2 * (((w (3 + 2 * a) : ℝ) - (2 ^ 62 : ℕ)) * 2 ^ (w (4 + 2 * a) / 16 ^ 11)), fun a v => w (4 + 2 * a) / 16 ^ v % 16⟩
    (fun a => Op s (Numerics.factor s p a)) X _ rfl h, lit]
  refine sum_congr rfl fun a ha => ?_
  --> a : ℕ;  ha : a ∈ range (w 0)  ⊢ (long)
  obtain ⟨c, d, e⟩ := fac a (mem_range.1 ha)
  --> c : 512 ≤ Numerics.factor s p a;  d : Numerics.factor s p a < Numerics.most 2
  --> e : ∀ i < 5, Numerics.powers s (Numerics.factor s p a) i = w (4 + 2 * a) / 16 ^ (i + 6) % 16
  --> ⊢ (long)
  rw [mono _ c d]; congr 1
  --> ⊢ ∏ i ∈ range 5, (Op s (47 + i)).eval X ^ Numerics.powers s (Numerics.factor s p a) i = ∏ i ∈ range 5, (Op s (47 + i)).eval X ^ (w (4 + 2 * a) / 16 ^ (i + 6) % 16)
  exact prod_congr rfl fun i hi => by rw [e i (mem_range.1 hi)]

/-- A coefficient, a power of 2 that multiplies it, and the exponents. -/
structure Row where
  c : ℤ
  (k e0 e1 e2 e3 e4 e5 e6 e7 e8 e9 e10 : ℕ)
def rows (X A : ℕ → ℝ) : List Row → ℝ
  | [] => 0
  | ⟨c, k, e0, e1, e2, e3, e4, e5, e6, e7, e8, e9, e10⟩ :: l =>
    c * 2 ^ k * X 0 ^ e0 * X 1 ^ e1 * X 2 ^ e2 * X 3 ^ e3 * X 4 ^ e4 * X 5 ^ e5 * A 0 ^ e6 * A 1 ^ e7 * A 2 ^ e8 * A 3 ^ e9 * A 4 ^ e10 + rows X A l
def Row.is (r : Row) (c w : ℕ) : Bool := (match r.c with | .ofNat n => Nat.beq c (n + 2 ^ 62) | .negSucc n => Nat.beq (c + (n + 1)) (2 ^ 62)) &&
  Nat.beq r.k (w / 16 ^ 11) && Nat.beq r.e0 (w / 16 ^ 0 % 16) && Nat.beq r.e1 (w / 16 ^ 1 % 16) && Nat.beq r.e2 (w / 16 ^ 2 % 16) &&
  Nat.beq r.e3 (w / 16 ^ 3 % 16) && Nat.beq r.e4 (w / 16 ^ 4 % 16) && Nat.beq r.e5 (w / 16 ^ 5 % 16) && Nat.beq r.e6 (w / 16 ^ 6 % 16) &&
  Nat.beq r.e7 (w / 16 ^ 7 % 16) && Nat.beq r.e8 (w / 16 ^ 8 % 16) && Nat.beq r.e9 (w / 16 ^ 9 % 16) && Nat.beq r.e10 (w / 16 ^ 10 % 16)
/-- The list has the terms in reverse order. -/
def reads (w : ℕ → ℕ) : List Row → ℕ → Bool
  | [], n => Nat.beq n 0
  | _ :: _, 0 => false
  | r :: l, n + 1 => r.is (w (3 + 2 * n)) (w (4 + 2 * n)) && reads w l n

lemma lit_rows {w : ℕ → ℕ} {num k : ℕ} {L : List Row} (h : w 1 = num ∧ w 2 = k ∧ reads w L (w 0) = true) (X A) : lit w X A = num / 2 ^ k * rows X A L := by
  obtain ⟨rfl, rfl, h⟩ := h
  --> h : reads w L (w 0) = true  ⊢ lit w X A = ↑(w 1) / 2 ^ w 2 * rows X A L
  unfold lit; generalize w 0 = n at *
  --> n : ℕ;  h : reads w L n = true
  --> ⊢ ∑ a ∈ range n, (↑(w 1) / 2 ^ w 2 * ((↑(w (3 + 2 * a)) - ↑(2 ^ 62)) * 2 ^ (w (4 + 2 * a) / 16 ^ 11)) * ∏ v ∈ range 6, X v ^ (w (4 + 2 * a) / 16 ^ v % 16)) * ∏ i ∈ range 5, A i ^ (w (4 + 2 * a) / 16 ^ (i + 6) % 16) = ↑(w 1) / 2 ^ w 2 * rows X A L
  induction L generalizing n with
  --> h : reads w [] n = true  ⊢ … = ↑(w 1) / 2 ^ w 2 * rows X A []
  | nil => simp only [reads, Nat.beq_eq] at h; /-> h : n = 0 -/ simp [h, rows]
  | cons r l ih =>
    --> r : Row;  l : List Row
    --> ih : ∀ (n : ℕ), reads w l n = true → ∑ a ∈ range n, (↑(w 1) / 2 ^ w 2 * ((↑(w (3 + 2 * a)) - ↑(2 ^ 62)) * 2 ^ (w (4 + 2 * a) / 16 ^ 11)) * ∏ v ∈ range 6, X v ^ (w (4 + 2 * a) / 16 ^ v % 16)) * ∏ i ∈ range 5, A i ^ (w (4 + 2 * a) / 16 ^ (i + 6) % 16) = ↑(w 1) / 2 ^ w 2 * rows X A l
    --> h : reads w (r :: l) n = true  ⊢ … = ↑(w 1) / 2 ^ w 2 * rows X A (r :: l)
    rcases n with _ | n
    --> h : reads w (r :: l) 0 = true  ⊢ ∑ a ∈ range 0, … = …
    · simp [reads] at h
    --> h : reads w (r :: l) (n + 1) = true  ⊢ ∑ a ∈ range (n + 1), … = …
    obtain ⟨c⟩ := r
    --> c : ℤ
    --> h : reads w ({ c := c, k := k✝, e0 := e0✝, e1 := e1✝, e2 := e2✝, e3 := e3✝, e4 := e4✝, e5 := e5✝, e6 := e6✝, e7 := e7✝, e8 := e8✝, e9 := e9✝, e10 := e10✝ } :: l) (n + 1) = true
    --> ⊢ … = ↑(w 1) / 2 ^ w 2 * rows X A ({ c := c, k := k✝, e0 := e0✝, e1 := e1✝, e2 := e2✝, e3 := e3✝, e4 := e4✝, e5 := e5✝, e6 := e6✝, e7 := e7✝, e8 := e8✝, e9 := e9✝, e10 := e10✝ } :: l)
    simp only [reads, Row.is, Bool.and_eq_true, Nat.beq_eq, and_assoc] at h
    obtain ⟨hc, h⟩ := h
    --> hc : (match c with | Int.ofNat n_1 => (w (3 + 2 * n)).beq (n_1 + 2 ^ 62) | Int.negSucc n_1 => (w (3 + 2 * n) + (n_1 + 1)).beq (2 ^ 62)) = true
    have : (w (3 + 2 * n) : ℝ) - (2 ^ 62 : ℕ) = c := by
      generalize 2 ^ 62 = N at *
      --> N : ℕ
      --> ih : ∀ (n : ℕ), reads w l n = true → ∑ a ∈ range n, (↑(w 1) / 2 ^ w 2 * ((↑(w (3 + 2 * a)) - ↑N) * 2 ^ (w (4 + 2 * a) / 16 ^ 11)) * …) * … = ↑(w 1) / 2 ^ w 2 * rows X A l
      --> hc : (match c with | Int.ofNat n_1 => (w (3 + 2 * n)).beq (n_1 + N) | Int.negSucc n_1 => (w (3 + 2 * n) + (n_1 + 1)).beq N) = true
      --> ⊢ ↑(w (3 + 2 * n)) - ↑N = ↑c
      cases c <;> simp only [Nat.beq_eq] at hc
      --> hc : w (3 + 2 * n) = a✝ + N  ⊢ ↑(w (3 + 2 * n)) - ↑N = ↑(Int.ofNat a✝)
      · simp [hc]
      --> hc : w (3 + 2 * n) + (a✝ + 1) = N  ⊢ ↑(w (3 + 2 * n)) - ↑N = ↑(Int.negSucc a✝)
      · simp [← hc]
    rw [sum_range_succ, ih n (by simp only [h]), this]
    --> ⊢ ↑(w 1) / 2 ^ w 2 * rows X A l + (↑(w 1) / 2 ^ w 2 * (↑c * 2 ^ (w (4 + 2 * n) / 16 ^ 11)) * ∏ v ∈ range 6, X v ^ (w (4 + 2 * n) / 16 ^ v % 16)) * ∏ i ∈ range 5, A i ^ (w (4 + 2 * n) / 16 ^ (i + 6) % 16) = …
    simp only [rows, h, prod_range_succ, prod_range_zero, Nat.reduceAdd]; ring

def Spells (s p : ℕ) (f : (ℕ → ℝ) → ℝ) : Prop := ∀ X A, lit (word (512 * s + p)) X A = f X
lemma Spells.of {s p : ℕ} {f} (num k : ℕ) (L : List Row) (h : word (512 * s + p) 1 = num ∧ word (512 * s + p) 2 = k ∧ reads (word (512 * s + p)) L (word (512 * s + p) 0) = true)
    (e : ∀ X A, num / 2 ^ k * rows X A L = f X) : Spells s p f := fun X A => (lit_rows h X A).trans (e X A)
lemma Spells.eval {s p f} (h : Spells s p f) (F : Facts) (hs : s < sides) (hp : 5 ≤ p ∧ p < 512) (X) : (Op s p).eval X = f X := (op_lit F hs hp.1 hp.2 X).trans (h _ _)

structure Cert where
  (lam c K flag : ℝ)
  B : Fin 3 → Fin 3 → ℝ
  n : ℕ
  bump : ℝ → ℝ → ℝ → ℝ → ℝ

/-- What the multipliers of the pointwise inequalities are. `d * u` clears the denominators. -/
def target (μ : Fin 4 → ℝ) (C : Cert) (a b u v d : ℝ) (Z X : ℕ → ℝ) (p : ℕ) : ℝ :=
  if p < 30 then (if p / 5 ≤ p % 5 then 0 else -(d * u) * GW μ Lm Lq a b X (p % 5) (p / 5 - 1))
  else if p < 35 then -(d * u) * BW μ Lm Lq a b X (p % 5)
  else if p = 35 then -d * (u * rho X * (2 * X 0 - Numerics.ceiling) - a ^ C.n * (Numerics.gap * X 0 ^ 3 * (1 - (X 3 ^ 2 / X 2 + X 4 ^ 2 / X 2) / 2)))
  else if p < 39 then d * u * rho X * C.lam * (a * b / 64) ^ 2 * (if p = 36 then 3 - C.c - quadX C.B X else if p = 37 then 2 else -2 * (a * b / 64))
  else if p = 39 then 0 else if p < 42 then C.flag * X 2 * (a * b) ^ 2 * (if p = 40 then C.c + quadX C.B X else -2)
  else if p = 42 then -1 else if p = 43 then v ^ 2 else if p = 44 then v ^ 3
  else if p = 49 then unsquash Lm Lq a b Z 5 * (Z 2 * a * b) else if p = 50 then a ^ C.n * wm Numerics.weight (X 0) else C.bump (Z 0) a (Z 1) b

def Equals (μ : Fin 4 → ℝ) (C : Cert) (p : ℕ) (f : (ℕ → ℝ) → (ℕ → ℝ) → ℝ) : Prop := ∀ Z A : ℕ → ℝ, 0 < A 0 → 0 < A 1 → 0 < Z 2 →
  f Z A = target μ C (A 0) (A 1) (A 3) (A 4) (C.K * Z 2 * A 0 ^ 5 * A 1 ^ 2) Z (vec (Lm * Z 0 / A 0) (Lq * Z 1 / A 1) (Z 2) (Z 3) (Z 4) (A 2 / (Z 2 * A 0 * A 1))) p
def LinkAt (s : ℕ) (μ : Fin 4 → ℝ) (C : Cert) (p : ℕ) : Prop := Equals μ C p (lit (word (512 * s + p)))
lemma LinkAt.of {s p : ℕ} {μ C} (num k : ℕ) (L : List Row) (h : word (512 * s + p) 1 = num ∧ word (512 * s + p) 2 = k ∧ reads (word (512 * s + p)) L (word (512 * s + p) 0) = true)
    (e : Equals μ C p fun Z A => num / 2 ^ k * rows Z A L) : LinkAt s μ C p := fun Z A a b c => (lit_rows h Z A).trans (e Z A a b c)
def LinkW (s : ℕ) (μ : Fin 4 → ℝ) (C : Cert) : Prop := 0 < C.K ∧ (∀ σ a τ b, 0 ≤ σ → 0 ≤ a → 0 ≤ τ → 0 ≤ b → 0 ≤ C.bump σ a τ b) ∧
  Spells s 47 (fun Z => 1 - Z 0) ∧ Spells s 48 (fun Z => 1 - Z 1) ∧ LinkAt s μ C 49 ∧ LinkAt s μ C 50 ∧ LinkAt s μ C 51 ∧ ∀ p, 5 ≤ p → p < 45 → LinkAt s μ C p
def trialTarget (μ : Fin 4 → ℝ) (l n : ℕ) (X : ℕ → ℝ) : ℝ := Numerics.scale * trialCoef μ Numerics.energy alpha (beta l) X (n % 7) (n / 7)
def LinkT (s : ℕ) (μ : Fin 4 → ℝ) : Prop := Spells s 45 rho ∧ Spells s 46 (fun _ => 1) ∧ ∀ l < levels, ∀ n < 49, Spells s (64 + 49 * l + n) (trialTarget μ l n)

lemma Spells.again {s n μ} (l : ℕ) (h : Spells s (64 + 49 * 0 + n) (trialTarget μ 0 n))
    (e : n / 7 < 6 ∧ Numerics.entry (512 * s + (64 + 49 * l + n)) = Numerics.entry (512 * s + (64 + 49 * 0 + n))) : Spells s (64 + 49 * l + n) (trialTarget μ l n) := by
  unfold Spells word at *
  --> h : ∀ (X A : ℕ → ℝ), lit (fun i => Numerics.text (Numerics.entry (512 * s + (64 + 49 * 0 + n)) + i)) X A = trialTarget μ 0 n X
  --> ⊢ ∀ (X A : ℕ → ℝ), lit (fun i => Numerics.text (Numerics.entry (512 * s + (64 + 49 * l + n)) + i)) X A = trialTarget μ l n X
  simpa only [e.2, trialTarget, trialCoef, e.1, if_true] using h

macro "link_w" μ:ident C:ident : tactic => `(tactic| (
  intro Z A a0 b0 R0
  beta_reduce
  generalize hL : rows Z A _ = L
  simp only [target, Nat.reduceLT, Nat.reduceDiv, Nat.reduceMod, Nat.reduceSub, Nat.reduceLeDiff, Nat.reduceEqDiff, reduceIte, GW, BW, GG, BB, withMetric,
    unsquash, vec, rho, quadX, wm, sum_range_succ, sum_range_zero, Fin.sum_univ_three, $μ:ident, $C:ident, Matrix.cons_val, Numerics.weight, Lm, Lq, Numerics.ceiling, Numerics.gap]
  try unfold_metric
  try field_simp
  subst hL
  simp only [rows, pow_zero, mul_one] <;> ring))
macro "link_t" μ:ident : tactic => `(tactic| (
  intro X A
  simp only [trialTarget, trialCoef, Nat.reduceLT, Nat.reduceDiv, Nat.reduceMod, Nat.reduceLeDiff, Nat.reduceEqDiff, reduceIte, Nat.min_def, Nat.max_def, GG, BB,
    withMetric, rho, $μ:ident, Matrix.cons_val, Numerics.scale, Numerics.energy, alpha, beta, rows, pow_zero, mul_one]
  try unfold_metric
  ring))

def Wf (s : ℕ) : Fn := Fn.comp (R0 (64 * s + 1)) (chartW Lm Lq)
def omega (X : ℕ → ℝ) : ℝ := Numerics.gap * X 0 ^ 3 * (1 - (X 3 ^ 2 / X 2 + X 4 ^ 2 / X 2) / 2) / wm Numerics.weight (X 0) / rho X

theorem LinkW.pointwise {s μ C} (H : LinkW s μ C) (F : Facts) (hs : s < sides) (hw : ∀ m, 0 < wm Numerics.weight m) {y : Y} (g : Good y) (a : y ∈ Side) (d : Dom (coords y)) :
    (C.flag = 1 → 0 ≤ C.c + quad C.B y - 2 * (Wf s).f y) ∧
    (0 ≤ C.lam → omega (coords y) ≤ localEnergy μ (pot Numerics.energy) (Wf s) y + C.lam * Real.exp (-(C.c + quad C.B y - 2 * (Wf s).f y))) := by
  have ⟨⟨_, hL, hK, _, _, _, hE, _⟩, _, _, _, _, now, _, _, pos, _⟩ := F
  --> left✝⁹ : 0 < alpha;  hL : 0 < Lm;  hK : 0 < Lq;  left✝⁸ : 0 < sides;  left✝⁷ : sides < 3
  --> left✝⁶ : levels < 8;  hE : Numerics.energy ≤ Numerics.ceiling;  right✝¹ : ∀ l < 8, 0 < beta l
  --> left✝⁵ : ∀ h < 64 * sides, ∀ c < nch h, Numerics.owner (first h + c) = h
  --> left✝⁴ : ∀ s < sides, nch (64 * s) = 1 ∧ nj (64 * s) = 1 ∧ nk (64 * s) = 1 ∧ T0 (first (64 * s)) 0 0 = 1 ∧ ∀ v < 4, expo (first (64 * s)) v = 0
  --> left✝³ : ∀ l < levels, Numerics.paired (16 + l) (mate (16 + l)) = 1 ∧ ∀ c < nch (16 + l), Numerics.mirror (first (mate (16 + l)) + Numerics.mirror (first (16 + l) + c)) = c
  --> left✝² : Numerics.paired 1 (mate 1) = 1 ∧ ∀ c < nch 1, ↑(Numerics.degree (first 1 + c)) * Numerics.Wedge c 0 = 0 ∧ ∀ j < nj 1, T0 (first 1 + c) j 0 = Numerics.Wedge c j ∧ T0 (first (mate 1) + Numerics.mirror (first 1 + c)) j 0 = Numerics.Wedge c j ∧ T0 (first 1 + c) j 1 + T0 (first (mate 1) + Numerics.mirror (first 1 + c)) j 1 = Lq / Lm * (Numerics.Wlag c (j + 1) - Numerics.Wlag c j)
  --> now : ∀ s < sides, ∀ c < nch (64 * s + 1), expo (first (64 * s + 1) + c) 3 = 0
  --> left✝¹ : ∀ s < sides, ∀ r < 64, ∀ n < steps r, Numerics.fits s (mult r n) (du r n) (dv r n) (64 * s + Numerics.arg r n) (64 * s + r) = 1
  --> left✝ : ∀ s < sides, ∀ n < 8, Numerics.fits s (if n < 5 then n else 37 + n) 6 6 (64 * s + (n + 2)) (64 * s + 11) = 1
  --> pos : ∀ s < sides, ∀ o < 2, Numerics.nonneg s o (64 * s + (10 + o)) = 1
  obtain ⟨Z, b, eX, eW, eL⟩ := W_local g a d hL hK μ Numerics.energy (P := R0 (64 * s + 1)) (now s hs)
  --> Z : ℕ → ℝ;  b : Box Z;  eX : coords y = unsquash Lm Lq (1 - Z 0) (1 - Z 1) Z
  --> eW : (Fn.comp (R0 (64 * s + 1)) (chartW Lm Lq)).f y = (R0 (64 * s + 1)).eval Z
  --> eL : localEnergy μ (pot Numerics.energy) (Fn.comp (R0 (64 * s + 1)) (chartW Lm Lq)) y = 2 * coords y 0 - Numerics.energy + (∑ i ∈ range 5, (BW μ Lm Lq (1 - Z 0) (1 - Z 1) (coords y) i * (R0 (64 * s + 1)).J Z i 6 + ∑ j ∈ range 5, GW μ Lm Lq (1 - Z 0) (1 - Z 1) (coords y) (min i j) (max i j) * ((R0 (64 * s + 1)).J Z j i - (R0 (64 * s + 1)).J Z i 6 * (R0 (64 * s + 1)).J Z j 6))) / rho (coords y)
  have p0 := nonneg (pos s hs 0 two_pos) b
  --> p0 : 0 ≤ (R2 s 0 (64 * s + (10 + 0))).eval Z
  have p1 := nonneg (pos s hs 1 one_lt_two) b
  --> p1 : 0 ≤ (R2 s 1 (64 * s + (10 + 1))).eval Z
  obtain ⟨v, k, v0, k0, a0, b0, e⟩ : ∃ v k, 0 ≤ v ∧ 0 < k ∧ 0 < 1 - Z 0 ∧ 0 < 1 - Z 1 ∧ ∀ p, 5 ≤ p → p < 45 →
      (Op s p).eval Z = target μ C (1 - Z 0) (1 - Z 1) ((1 - Z 0) ^ C.n * wm Numerics.weight (coords y 0)) v k Z (coords y) p := by
    obtain ⟨z0, z1, a0, b0, r0⟩ : 0 ≤ Z 0 ∧ 0 ≤ Z 1 ∧ 0 < 1 - Z 0 ∧ 0 < 1 - Z 1 ∧ 0 < Z 2 := by
      obtain ⟨σ, τ, ξ, u, v, ζ, hσ, hτ, ⟨hξ, -⟩, -, -, -, rfl⟩ := b
      --> σ τ ξ u v ζ : ℝ;  hσ : 0 ≤ σ ∧ σ < 1;  hτ : 0 ≤ τ ∧ τ < 1;  hξ : 0 < ξ
      --> eX : coords y = unsquash Lm Lq (1 - vec σ τ (ξ ^ 2) (ξ * u) (ξ * v) ζ 0) (1 - vec σ τ (ξ ^ 2) (ξ * u) (ξ * v) ζ 1) (vec σ τ (ξ ^ 2) (ξ * u) (ξ * v) ζ)
      --> eW : (Fn.comp (R0 (64 * s + 1)) (chartW Lm Lq)).f y = (R0 (64 * s + 1)).eval (vec σ τ (ξ ^ 2) (ξ * u) (ξ * v) ζ)
      --> p0 : 0 ≤ (R2 s 0 (64 * s + (10 + 0))).eval (vec σ τ (ξ ^ 2) (ξ * u) (ξ * v) ζ)
      --> p1 : 0 ≤ (R2 s 1 (64 * s + (10 + 1))).eval (vec σ τ (ξ ^ 2) (ξ * u) (ξ * v) ζ)
      --> ⊢ 0 ≤ vec σ τ (ξ ^ 2) (ξ * u) (ξ * v) ζ 0 ∧ 0 ≤ vec σ τ (ξ ^ 2) (ξ * u) (ξ * v) ζ 1 ∧ 0 < 1 - vec σ τ (ξ ^ 2) (ξ * u) (ξ * v) ζ 0 ∧ 0 < 1 - vec σ τ (ξ ^ 2) (ξ * u) (ξ * v) ζ 1 ∧ 0 < vec σ τ (ξ ^ 2) (ξ * u) (ξ * v) ζ 2
      exact ⟨hσ.1, hτ.1, sub_pos.2 hσ.2, sub_pos.2 hτ.2, pow_pos hξ 2⟩
    obtain ⟨K0, bump, ha, hb, h49, h50, h51, H⟩ := H
    --> K0 : 0 < C.K;  bump : ∀ (σ a τ b : ℝ), 0 ≤ σ → 0 ≤ a → 0 ≤ τ → 0 ≤ b → 0 ≤ C.bump σ a τ b
    --> ha : Spells s 47 fun Z => 1 - Z 0;  hb : Spells s 48 fun Z => 1 - Z 1;  h49 : LinkAt s μ C 49
    --> h50 : LinkAt s μ C 50;  h51 : LinkAt s μ C 51;  H : ∀ (p : ℕ), 5 ≤ p → p < 45 → LinkAt s μ C p
    replace ha := ha.eval F hs (by omega) Z
    --> ha : (Op s 47).eval Z = 1 - Z 0
    replace hb := hb.eval F hs (by omega) Z
    --> hb : (Op s 48).eval Z = 1 - Z 1
    have key := fun p (hp : 5 ≤ p ∧ p < 512) (h : LinkAt s μ C p) => (op_lit F hs hp.1 hp.2 Z).trans (h Z _ (a0.trans_eq ha.symm) (b0.trans_eq hb.symm) r0)
    simp only [Nat.reduceAdd, ha, hb] at key
    --> key : ∀ (p : ℕ), 5 ≤ p ∧ p < 512 → LinkAt s μ C p → (Op s p).eval Z = target μ C (1 - Z 0) (1 - Z 1) ((Op s 50).eval Z) ((Op s 51).eval Z) (C.K * Z 2 * (1 - Z 0) ^ 5 * (1 - Z 1) ^ 2) Z (vec (Lm * Z 0 / (1 - Z 0)) (Lq * Z 1 / (1 - Z 1)) (Z 2) (Z 3) (Z 4) ((Op s 49).eval Z / (Z 2 * (1 - Z 0) * (1 - Z 1)))) p
    have e49 : _ = unsquash Lm Lq (1 - Z 0) (1 - Z 1) Z 5 * (Z 2 * (1 - Z 0) * (1 - Z 1)) := key 49 (by omega) h49
    --> e49 : (Op s 49).eval Z = unsquash Lm Lq (1 - Z 0) (1 - Z 1) Z 5 * (Z 2 * (1 - Z 0) * (1 - Z 1))
    have e50 : _ = (1 - Z 0) ^ C.n * wm Numerics.weight (Lm * Z 0 / (1 - Z 0)) := key 50 (by omega) h50
    --> e50 : (Op s 50).eval Z = (1 - Z 0) ^ C.n * wm Numerics.weight (Lm * Z 0 / (1 - Z 0))
    have e51 : _ = C.bump (Z 0) (1 - Z 0) (Z 1) (1 - Z 1) := key 51 (by omega) h51
    --> e51 : (Op s 51).eval Z = C.bump (Z 0) (1 - Z 0) (Z 1) (1 - Z 1)
    refine ⟨_, C.K * Z 2 * (1 - Z 0) ^ 5 * (1 - Z 1) ^ 2, bump _ _ _ _ z0 a0.le z1 b0.le, by positivity, a0, b0, fun p h h' => ?_⟩
    --> p : ℕ;  h : 5 ≤ p;  h' : p < 45
    --> ⊢ (Op s p).eval Z = target μ C (1 - Z 0) (1 - Z 1) … (C.bump (Z 0) (1 - Z 0) (Z 1) (1 - Z 1)) (C.K * Z 2 * (1 - Z 0) ^ 5 * (1 - Z 1) ^ 2) Z (coords y) p
    rw [key p (by omega) (H p h h'), e49, e50, e51, mul_div_cancel_right₀ _ (by positivity), eX]; rfl
  have t : ∀ i, i < 5 → (Op s i).eval Z = (R0 (64 * s + 1)).J Z i 6 := fun i hi => by
    --> i : ℕ;  hi : i < 5  ⊢ (Op s i).eval Z = (R0 (64 * s + 1)).J Z i 6
    rw [← Poly.terms_eval _ (by omega)]; simp only [Terms.eval, Op, opA, opc, ope, hi, if_true]; rfl
  simp only [Nat.reduceAdd, reg2 F hs, sum_range_succ, sum_range_zero, Nat.reduceLT, reduceIte] at p0 p1
  --> p0 : 0 ≤ (R1 (64 * s + 10)).eval Z
  --> p1 : 0 ≤ 0 + (Op s 0).eval Z * (R1 (64 * s + 2)).eval Z + (Op s 1).eval Z * (R1 (64 * s + 3)).eval Z + (Op s 2).eval Z * (R1 (64 * s + 4)).eval Z + (Op s 3).eval Z * (R1 (64 * s + 5)).eval Z + (Op s 4).eval Z * (R1 (64 * s + 6)).eval Z + (Op s 42).eval Z * (R1 (64 * s + 7)).eval Z + (Op s 43).eval Z * (R1 (64 * s + 8)).eval Z + (Op s 44).eval Z * (R1 (64 * s + 9)).eval Z
  simp (disch := omega) only [reg1 F hs, steps, mult, du, dv, Numerics.arg, sum_range_succ, sum_range_zero, Nat.reduceLT, Nat.reduceEqDiff, Nat.reduceLeDiff, reduceIte,
    Nat.reduceAdd, Nat.reduceSub, Nat.reduceMul, Nat.reduceDiv, Nat.reduceMod, Nat.min_def, Nat.max_def, or_true, true_or, or_self, and_true, and_false, Nat.add_zero, Poly.J_eval, reg_one F hs] at p0 p1
  --> p0 : 0 ≤ 0 + (Op s 40).eval Z * 1 + (Op s 41).eval Z * (R0 (64 * s + 1)).eval Z
  simp (disch := omega) only [e, t, target, Nat.reduceLT, Nat.reduceEqDiff, Nat.reduceLeDiff, reduceIte, Nat.reduceSub, Nat.reduceDiv, Nat.reduceMod] at p0 p1
  --> p0 : 0 ≤ 0 + C.flag * coords y 2 * ((1 - Z 0) * (1 - Z 1)) ^ 2 * (C.c + quadX C.B (coords y)) * 1 + C.flag * coords y 2 * ((1 - Z 0) * (1 - Z 1)) ^ 2 * -2 * (R0 (64 * s + 1)).eval Z
  simp only [Wf, eL, eW, g.quad, omega, sum_range_succ, sum_range_zero, Nat.min_def, Nat.max_def, Nat.reduceLeDiff, reduceIte]
  have r0 := d.rho_pos
  --> r0 : 0 < rho (coords y)  ⊢ (long)
  have R0 := d.2.2.1
  --> R0 : 0 < coords y 2  ⊢ (long)
  have w0 := hw (coords y 0)
  --> w0 : 0 < wm Numerics.weight (coords y 0)  ⊢ (long)
  clear e eL eX t
  generalize 1 - Z 0 = a, 1 - Z 1 = b, coords y = X at *
  --> a b : ℝ;  X : ℕ → ℝ;  d : Dom X;  a0 : 0 < a;  b0 : 0 < b
  --> p0 : 0 ≤ 0 + C.flag * X 2 * (a * b) ^ 2 * (C.c + quadX C.B X) * 1 + C.flag * X 2 * (a * b) ^ 2 * -2 * (FF.R0 (64 * s + 1)).eval Z
  --> r0 : 0 < rho X;  R0 : 0 < X 2;  w0 : 0 < wm Numerics.weight (X 0)  ⊢ (long)
  generalize Numerics.gap * X 0 ^ 3 * _ = Ω at *
  --> Ω : ℝ  ⊢ (long)
  refine ⟨fun fl => nonneg_of_mul_nonneg_right (a := X 2 * (a * b) ^ 2) (by rw [fl] at p0; linarith) (by positivity), fun l0 => ?_⟩
  --> l0 : 0 ≤ C.lam  ⊢ (long)
  refine le_trans ?_ (add_le_add le_rfl (mul_le_mul_of_nonneg_left (exp_minorant (v := a * b / 64 * v) (by positivity) _) l0))
  refine le_of_sub_nonneg ((add_nonneg (div_nonneg p1 (mul_pos (mul_pos k0 (mul_pos (pow_pos a0 C.n) w0)) r0).le) (sub_nonneg.2 hE)).trans_eq ?_)
  field_simp; ring

lemma mate_eq (F : Facts) {h : ℕ} (hh : h < 64) : mate h = 64 * (sides - 1) + h := by
  obtain ⟨-, -, -, a, b, -⟩ := F.1
  --> a : 0 < sides;  b : sides < 3
  unfold mate; generalize sides = s at *; /-> s : ℕ;  a : 0 < s;  b : s < 3  ⊢ (h + 64) % (64 * s) = 64 * (s - 1) + h -/ interval_cases s <;> omega

lemma W_sob (F : Facts) : Sob2 0 (glue (Wf 0) (Wf (sides - 1))) := by
  have ⟨⟨_, hL, hK, _⟩, _, _, _, ⟨p, H⟩, _⟩ := F
  --> left✝³ : 0 < alpha;  hL : 0 < Lm;  hK : 0 < Lq
  --> right✝¹ : 0 < sides ∧ sides < 3 ∧ levels < 8 ∧ Numerics.energy ≤ Numerics.ceiling ∧ ∀ l < 8, 0 < beta l
  --> left✝² : ∀ h < 64 * sides, ∀ c < nch h, Numerics.owner (first h + c) = h
  --> left✝¹ : ∀ s < sides, nch (64 * s) = 1 ∧ nj (64 * s) = 1 ∧ nk (64 * s) = 1 ∧ T0 (first (64 * s)) 0 0 = 1 ∧ ∀ v < 4, expo (first (64 * s)) v = 0
  --> left✝ : ∀ l < levels, Numerics.paired (16 + l) (mate (16 + l)) = 1 ∧ ∀ c < nch (16 + l), Numerics.mirror (first (mate (16 + l)) + Numerics.mirror (first (16 + l) + c)) = c
  --> p : Numerics.paired 1 (mate 1) = 1
  --> H : ∀ c < nch 1, ↑(Numerics.degree (first 1 + c)) * Numerics.Wedge c 0 = 0 ∧ ∀ j < nj 1, T0 (first 1 + c) j 0 = Numerics.Wedge c j ∧ T0 (first (mate 1) + Numerics.mirror (first 1 + c)) j 0 = Numerics.Wedge c j ∧ T0 (first 1 + c) j 1 + T0 (first (mate 1) + Numerics.mirror (first 1 + c)) j 1 = Lq / Lm * (Numerics.Wlag c (j + 1) - Numerics.Wlag c j)
  refine Match.sob (W_match hL hK ?_) (.comp _ (chartW_ok hL hK)) (.comp _ (chartW_ok hL hK))
  --> ⊢ Joined (R0 (64 * 0 + 1)) (R0 (64 * (sides - 1) + 1)) 1 fun d v j => Lq / Lm * (lag d v (j + 1) - lag d v j)
  rw [← mate_eq F (by omega)]
  --> ⊢ Joined (R0 (64 * 0 + 1)) (R0 (mate 1)) 1 fun d v j => Lq / Lm * (lag d v (j + 1) - lag d v j)
  refine ⟨fun c => Numerics.mirror (first 1 + c), ite_one.1 p, fun c hc => ⟨Numerics.Wedge c, fun j hj => if_neg (not_lt.2 hj), H c hc⟩⟩

def phi (s : ℕ) : Fn := Fn.sum levels fun l => piece (R0 (64 * s + (16 + l))) alpha (beta l)

lemma phi_sob (F : Facts) : ∃ δ, 0 < δ ∧ Sob2 δ (glue (phi 0) (phi (sides - 1))) := by
  have ⟨⟨hα, _, _, s0, s1, hl, _, hβ⟩, own, _, H, _⟩ := F
  --> hα : 0 < alpha;  left✝³ : 0 < Lm;  left✝² : 0 < Lq;  s0 : 0 < sides;  s1 : sides < 3;  hl : levels < 8
  --> left✝¹ : Numerics.energy ≤ Numerics.ceiling;  hβ : ∀ l < 8, 0 < beta l
  --> own : ∀ h < 64 * sides, ∀ c < nch h, Numerics.owner (first h + c) = h
  --> left✝ : ∀ s < sides, nch (64 * s) = 1 ∧ nj (64 * s) = 1 ∧ nk (64 * s) = 1 ∧ T0 (first (64 * s)) 0 0 = 1 ∧ ∀ v < 4, expo (first (64 * s)) v = 0
  --> H : ∀ l < levels, Numerics.paired (16 + l) (mate (16 + l)) = 1 ∧ ∀ c < nch (16 + l), Numerics.mirror (first (mate (16 + l)) + Numerics.mirror (first (16 + l) + c)) = c
  obtain ⟨δ, ⟨a, b⟩, δ0⟩ := ((((eventually_lt_nhds hα).and ((Filter.eventually_all_finset (range levels)).2 fun l h =>
    eventually_lt_nhds (hβ l ((mem_range.1 h).trans hl)))).filter_mono (nhdsWithin_le_nhds (s := Set.Ioi 0))).and self_mem_nhdsWithin).exists
  --> δ : ℝ;  δ0 : 0 < δ;  a : δ < alpha;  b : ∀ i ∈ range levels, δ < beta i
  have ok : ∀ s, (phi s).Ok Side δ 1 := fun s => .sum fun l h => piece_ok _ δ0 a.le (b l h).le
  refine ⟨δ, δ0, Match.sob (Match.sum fun l h => piece_match ?_) (ok _) (ok _)⟩
  --> l : ℕ;  h : l ∈ range levels
  --> ⊢ Joined (R0 (64 * 0 + (16 + l))) (R0 (64 * (sides - 1) + (16 + l))) 0 fun d v j => (↑j + 1 - d) * v (j + 1) - (alpha - 2 * beta l) * v j
  rw [mem_range] at h
  --> h : l < levels
  obtain ⟨p, back⟩ := H l h
  --> p : Numerics.paired (16 + l) (mate (16 + l)) = 1
  --> back : ∀ c < nch (16 + l), Numerics.mirror (first (mate (16 + l)) + Numerics.mirror (first (16 + l) + c)) = c
  have m1 := mate_eq F (h := 16 + l) (by omega)
  --> m1 : mate (16 + l) = 64 * (sides - 1) + (16 + l)
  have m2 : mate (mate (16 + l)) = 16 + l := by unfold mate; generalize sides = s at *; /-> s : ℕ;  s0 : 0 < s;  s1 : s < 3;  own : ∀ h < 64 * s, ∀ c < nch h, Numerics.owner (first h + c) = h;  left✝ : ∀ s_1 < s, nch (64 * s_1) = 1 ∧ nj (64 * s_1) = 1 ∧ nk (64 * s_1) = 1 ∧ T0 (first (64 * s_1)) 0 0 = 1 ∧ ∀ v < 4, expo (first (64 * s_1)) v = 0;  m1 : mate (16 + l) = 64 * (s - 1) + (16 + l)  ⊢ ((16 + l + 64) % (64 * s) + 64) % (64 * s) = 16 + l -/ interval_cases s <;> omega
  rw [← m1, Nat.mul_zero, Nat.zero_add]
  --> ⊢ Joined (R0 (16 + l)) (R0 (mate (16 + l))) 0 fun d v j => (↑j + 1 - d) * v (j + 1) - (alpha - 2 * beta l) * v j
  have n1 : ¬ (16 + l) % 64 < 16 ∧ ¬ mate (16 + l) % 64 < 16 ∧ (16 + l) % 8 = l ∧ mate (16 + l) % 8 = l := by omega
  replace p := ite_one.1 p
  refine ⟨fun c => Numerics.mirror (first (16 + l) + c), p, fun c hc => ?_⟩
  --> c : ℕ;  hc : c < (R0 (16 + l)).N
  --> ⊢ ∃ v, (∀ (j : ℕ), (R0 (16 + l)).nj ≤ j + 0 → v j = 0) ∧ ↑((R0 (16 + l)).deg c) * v 0 = 0 ∧ ∀ j < (R0 (16 + l)).nj, (R0 (16 + l)).c c j 0 = v j ∧ (R0 (mate (16 + l))).c ((fun c => Numerics.mirror (first (16 + l) + c)) c) j 0 = v j ∧ (R0 (16 + l)).c c j 1 + (R0 (mate (16 + l))).c ((fun c => Numerics.mirror (first (16 + l) + c)) c) j 1 = (fun d v j => …) (↑((R0 (16 + l)).deg c)) v j
  obtain ⟨eN, ej, -, -, p⟩ := p
  --> eN : nch (mate (16 + l)) = nch (16 + l);  ej : nj (mate (16 + l)) = nj (16 + l)
  obtain ⟨lt, -, ex⟩ := p c hc
  --> lt : Numerics.mirror (first (16 + l) + c) < nch (16 + l)
  --> ex : expo (first (mate (16 + l)) + Numerics.mirror (first (16 + l) + c)) 0 = expo (first (16 + l) + c) 0 ∧ expo (first (mate (16 + l)) + Numerics.mirror (first (16 + l) + c)) 1 = expo (first (16 + l) + c) 2 ∧ expo (first (mate (16 + l)) + Numerics.mirror (first (16 + l) + c)) 2 = expo (first (16 + l) + c) 1 ∧ expo (first (mate (16 + l)) + Numerics.mirror (first (16 + l) + c)) 3 = expo (first (16 + l) + c) 3
  have o1 := own (16 + l) (by omega) c hc
  --> o1 : Numerics.owner (first (16 + l) + c) = 16 + l
  have o2 := own (mate (16 + l)) (by omega) _ (eN ▸ lt)
  --> o2 : Numerics.owner (first (mate (16 + l)) + Numerics.mirror (first (16 + l) + c)) = mate (16 + l)
  have dg : Numerics.degree (first (mate (16 + l)) + Numerics.mirror (first (16 + l) + c)) = Numerics.degree (first (16 + l) + c) := by
    unfold Numerics.degree; /-> ⊢ 2 * expo … 0 + expo (first (mate (16 + l)) + Numerics.mirror (first (16 + l) + c)) 1 + expo (first (mate (16 + l)) + Numerics.mirror (first (16 + l) + c)) 2 + expo (first (mate (16 + l)) + Numerics.mirror (first (16 + l) + c)) 3 = 2 * expo (first (16 + l) + c) 0 + expo (first (16 + l) + c) 1 + expo (first (16 + l) + c) 2 + expo (first (16 + l) + c) 3 -/ omega
  have dg' : (R0 (16 + l)).deg c = Numerics.degree (first (16 + l) + c) := rfl
  refine ⟨Numerics.edge (nj (16 + l)) (Numerics.degree (first (16 + l) + c)) (first (16 + l) + c) (first (mate (16 + l)) + Numerics.mirror (first (16 + l) + c)),
    fun j hj => if_pos (.inl hj), ?_, fun j hj => ?_⟩
  --> ⊢ ↑((R0 (16 + l)).deg c) * Numerics.edge (nj (16 + l)) (Numerics.degree (first (16 + l) + c)) (first (16 + l) + c) (first (mate (16 + l)) + …) 0 = 0
  · by_cases z : Numerics.degree (first (16 + l) + c) = 0 <;> simp [dg', Numerics.edge, z]
  --> j : ℕ;  hj : j < (R0 (16 + l)).nj  ⊢ (long)
  have ec : ∀ n d g j, Numerics.edge n d g (first (16 + l) + c) j = Numerics.edge n d (first (16 + l) + c) g j := fun n d g j => by simp only [Numerics.edge, add_comm]
  rw [dg']
  simp only [R0, T0, o1, o2, n1, m2, back c hc, Numerics.joined, dg, ej, ec, reduceIte, one_ne_zero, true_and]
  ring

def φX (s : ℕ) (X : ℕ → ℝ) : ℝ := ∑ l ∈ range levels, (R1 (64 * s + (24 + l))).full alpha (beta ((64 * s + (24 + l)) % 8)) X
def PX (s : ℕ) (X : ℕ → ℝ) : ℝ := ∑ l ∈ range levels, (R1 (64 * s + (32 + l))).full alpha (beta ((64 * s + (32 + l)) % 8)) X

lemma LinkT.values {s μ} (H : LinkT s μ) (F : Facts) (hs : s < sides) (ne : Numerics.scale ≠ 0) {y : Y} (g : Good y) (a : y ∈ Side) :
    (phi s).f y = φX s (coords y) ∧ resid μ (pot Numerics.energy) (phi s) y = PX s (coords y) / (Numerics.scale * rho (coords y)) := by
  have hl := F.1.2.2.2.2.2.1
  --> hl : levels < 8
  rw [phi, sum_resid, PX, sum_div]
  --> ⊢ (Fn.sum levels fun l => piece (R0 (64 * s + (16 + l))) alpha (beta l)).f y = φX s (coords y) ∧ ∑ i ∈ range levels, resid μ (pot Numerics.energy) (piece (R0 (64 * s + (16 + i))) alpha (beta i)) y = ∑ i ∈ range levels, (R1 (64 * s + (32 + i))).full alpha (beta ((64 * s + (32 + i)) % 8)) (coords y) / (Numerics.scale * rho (coords y))
  unfold φX Fn.sum; dsimp only
  --> ⊢ ∑ i ∈ range levels, ….f y = ∑ l ∈ range levels, (R1 (64 * s + (24 + l))).full alpha (beta ((64 * s + (24 + l)) % 8)) (coords y) ∧ ∑ i ∈ range levels, resid μ (pot Numerics.energy) (piece (R0 (64 * s + (16 + i))) alpha (beta i)) y = …
  constructor <;> refine sum_congr rfl fun l h => ?_ <;> rw [mem_range] at h
  --> l : ℕ;  h : l < levels  ⊢ (piece (R0 (64 * s + (16 + l))) alpha (beta l)).f y = …
  · have e : steps (24 + l) = 1 ∧ mult (24 + l) 0 = 46 ∧ du (24 + l) 0 = 6 ∧ dv (24 + l) 0 = 6 ∧ Numerics.arg (24 + l) 0 = 16 + l := by
      have : l < 7 := by omega
      interval_cases l <;> simp [steps, mult, du, dv, Numerics.arg] <;> omega
    simp only [piece_f, Poly.full, reg1 F hs _ (24 + l) (by omega), e, sum_range_one, H.2.1.eval F hs (by omega), Poly.J_eval, one_mul, show (64 * s + (24 + l)) % 8 = l by omega]
  --> l : ℕ;  h : l < levels
  --> ⊢ resid μ (pot Numerics.energy) (piece (R0 (64 * s + (16 + l))) alpha (beta l)) y = (R1 (64 * s + (32 + l))).full alpha (beta ((64 * s + (32 + l)) % 8)) (coords y) / (Numerics.scale * rho (coords y))
  · have e : steps (32 + l) = 49 ∧ ∀ n, mult (32 + l) n = 64 + 49 * l + n ∧ du (32 + l) n = n % 7 ∧ dv (32 + l) n = n / 7 ∧ Numerics.arg (32 + l) n = 16 + l := by
      have : l < 7 := by omega
      interval_cases l <;> simp [steps, mult, du, dv, Numerics.arg] <;> omega
    simp only [piece_resid g a, Poly.full, reg1 F hs _ (32 + l) (by omega), e, show (64 * s + (32 + l)) % 8 = l by omega, mul_sum, sum_div]
    refine sum_congr rfl fun n hn => ?_
    --> n : ℕ;  hn : n ∈ range 49
    --> ⊢ Real.exp (-alpha * coords y 0 + -beta l * coords y 1) * (trialCoef μ Numerics.energy alpha (beta l) (coords y) (n % 7) (n / 7) * (R0 (64 * s + (16 + l))).J (coords y) (n % 7) (n / 7)) / rho (coords y) = Real.exp (-alpha * coords y 0 + -beta l * coords y 1) * ((Op s (64 + 49 * l + n)).eval (coords y) * (R0 (64 * s + (16 + l))).J (coords y) (n % 7) (n / 7)) / (Numerics.scale * rho (coords y))
    rw [mem_range] at hn
    --> hn : n < 49
    rw [(H.2.2 l h n hn).eval F hs (by omega), trialTarget]; generalize Real.exp _ = E; /-> E : ℝ  ⊢ E * … / rho (coords y) = E * (Numerics.scale * trialCoef μ Numerics.energy alpha (beta l) (coords y) (n % 7) (n / 7) * …) / (Numerics.scale * rho (coords y)) -/ field_simp

open Numerics (ycount xcount rcount rstart xypower span rpower) in
lemma layers (F : Facts) (kind : ℕ) {h o : ℕ} (hh : h < 64 * sides ∧ ¬ h % 64 < 15) (ho : o < 64 * sides ∧ ¬ o % 64 < 15) :
    ∑ i ∈ range 3, ∑ n ∈ range 4, (if ycount o (i * 4 + n) = 0 then 0 else Numerics.layer kind h o (i * 4 + n)) =
    ∑ b ∈ range (nch o), ∑ a ∈ range (nch h), pair kind (Numerics.wt kind) alpha (beta (h % 8)) (beta (o % 8)) (R1 h) (R1 o) a b := by
  obtain ⟨st, dv, -⟩ := (F.2.2.2.2.2.2.2.2.2.2.1 h hh.1).resolve_left hh.2
  --> st : span h 0 = 1 ∨ span h 0 = 2
  --> dv : ∀ c < nch h, span h 1 ≤ rpower (first h + c) ∧ (rpower (first h + c) - span h 1) % span h 0 = 0 ∧ (expo (first h + c) 1 + expo (first h + c) 3) % span h 0 = 0
  obtain ⟨-, -, once, leaf⟩ := (F.2.2.2.2.2.2.2.2.2.2.1 o ho.1).resolve_left ho.2
  --> once : ∀ c < nch o, (∑ n ∈ range 12, ∑ y ∈ range (ycount o n), ∑ x ∈ range (xcount o n y), ∑ r ∈ range (rcount o n y x), if rstart o n y x + r = c then 1 else 0) = 1
  --> leaf : ∀ n < 12, ∀ y < ycount o n, ∀ x < xcount o n y, ∀ r < rcount o n y x, rstart o n y x + r < nch o ∧ expo (first o + (rstart o n y x + r)) 1 = xypower o n x ∧ expo (first o + (rstart o n y x + r)) 2 = xypower o n y ∧ expo (first o + (rstart o n y x + r)) 3 = n
  have tree : ∀ f : ℕ → ℝ, ∑ b ∈ range (nch o), f b =
      ∑ n ∈ range (3 * 4), ∑ y ∈ range (ycount o n), ∑ x ∈ range (xcount o n y), ∑ r ∈ range (rcount o n y x), f (rstart o n y x + r) := fun f => by
    --> f : ℕ → ℝ
    --> ⊢ ∑ b ∈ range (nch o), f b = ∑ n ∈ range (3 * 4), ∑ y ∈ range (ycount o n), ∑ x ∈ range (xcount o n y), ∑ r ∈ range (rcount o n y x), f (rstart o n y x + r)
    rw [sum_congr rfl fun b hb => by rw [← one_smul ℕ (f b), ← once b (mem_range.1 hb)]]
    --> ⊢ ∑ b ∈ range (nch o), (∑ n ∈ range 12, ∑ y ∈ range (ycount o n), ∑ x ∈ range (xcount o n y), ∑ r ∈ range (rcount o n y x), if rstart o n y x + r = b then 1 else 0) • f b = …
    simp only [sum_smul, sum_comm (s := range (nch o))]
    --> ⊢ ∑ x ∈ range 12, ∑ x_1 ∈ range (ycount o x), ∑ x_2 ∈ range (xcount o x x_1), ∑ y ∈ range (rcount o x x_1 x_2), ∑ x_3 ∈ range (nch o), (if rstart o x x_1 x_2 + y = x_3 then 1 else 0) • f x_3 = …
    refine sum_congr rfl fun n hn => sum_congr rfl fun y hy => sum_congr rfl fun x hx => sum_congr rfl fun r hr => ?_
    --> n : ℕ;  hn : n ∈ range (3 * 4);  y : ℕ;  hy : y ∈ range (ycount o n);  x : ℕ
    --> hx : x ∈ range (xcount o n y);  r : ℕ;  hr : r ∈ range (rcount o n y x)
    --> ⊢ ∑ x_1 ∈ range (nch o), (if rstart o n y x + r = x_1 then 1 else 0) • f x_1 = f (rstart o n y x + r)
    simp [leaf n (mem_range.1 hn) y (mem_range.1 hy) x (mem_range.1 hx) r (mem_range.1 hr)]
  rw [tree, ← sum_flat 3 4 fun n => if ycount o n = 0 then 0 else Numerics.layer kind h o n]
  --> ⊢ (∑ n ∈ range (3 * 4), if ycount o n = 0 then 0 else Numerics.layer kind h o n) = ∑ n ∈ range (3 * 4), ∑ y ∈ range (ycount o n), ∑ x ∈ range (xcount o n y), ∑ r ∈ range (rcount o n y x), ∑ a ∈ range (nch h), pair kind (Numerics.wt kind) alpha (beta (h % 8)) (beta (o % 8)) (R1 h) (R1 o) a (rstart o n y x + r)
  refine sum_congr rfl fun n hn => ?_
  --> n : ℕ;  hn : n ∈ range (3 * 4)  ⊢ (if ycount o n = 0 then 0 else Numerics.layer kind h o n) = …
  split_ifs with z
  --> z : ycount o n = 0
  --> ⊢ 0 = ∑ y ∈ range (ycount o n), ∑ x ∈ range (xcount o n y), ∑ r ∈ range (rcount o n y x), ∑ a ∈ range (nch h), pair kind (Numerics.wt kind) alpha (beta (h % 8)) (beta (o % 8)) (R1 h) (R1 o) a (rstart o n y x + r)
  · simp [z]
  --> z : ¬ycount o n = 0  ⊢ Numerics.layer kind h o n = …
  obtain ⟨S, hS, mS⟩ : ∃ S : Finset (Σ _ : ℕ, Σ _ : ℕ, ℕ), (∀ f : ℕ → ℕ → ℕ → ℝ, ∑ y ∈ range (ycount o n), ∑ x ∈ range (xcount o n y), ∑ r ∈ range (rcount o n y x), f y x r
      = ∑ p ∈ S, f p.1 p.2.1 p.2.2) ∧ ∀ p ∈ S, p.1 < ycount o n ∧ p.2.1 < xcount o n p.1 ∧ p.2.2 < rcount o n p.1 p.2.1 :=
    ⟨(range (ycount o n)).sigma fun y => (range (xcount o n y)).sigma fun x => range (rcount o n y x), fun f => by simp only [sum_sigma], by simp⟩
  --> S : Finset ((_ : ℕ) × (_ : ℕ) × ℕ)
  --> hS : ∀ (f : ℕ → ℕ → ℕ → ℝ), ∑ y ∈ range (ycount o n), ∑ x ∈ range (xcount o n y), ∑ r ∈ range (rcount o n y x), f y x r = ∑ p ∈ S, f p.fst p.snd.fst p.snd.snd
  --> mS : ∀ p ∈ S, p.fst < ycount o n ∧ p.snd.fst < xcount o n p.fst ∧ p.snd.snd < rcount o n p.fst p.snd.fst
  replace leaf := fun p hp => (leaf n (mem_range.1 hn) _ (mS p hp).1 _ (mS p hp).2.1 _ (mS p hp).2.2).2
  --> leaf : ∀ p ∈ S, expo (first o + (rstart o n p.fst p.snd.fst + p.snd.snd)) 1 = xypower o n p.snd.fst ∧ expo (first o + (rstart o n p.fst p.snd.fst + p.snd.snd)) 2 = xypower o n p.fst ∧ expo (first o + (rstart o n p.fst p.snd.fst + p.snd.snd)) 3 = n
  obtain ⟨Z, hZ⟩ : ∃ Z : ℕ → ℕ → ℕ → ℝ, ∀ b j k, ∑ j' ∈ range (nj o), radm (Numerics.wt kind) (alpha + alpha) (j + j') *
    ∑ k' ∈ range (nk o), T1 b j' k' * gam (beta (h % 8) + beta (o % 8)) (k + k') = Z b j k := ⟨_, fun _ _ _ => rfl⟩
  rw [hS, sum_comm]
  --> ⊢ Numerics.layer kind h o n = ∑ y ∈ range (nch h), ∑ x ∈ S, pair kind (Numerics.wt kind) alpha (beta (h % 8)) (beta (o % 8)) (R1 h) (R1 o) y (rstart o n x.fst x.snd.fst + x.snd.snd)
  refine sum_congr rfl fun a ha => ?_
  --> a : ℕ;  ha : a ∈ range (nch h)  ⊢ (long)
  replace dv := dv a (mem_range.1 ha)
  --> dv : span h 1 ≤ rpower (first h + a) ∧ (rpower (first h + a) - span h 1) % span h 0 = 0 ∧ (expo (first h + a) 1 + expo (first h + a) 3) % span h 0 = 0
  --> ⊢ (long)
  conv_rhs => rw [sum_congr rfl fun p hp => by simp only [pair, R1, leaf p hp, hZ, mom, sum_mul]; /-> p : (_ : ℕ) × (_ : ℕ) × ℕ;  hp : p ∈ S  ⊢ (long) -/ rfl]
  simp only [sum_comm (s := S)]
  refine sum_congr rfl fun e _ => ?_
  --> e : ℕ;  x✝ : e ∈ range ((expo (first h + a) 3 + n) / 2 + 1)  ⊢ (long)
  simp only [mul_sum (range (expo (first h + a) 3 + n + 1)), sum_comm (t := range (expo (first h + a) 3 + n + 1))]
  refine sum_congr rfl fun g hg => ?_
  --> g : ℕ;  hg : g ∈ range (expo (first h + a) 3 + n + 1)  ⊢ (long)
  rw [mem_range] at hg
  --> hg : g < expo (first h + a) 3 + n + 1  ⊢ (long)
  by_cases ev : g % 2 = 0
  swap; /-> ev : ¬g % 2 = 0  ⊢ (long) -/ simp [ev]
  --> ev : g % 2 = 0  ⊢ (long)
  by_cases le : e ≤ g / 2
  swap; /-> le : ¬e ≤ g / 2  ⊢ (long) -/ simp [le, Nat.choose_eq_zero_of_lt (not_le.1 le)]
  --> le : e ≤ g / 2  ⊢ (long)
  simp only [ev, le, and_self, if_true, mul_sum (range (rcount ..)), mul_sum (range (xcount ..)), hS]
  simp only [mul_sum S, sum_comm (t := S)]
  refine sum_congr rfl fun p hp => ?_
  --> p : (_ : ℕ) × (_ : ℕ) × ℕ;  hp : p ∈ S  ⊢ (long)
  have e1 : Numerics.radm kind = radm (Numerics.wt kind) (alpha + alpha) := rfl
  have e2 : ∀ l k, Numerics.radq l k = gam (beta l + beta k) := fun _ _ => rfl
  have e3 : Numerics.xim = cap xm := rfl
  have e4 : Numerics.etam kind = cap (em kind) := rfl
  have l := leaf p hp
  --> l : expo (first o + (rstart o n p.fst p.snd.fst + p.snd.snd)) 1 = xypower o n p.snd.fst ∧ expo (first o + (rstart o n p.fst p.snd.fst + p.snd.snd)) 2 = xypower o n p.fst ∧ expo (first o + (rstart o n p.fst p.snd.fst + p.snd.snd)) 3 = n
  --> ⊢ (long)
  have i1 : span h 1 + span h 0 * ((rpower (first h + a) + 2 * e - span h 1) / span h 0) + rpower (first o + (rstart o n p.1 p.2.1 + p.2.2)) =
      2 * (expo (first h + a) 0 + expo (first o + (rstart o n p.1 p.2.1 + p.2.2)) 0) + (expo (first h + a) 1 + xypower o n p.2.1) + (expo (first h + a) 2 + xypower o n p.1) + 2 * e := by
    unfold rpower at dv ⊢; rcases st with st | st <;> rw [st] at dv ⊢ <;> omega
  have i2 : span h 0 * ((expo (first h + a) 1 + expo (first h + a) 3) / span h 0) + xypower o n p.2.1 + n - 2 * (g / 2) =
      expo (first h + a) 1 + xypower o n p.2.1 + (expo (first h + a) 3 + n - g) := by rcases st with st | st <;> rw [st] at dv ⊢ <;> omega
  simp only [(mS p hp).2.2, if_true, e1, e2, e3, e4, hZ, i1, i2, Numerics.azimuth, Numerics.binom, show Numerics.cosm = cosm from rfl]
  simp only [mul_sum]
  exact sum_congr rfl fun _ _ => sum_congr rfl fun _ _ => sum_congr rfl fun _ _ => by ring

lemma hasI_inner (F : Facts) (kind h o : ℕ) (hh : h < 64 * sides ∧ ¬ h % 64 < 15) (ho : o < 64 * sides ∧ ¬ o % 64 < 15) : HasI (fun X => wm (Numerics.wt kind) (X 0) / X 0 ^ 3 * wη kind X *
    ((R1 h).full alpha (beta (h % 8)) X * (R1 o).full alpha (beta (o % 8)) X)) (Numerics.inner kind h o) := by
  obtain ⟨hα, -, -, -, -, -, -, hβ⟩ := F.1
  --> hα : 0 < alpha;  hβ : ∀ l < 8, 0 < beta l
  have key : ∀ h o, h < 64 * sides ∧ ¬ h % 64 < 15 → o < 64 * sides ∧ ¬ o % 64 < 15 →
      HasI (fun X => wm (Numerics.wt kind) (X 0) / X 0 ^ 3 * wη kind X * ((R1 h).full alpha (beta (h % 8)) X * (R1 o).full alpha (beta (o % 8)) X))
      (Numerics.ordered kind h o) := fun h o hh ho => by
    --> hh✝ : h✝ < 64 * sides ∧ ¬h✝ % 64 < 15;  ho✝ : o✝ < 64 * sides ∧ ¬o✝ % 64 < 15
    --> ⊢ HasI … (Numerics.ordered kind h o)
    have p := hasI_pair kind (Numerics.wt kind) hα (hβ (h % 8) (by omega)) (hβ (o % 8) (by omega)) (R1 h) (R1 o)
    --> p : ∀ (a b : ℕ), HasI (fun X => wm (Numerics.wt kind) (X 0) / X 0 ^ 3 * wη kind X * ((R1 h).part alpha (beta (h % 8)) X a * (R1 o).part alpha (beta (o % 8)) X b)) (pair kind (Numerics.wt kind) alpha (beta (h % 8)) (beta (o % 8)) (R1 h) (R1 o) a b)
    have e : ∀ b, Numerics.row kind h o b = (fun p : ℕ → ℕ → ℝ => if h = o then 2 * ∑ a ∈ range b, p a b + p b b else ∑ a ∈ range (R1 h).N, p a b)
      (pair kind (Numerics.wt kind) alpha (beta (h % 8)) (beta (o % 8)) (R1 h) (R1 o)) := fun _ => rfl
    have all := (HasI.sum (R1 o).N fun b _ => HasI.sum (R1 h).N fun a _ => p a b).congr (g := fun X => wm (Numerics.wt kind) (X 0) / X 0 ^ 3 * wη kind X *
      ((R1 h).full alpha (beta (h % 8)) X * (R1 o).full alpha (beta (o % 8)) X)) fun X => by simp only [Poly.full_eq, ← mul_sum, ← sum_mul]
    --> all : HasI (fun X => wm (Numerics.wt kind) (X 0) / X 0 ^ 3 * wη kind X * ((R1 h).full alpha (beta (h % 8)) X * (R1 o).full alpha (beta (o % 8)) X)) (∑ i ∈ range (R1 o).N, ∑ i_1 ∈ range (R1 h).N, pair kind (Numerics.wt kind) alpha (beta (h % 8)) (beta (o % 8)) (R1 h) (R1 o) i_1 i)
    unfold Numerics.ordered
    --> ⊢ HasI … (if Numerics.method h o = 1 then ∑ b ∈ range (nch o), Numerics.row kind h o b else ∑ i ∈ range 3, ∑ n ∈ range 4, if Numerics.ycount o (i * 4 + n) = 0 then 0 else Numerics.layer kind h o (i * 4 + n))
    by_cases m : Numerics.method h o = 1
    swap; /-> m : ¬Numerics.method h o = 1 -/ rwa [if_neg m, layers F kind hh ho]
    --> m : Numerics.method h o = 1
    rw [if_pos m]
    --> ⊢ HasI … (∑ b ∈ range (nch o), Numerics.row kind h o b)
    by_cases c : h = o
    --> c : h = o
    · subst c
      --> ho : h < 64 * sides ∧ ¬h % 64 < 15
      --> p : ∀ (a b : ℕ), HasI (fun X => … * (… * (R1 h).part alpha (beta (h % 8)) X b)) (pair kind (Numerics.wt kind) alpha (beta (h % 8)) (beta (h % 8)) (R1 h) (R1 h) a b)
      --> e : ∀ (b : ℕ), Numerics.row kind h h b = (fun p => if h = h then 2 * ∑ a ∈ range b, p a b + p b b else ∑ a ∈ range (R1 h).N, p a b) (pair kind (Numerics.wt kind) alpha (beta (h % 8)) (beta (h % 8)) (R1 h) (R1 h))
      --> all : HasI (fun X => … * ((R1 h).full alpha (beta (h % 8)) X * (R1 h).full alpha (beta (h % 8)) X)) (∑ i ∈ range (R1 h).N, ∑ i_1 ∈ range (R1 h).N, pair kind (Numerics.wt kind) alpha (beta (h % 8)) (beta (h % 8)) (R1 h) (R1 h) i_1 i)
      --> m : Numerics.method h h = 1
      --> ⊢ HasI (fun X => … * ((R1 h).full alpha (beta (h % 8)) X * (R1 h).full alpha (beta (h % 8)) X)) (∑ b ∈ range (nch h), Numerics.row kind h h b)
      simp only [e, if_true]
      --> ⊢ HasI … (∑ x ∈ range (nch h), (2 * ∑ a ∈ range x, pair kind (Numerics.wt kind) alpha (beta (h % 8)) (beta (h % 8)) (R1 h) (R1 h) a x + pair kind (Numerics.wt kind) alpha (beta (h % 8)) (beta (h % 8)) (R1 h) (R1 h) x x))
      refine (HasI.sum (R1 h).N fun b _ => ((HasI.sum b fun a _ => p a b).mul 2).add (p b b)).congr fun X => ?_
      --> X : ℕ → ℝ
      --> ⊢ ∑ i ∈ range (R1 h).N, (2 * ∑ i_1 ∈ range i, … * ((R1 h).part alpha (beta (h % 8)) X i_1 * (R1 h).part alpha (beta (h % 8)) X i) + wm (Numerics.wt kind) (X 0) / X 0 ^ 3 * wη kind X * ((R1 h).part alpha (beta (h % 8)) X i * (R1 h).part alpha (beta (h % 8)) X i)) = wm (Numerics.wt kind) (X 0) / X 0 ^ 3 * wη kind X * …
      rw [Poly.full_eq, sum_sq_half, mul_sum]; /-> ⊢ … = ∑ i ∈ range (R1 h).N, … * (2 * ∑ a ∈ range i, (R1 h).part alpha (beta (h % 8)) X a * (R1 h).part alpha (beta (h % 8)) X i + (R1 h).part alpha (beta (h % 8)) X i * (R1 h).part alpha (beta (h % 8)) X i) -/ exact sum_congr rfl fun b _ => by rw [← mul_sum]; /-> b : ℕ;  x✝ : b ∈ range (R1 h).N  ⊢ 2 * (… * ∑ i ∈ range b, … * (R1 h).part alpha (beta (h % 8)) X b) + … * ((R1 h).part alpha (beta (h % 8)) X b * (R1 h).part alpha (beta (h % 8)) X b) = … * (2 * ∑ a ∈ range b, … * (R1 h).part alpha (beta (h % 8)) X b + (R1 h).part alpha (beta (h % 8)) X b * (R1 h).part alpha (beta (h % 8)) X b) -/ ring
    --> c : ¬h = o
    · simp only [e, c, if_false]; /-> ⊢ HasI … (∑ x ∈ range (nch o), ∑ a ∈ range (R1 h).N, pair kind (Numerics.wt kind) alpha (beta (h % 8)) (beta (o % 8)) (R1 h) (R1 o) a x) -/ exact all
  unfold Numerics.inner; split_ifs
  --> h✝ : Numerics.method h o = 0  ⊢ HasI … (Numerics.ordered kind o h)
  exacts [(key o h ho hh).congr fun X => by ring, key h o hh ho]

lemma ae_side : ∀ᵐ y ∂volume.restrict Side, Good y ∧ y ∈ Side ∧ Dom (coords y) := by
  rw [ae_restrict_iff' side_meas]
  --> ⊢ ∀ᵐ (x : Y), x ∈ Side → Good x ∧ x ∈ Side ∧ Dom (coords x)
  filter_upwards [ae_good 0, ae_dom] with y g d s using ⟨by simpa using g 0, s, d s⟩

lemma ae_two {p : Y → Prop} (a : ∀ y, Good y → y ∈ Side → Dom (coords y) → p y) (b : ∀ y ∉ Side, Good (sw y) → sw y ∈ Side → Dom (coords (sw y)) → p y) : ∀ᵐ y, p y := by
  have := (ae_restrict_iff' side_meas).1 ae_side
  --> this : ∀ᵐ (x : Y), x ∈ Side → Good x ∧ x ∈ Side ∧ Dom (coords x)
  filter_upwards [this, sw_mp.quasiMeasurePreserving.ae this] with y h k
  --> y : Y;  h : y ∈ Side → Good y ∧ y ∈ Side ∧ Dom (coords y)
  --> k : sw y ∈ Side → Good (sw y) ∧ sw y ∈ Side ∧ Dom (coords (sw y))
  by_cases s : y ∈ Side
  --> s : y ∈ Side
  exacts [a y (h s).1 s (h s).2.2, b y s (k (sw_side s)).1 (sw_side s) (k (sw_side s)).2.2]

def MX (s : ℕ) (X : ℕ → ℝ) : ℝ := wm Numerics.weight (X 0) / X 0 ^ 3 * wη 1 X * (PX s X * PX s X) / rho X / (Numerics.gap * Numerics.scale ^ 2)

lemma LinkT.integrals {s μ} (H : LinkT s μ) (F : Facts) (hs : s < sides) (ne : Numerics.scale ≠ 0) :
    Has (volume.restrict Side) (fun y => MX s (coords y)) (sphere * (2 * Real.pi) ^ 2 * (Numerics.variance s / (Numerics.gap * Numerics.scale ^ 2))) ∧
    Has (volume.restrict Side) (fun y => (phi s).f y * resid μ (pot Numerics.energy) (phi s) y) (sphere * (2 * Real.pi) ^ 2 * (Numerics.mean s / Numerics.scale)) ∧
    ∃ g : Y → ℝ, Has (volume.restrict Side) (fun y => g y * (2 * (phi s).f y - g y)) (sphere * (2 * Real.pi) ^ 2 * Numerics.mass s) := by
  have hl := F.1.2.2.2.2.2.1
  --> hl : levels < 8
  have I := fun kind a b (h : 15 ≤ a ∧ a < 64 ∧ 15 ≤ b ∧ b < 64) => hasI_inner F kind (64 * s + a) (64 * s + b) (by omega) (by omega)
  --> I : ∀ (kind a b : ℕ), 15 ≤ a ∧ a < 64 ∧ 15 ≤ b ∧ b < 64 → HasI (fun X => wm (Numerics.wt kind) (X 0) / X 0 ^ 3 * wη kind X * ((R1 (64 * s + a)).full alpha (beta ((64 * s + a) % 8)) X * (R1 (64 * s + b)).full alpha (beta ((64 * s + b) % 8)) X)) (Numerics.inner kind (64 * s + a) (64 * s + b))
  have w0 : ∀ {X}, Dom X → wm (Numerics.wt 0) (X 0) / X 0 ^ 3 * wη 0 X = 1 := fun d => by simp [wm, Numerics.wt, wη, we, d.1.ne']
  refine ⟨?_, ?_, fun y => (R0 (64 * s + 23)).full alpha (beta 7) (coords y), ?_⟩
  --> ⊢ Has (volume.restrict Side) (fun y => MX s (coords y)) (sphere * (2 * Real.pi) ^ 2 * (Numerics.variance s / (Numerics.gap * Numerics.scale ^ 2)))
  · have := (HasI.sum levels fun l _ => ((HasI.sum l fun k _ => I 1 (32 + k) (32 + l) (by omega)).mul 2).add (I 1 (32 + l) (32 + l) (by omega))).congr
      (g := fun X => wm (Numerics.wt 1) (X 0) / X 0 ^ 3 * wη 1 X * (PX s X * PX s X)) fun X => by
        --> X : ℕ → ℝ  ⊢ (long)
        rw [PX, sum_sq_half, mul_sum]; exact sum_congr rfl fun b _ => by rw [← mul_sum]; /-> b : ℕ;  x✝ : b ∈ range levels  ⊢ (long) -/ ring
    --> this : HasI (fun X => wm (Numerics.wt 1) (X 0) / X 0 ^ 3 * wη 1 X * (PX s X * PX s X)) (∑ i ∈ range levels, (2 * ∑ i_1 ∈ range i, Numerics.inner 1 (64 * s + (32 + i_1)) (64 * s + (32 + i)) + Numerics.inner 1 (64 * s + (32 + i)) (64 * s + (32 + i))))
    exact (Has.mul (Numerics.gap * Numerics.scale ^ 2)⁻¹ this).congr (fun y => inv_mul_eq_div ..) (by rw [inv_mul_eq_div, mul_div_assoc]; /-> ⊢ sphere * (2 * Real.pi) ^ 2 * ((∑ i ∈ range levels, (2 * ∑ i_1 ∈ range i, Numerics.inner 1 (64 * s + (32 + i_1)) (64 * s + (32 + i)) + Numerics.inner 1 (64 * s + (32 + i)) (64 * s + (32 + i)))) / (Numerics.gap * Numerics.scale ^ 2)) = sphere * (2 * Real.pi) ^ 2 * … -/ rfl)
  --> ⊢ Has (volume.restrict Side) (fun y => (phi s).f y * resid μ (pot Numerics.energy) (phi s) y) (sphere * (2 * Real.pi) ^ 2 * (Numerics.mean s / Numerics.scale))
  · have := HasI.sum levels fun k _ => HasI.sum levels fun l _ => I 0 (24 + k) (32 + l) (by omega)
    --> this : HasI (fun X => ∑ i ∈ range levels, ∑ i_1 ∈ range levels, wm (Numerics.wt 0) (X 0) / X 0 ^ 3 * wη 0 X * ((R1 (64 * s + (24 + i))).full alpha (beta ((64 * s + (24 + i)) % 8)) X * (R1 (64 * s + (32 + i_1))).full alpha (beta ((64 * s + (32 + i_1)) % 8)) X)) (∑ i ∈ range levels, ∑ i_1 ∈ range levels, Numerics.inner 0 (64 * s + (24 + i)) (64 * s + (32 + i_1)))
    refine (Has.mul Numerics.scale⁻¹ this).ae (ae_side.mono fun y ⟨g, a, d⟩ => ?_) (by rw [inv_mul_eq_div, mul_div_assoc]; /-> ⊢ sphere * (2 * Real.pi) ^ 2 * ((∑ i ∈ range levels, ∑ i_1 ∈ range levels, Numerics.inner 0 (64 * s + (24 + i)) (64 * s + (32 + i_1))) / Numerics.scale) = sphere * (2 * Real.pi) ^ 2 * (Numerics.mean s / Numerics.scale) -/ rfl)
    --> y : Y;  x✝ : Good y ∧ y ∈ Side ∧ Dom (coords y);  g : Good y;  a : y ∈ Side;  d : Dom (coords y)
    --> ⊢ Numerics.scale⁻¹ * ((fun X => ∑ i ∈ range levels, ∑ i_1 ∈ range levels, wm (Numerics.wt 0) (X 0) / X 0 ^ 3 * wη 0 X * ((R1 (64 * s + (24 + i))).full alpha (beta ((64 * s + (24 + i)) % 8)) X * (R1 (64 * s + (32 + i_1))).full alpha (beta ((64 * s + (32 + i_1)) % 8)) X)) (coords y) / rho (coords y)) = …
    simp only [w0 d, one_mul, H.values F hs ne g a, φX, PX, ← mul_sum, ← sum_mul]; ring
  --> ⊢ Has (volume.restrict Side) (fun y => (fun y => (R0 (64 * s + 23)).full alpha (beta 7) (coords y)) y * (2 * (phi s).f y - (fun y => (R0 (64 * s + 23)).full alpha (beta 7) (coords y)) y)) …
  · have := ((HasI.sum levels fun l _ => I 0 15 (24 + l) (by omega)).mul 2).add ((I 0 15 31 (by omega)).mul (-1))
    refine Has.ae this (ae_side.mono fun y ⟨g, a, d⟩ => ?_) rfl
    --> y : Y;  x✝ : Good y ∧ y ∈ Side ∧ Dom (coords y);  g : Good y;  a : y ∈ Side;  d : Dom (coords y)
    --> ⊢ (long)
    have e1 : ∀ X, (R1 (64 * s + 15)).full alpha (beta ((64 * s + 15) % 8)) X = rho X * (R0 (64 * s + 23)).full alpha (beta 7) X := fun X => by
      --> X : ℕ → ℝ
      --> ⊢ (R1 (64 * s + 15)).full alpha (beta ((64 * s + 15) % 8)) X = rho X * (R0 (64 * s + 23)).full alpha (beta 7) X
      rw [show (64 * s + 15) % 8 = 7 by omega]
      --> ⊢ (R1 (64 * s + 15)).full alpha (beta 7) X = rho X * (R0 (64 * s + 23)).full alpha (beta 7) X
      simp [Poly.full, reg1 F hs, steps, mult, du, dv, Numerics.arg, H.1.eval F hs (by omega), Poly.J_eval]; /-> ⊢ Real.exp (-(alpha * X 0) + -(beta 7 * X 1)) * (rho X * (R0 (64 * s + 23)).eval X) = rho X * (Real.exp (-(alpha * X 0) + -(beta 7 * X 1)) * (R0 (64 * s + 23)).eval X) -/ ring
    have e2 : ∀ X, (R1 (64 * s + 31)).full alpha (beta ((64 * s + 31) % 8)) X = (R0 (64 * s + 23)).full alpha (beta 7) X := fun X => by
      --> X : ℕ → ℝ
      --> ⊢ (R1 (64 * s + 31)).full alpha (beta ((64 * s + 31) % 8)) X = (R0 (64 * s + 23)).full alpha (beta 7) X
      rw [show (64 * s + 31) % 8 = 7 by omega]
      --> ⊢ (R1 (64 * s + 31)).full alpha (beta 7) X = (R0 (64 * s + 23)).full alpha (beta 7) X
      simp [Poly.full, reg1 F hs, steps, mult, du, dv, Numerics.arg, H.2.1.eval F hs (by omega), Poly.J_eval]
    have := d.rho_pos
    --> this : 0 < rho (coords y)  ⊢ (long)
    simp only [w0 d, one_mul, H.values F hs ne g a, φX, ← mul_sum, e1, e2]; field_simp; /-> ⊢ … * (2 * ∑ i ∈ range levels, (R1 (64 * s + (24 + i))).full alpha (beta ((64 * s + (24 + i)) % 8)) (coords y) + -…) = (R0 (64 * s + 23)).full alpha (beta 7) (coords y) * (2 * ∑ i ∈ range levels, (R1 (64 * s + (24 + i))).full alpha (beta ((64 * s + (24 + i)) % 8)) (coords y) - (R0 (64 * s + 23)).full alpha (beta 7) (coords y)) -/ ring

lemma quadratic {X} (d : Dom X) (s : ℕ) (hw : ∀ m, 0 < wm Numerics.weight m) (g0 : 0 < Numerics.gap) (s0 : 0 < Numerics.scale) {w : ℝ} (h : omega X ≤ w) (a b : ℝ) :
    0 ≤ a * a * w + 2 * b * (a * (PX s X / (Numerics.scale * rho X))) + b ^ 2 * MX s X := by
  have r0 := d.rho_pos
  --> r0 : 0 < rho X
  have w0 := hw (X 0)
  --> w0 : 0 < wm Numerics.weight (X 0)
  obtain ⟨m0, -, R0, -, x, y, -⟩ := d
  --> m0 : 0 < X 0;  R0 : 0 < X 2;  x : X 3 ^ 2 < X 2;  y : X 4 ^ 2 < X 2
  have u := sub_pos.2 ((div_lt_one R0).2 x)
  --> u : 0 < 1 - X 3 ^ 2 / X 2
  have v := sub_pos.2 ((div_lt_one R0).2 y)
  --> v : 0 < 1 - X 4 ^ 2 / X 2
  simp only [MX, wη, we, one_ne_zero, if_false, omega] at h ⊢
  --> h : Numerics.gap * X 0 ^ 3 * (1 - (X 3 ^ 2 / X 2 + X 4 ^ 2 / X 2) / 2) / wm Numerics.weight (X 0) / rho X ≤ w
  --> ⊢ 0 ≤ … + b ^ 2 * (wm Numerics.weight (X 0) / X 0 ^ 3 * ((√(1 - X 3 ^ 2 / X 2))⁻¹ * (√(1 - X 4 ^ 2 / X 2))⁻¹) * (PX s X * PX s X) / rho X / (Numerics.gap * Numerics.scale ^ 2))
  have k : √(1 - X 3 ^ 2 / X 2) * √(1 - X 4 ^ 2 / X 2) ≤ 1 - (X 3 ^ 2 / X 2 + X 4 ^ 2 / X 2) / 2 := by
    linarith [Real.sq_sqrt u.le, Real.sq_sqrt v.le, sq_nonneg (√(1 - X 3 ^ 2 / X 2) - √(1 - X 4 ^ 2 / X 2))]
  rw [← Real.sqrt_pos] at u v
  --> u : 0 < √(1 - X 3 ^ 2 / X 2);  v : 0 < √(1 - X 4 ^ 2 / X 2)
  generalize √(1 - X 3 ^ 2 / X 2) = p, √(1 - X 4 ^ 2 / X 2) = q at *
  --> p q : ℝ;  u : 0 < p;  v : 0 < q;  k : p * q ≤ 1 - (X 3 ^ 2 / X 2 + X 4 ^ 2 / X 2) / 2
  --> ⊢ 0 ≤ … + b ^ 2 * (wm Numerics.weight (X 0) / X 0 ^ 3 * (p⁻¹ * q⁻¹) * (PX s X * PX s X) / rho X / (Numerics.gap * Numerics.scale ^ 2))
  obtain ⟨z, hz⟩ : ∃ z, z = Numerics.gap * X 0 ^ 3 * (p * q) / wm Numerics.weight (X 0) / rho X := ⟨_, rfl⟩
  have z0 : 0 < z := by rw [hz]; /-> ⊢ 0 < Numerics.gap * X 0 ^ 3 * (p * q) / wm Numerics.weight (X 0) / rho X -/ positivity
  have z1 : 0 ≤ w - z := sub_nonneg.2 (le_trans (by rw [hz]; gcongr) h)
  refine le_of_le_of_eq (b := a ^ 2 * (w - z) + z * (a + b * PX s X / (Numerics.scale * rho X) / z) ^ 2) (by positivity) ?_
  --> ⊢ a ^ 2 * (w - z) + z * (a + b * PX s X / (Numerics.scale * rho X) / z) ^ 2 = …
  rw [hz]; field_simp; /-> ⊢ a ^ 2 * Numerics.gap * X 0 ^ 3 * p * q * (w * wm Numerics.weight (X 0) * rho X - Numerics.gap * X 0 ^ 3 * p * q) * Numerics.scale ^ 2 + (a * Numerics.gap * X 0 ^ 3 * p * q * Numerics.scale + wm Numerics.weight (X 0) * b * PX s X) ^ 2 = wm Numerics.weight (X 0) * (a * Numerics.gap * X 0 ^ 3 * p * q * Numerics.scale * (a * w * rho X * Numerics.scale + b * PX s X * 2) + wm Numerics.weight (X 0) * b ^ 2 * PX s X ^ 2) -/ ring

def masses : Fin 4 → ℝ := ![firstQuarkMass, secondQuarkMass, antiquarkMass, 1]

structure Setup (μ ν : Fin 4 → ℝ) (C D : Cert) : Prop where
  pos : ∀ p, 0 < masses p
  mu : (fun p => 1 / (2 * masses p)) = μ
  nu : swm μ = ν
  lam : D.lam = C.lam
  c : D.c = C.c
  B : ∀ X, quadX D.B X = quadX (swB C.B) X
  l0 : LinkW 0 μ C
  l1 : LinkW (sides - 1) ν D
  w : ∀ m, 0 < wm Numerics.weight m

variable {μ ν : Fin 4 → ℝ} {C D : Cert}
lemma Setup.claim (S : Setup μ ν C D) (E : ℝ) : Claim E ↔ Nonneg μ (pot E) := S.mu ▸ claim_iff masses S.pos E
lemma Setup.nonneg (S : Setup μ ν C D) (p) : 0 ≤ μ p := by have := S.pos p; rw [← S.mu]; /-> this : 0 < masses p  ⊢ 0 ≤ (fun p => 1 / (2 * masses p)) p -/ positivity

theorem Setup.plain (S : Setup μ ν C D) (F : Facts) (l0 : C.lam = 0) (g0 : Numerics.gap = 0) : Claim Numerics.energy := by
  have s0 := F.1.2.2.2.1
  --> s0 : 0 < sides
  refine (S.claim _).2 (barta S.nonneg (pot_tame _) (W_sob F) (ae_two (fun y g a d => ?_) fun y n g a d => ?_))
  --> y : Y;  g : Good y;  a : y ∈ Side;  d : Dom (coords y)
  --> ⊢ 0 ≤ localEnergy μ (pot Numerics.energy) (glue (Wf 0) (Wf (sides - 1))) y
  · simpa [glue_local, two, a, l0, omega, g0] using (S.l0.pointwise F s0 S.w g a d).2
  --> y : Y;  n : y ∉ Side;  g : Good (sw y);  a : sw y ∈ Side;  d : Dom (coords (sw y))
  --> ⊢ 0 ≤ localEnergy μ (pot Numerics.energy) (glue (Wf 0) (Wf (sides - 1))) y
  · simpa [glue_local, two, n, S.lam, l0, omega, g0, S.nu] using (S.l1.pointwise F (by omega) S.w g a d).2

theorem Setup.sharp (S : Setup μ ν C D) (F : Facts) {A} (G : Gaussian μ C.lam A C.B) (f0 : C.flag = 1) (f1 : D.flag = 1)
    (t0 : LinkT 0 μ) (t1 : LinkT (sides - 1) ν) (hl : levels ≠ 0) : Claim Numerics.energy ∧ (Numerics.upper ≠ 0 → ¬ Claim Numerics.upper) := by
  have ⟨⟨_, hL, hK, s0, _⟩, _, _, _, _, _, _, _, _, _, _, fin, _⟩ := F
  --> left✝¹⁰ : 0 < alpha;  hL : 0 < Lm;  hK : 0 < Lq;  s0 : 0 < sides
  --> right✝¹ : sides < 3 ∧ levels < 8 ∧ Numerics.energy ≤ Numerics.ceiling ∧ ∀ l < 8, 0 < beta l
  --> left✝⁹ : ∀ h < 64 * sides, ∀ c < nch h, Numerics.owner (first h + c) = h
  --> left✝⁸ : ∀ s < sides, nch (64 * s) = 1 ∧ nj (64 * s) = 1 ∧ nk (64 * s) = 1 ∧ T0 (first (64 * s)) 0 0 = 1 ∧ ∀ v < 4, expo (first (64 * s)) v = 0
  --> left✝⁷ : ∀ l < levels, Numerics.paired (16 + l) (mate (16 + l)) = 1 ∧ ∀ c < nch (16 + l), Numerics.mirror (first (mate (16 + l)) + Numerics.mirror (first (16 + l) + c)) = c
  --> left✝⁶ : Numerics.paired 1 (mate 1) = 1 ∧ ∀ c < nch 1, ↑(Numerics.degree (first 1 + c)) * Numerics.Wedge c 0 = 0 ∧ ∀ j < nj 1, T0 (first 1 + c) j 0 = Numerics.Wedge c j ∧ T0 (first (mate 1) + Numerics.mirror (first 1 + c)) j 0 = Numerics.Wedge c j ∧ T0 (first 1 + c) j 1 + T0 (first (mate 1) + Numerics.mirror (first 1 + c)) j 1 = Lq / Lm * (Numerics.Wlag c (j + 1) - Numerics.Wlag c j)
  --> left✝⁵ : ∀ s < sides, ∀ c < nch (64 * s + 1), expo (first (64 * s + 1) + c) 3 = 0
  --> left✝⁴ : ∀ s < sides, ∀ r < 64, ∀ n < steps r, Numerics.fits s (mult r n) (du r n) (dv r n) (64 * s + Numerics.arg r n) (64 * s + r) = 1
  --> left✝³ : ∀ s < sides, ∀ n < 8, Numerics.fits s (if n < 5 then n else 37 + n) 6 6 (64 * s + (n + 2)) (64 * s + 11) = 1
  --> left✝² : ∀ s < sides, ∀ o < 2, Numerics.nonneg s o (64 * s + (10 + o)) = 1
  --> fin : levels = 0 ∨ 0 < Numerics.gap ∧ 0 < Numerics.scale ∧ (Numerics.variance 0 + Numerics.variance (sides - 1)) / (Numerics.gap * Numerics.scale ^ 2) < (Numerics.mean 0 + Numerics.mean (sides - 1)) / Numerics.scale ∧ (Numerics.upper = 0 ∨ Numerics.energy < Numerics.upper ∧ (Numerics.mean 0 + Numerics.mean (sides - 1)) / Numerics.scale < (Numerics.upper - Numerics.energy) * (Numerics.mass 0 + Numerics.mass (sides - 1)))
  --> right✝ : True
  obtain ⟨g0, c0, lo, hi⟩ := fin.resolve_left hl
  --> g0 : 0 < Numerics.gap;  c0 : 0 < Numerics.scale
  --> lo : (Numerics.variance 0 + Numerics.variance (sides - 1)) / (Numerics.gap * Numerics.scale ^ 2) < (Numerics.mean 0 + Numerics.mean (sides - 1)) / Numerics.scale
  --> hi : Numerics.upper = 0 ∨ Numerics.energy < Numerics.upper ∧ (Numerics.mean 0 + Numerics.mean (sides - 1)) / Numerics.scale < (Numerics.upper - Numerics.energy) * (Numerics.mass 0 + Numerics.mass (sides - 1))
  have s1 : sides - 1 < sides := by omega
  obtain ⟨δ, δ0, φ⟩ := phi_sob F
  --> δ : ℝ;  δ0 : 0 < δ;  φ : Sob2 δ (glue (phi 0) (phi (sides - 1)))
  obtain ⟨v0, m0, u0, n0⟩ := t0.integrals F s0 c0.ne'
  --> v0 : Has (volume.restrict Side) (fun y => MX 0 (coords y)) (sphere * (2 * Real.pi) ^ 2 * (Numerics.variance 0 / (Numerics.gap * Numerics.scale ^ 2)))
  --> m0 : Has (volume.restrict Side) (fun y => (phi 0).f y * resid μ (pot Numerics.energy) (phi 0) y) (sphere * (2 * Real.pi) ^ 2 * (Numerics.mean 0 / Numerics.scale))
  --> u0 : Y → ℝ
  --> n0 : Has (volume.restrict Side) (fun y => u0 y * (2 * (phi 0).f y - u0 y)) (sphere * (2 * Real.pi) ^ 2 * Numerics.mass 0)
  obtain ⟨v1, m1, u1, n1⟩ := t1.integrals F s1 c0.ne'
  --> v1 : Has (volume.restrict Side) (fun y => MX (sides - 1) (coords y)) (sphere * (2 * Real.pi) ^ 2 * (Numerics.variance (sides - 1) / (Numerics.gap * Numerics.scale ^ 2)))
  --> m1 : Has (volume.restrict Side) (fun y => (phi (sides - 1)).f y * resid ν (pot Numerics.energy) (phi (sides - 1)) y) (sphere * (2 * Real.pi) ^ 2 * (Numerics.mean (sides - 1) / Numerics.scale))
  --> u1 : Y → ℝ
  --> n1 : Has (volume.restrict Side) (fun y => u1 y * (2 * (phi (sides - 1)).f y - u1 y)) (sphere * (2 * Real.pi) ^ 2 * Numerics.mass (sides - 1))
  have k0 : 0 < sphere * (2 * Real.pi) ^ 2 := by have := sphere_pos; /-> this : 0 < sphere -/ positivity
  generalize sphere * (2 * Real.pi) ^ 2 = k at *
  --> k : ℝ;  v0 : Has (volume.restrict Side) (fun y => MX 0 (coords y)) (k * …)
  --> m0 : Has (volume.restrict Side) … (k * (Numerics.mean 0 / Numerics.scale))
  --> n0 : Has (volume.restrict Side) (fun y => u0 y * (2 * (phi 0).f y - u0 y)) (k * Numerics.mass 0)
  --> v1 : Has (volume.restrict Side) … (k * …);  m1 : Has (volume.restrict Side) … (k * …)
  --> n1 : Has (volume.restrict Side) … (k * Numerics.mass (sides - 1));  k0 : 0 < k
  have mean := (m0.two m1).congr (g := fun y => (glue (phi 0) (phi (sides - 1))).f y * resid μ (pot Numerics.energy) (glue (phi 0) (phi (sides - 1))) y)
    (fun y => by rw [glue_resid, S.nu]; simp only [glue, two]; split_ifs <;> rfl) rfl
  --> mean : Has volume (fun y => (glue (phi 0) (phi (sides - 1))).f y * resid μ (pot Numerics.energy) (glue (phi 0) (phi (sides - 1))) y) (k * (Numerics.mean 0 / Numerics.scale) + k * (Numerics.mean (sides - 1) / Numerics.scale))
  rw [S.claim, S.claim]
  --> ⊢ Nonneg μ (pot Numerics.energy) ∧ (Numerics.upper ≠ 0 → ¬Nonneg μ (pot Numerics.upper))
  constructor
  --> ⊢ Nonneg μ (pot Numerics.energy)
  · obtain ⟨b0, h0⟩ := W_bounded (R0 (64 * 0 + 1)) hL hK
    --> b0 : ℝ;  h0 : ∀ y ∈ Side, |(Fn.comp (R0 (64 * 0 + 1)) (chartW Lm Lq)).f y| ≤ b0
    obtain ⟨b1, h1⟩ := W_bounded (R0 (64 * (sides - 1) + 1)) hL hK
    --> b1 : ℝ;  h1 : ∀ y ∈ Side, |(Fn.comp (R0 (64 * (sides - 1) + 1)) (chartW Lm Lq)).f y| ≤ b1
    have p0 := fun y => S.l0.pointwise (y := y) F s0 S.w
    --> p0 : ∀ (y : Y), Good y → y ∈ Side → Dom (coords y) → (C.flag = 1 → 0 ≤ C.c + quad C.B y - 2 * (Wf 0).f y) ∧ (0 ≤ C.lam → omega (coords y) ≤ localEnergy μ (pot Numerics.energy) (Wf 0) y + C.lam * Real.exp (-(C.c + quad C.B y - 2 * (Wf 0).f y)))
    have eB : ∀ {y}, Good y → quad D.B y = quad (swB C.B) y := fun g => by rw [g.quad, g.quad, S.B]
    have p1 := fun y g => eB g ▸ S.l1.pointwise (y := y) F s1 S.w g
    --> p1 : ∀ (y : Y), Good y → y ∈ Side → Dom (coords y) → (D.flag = 1 → 0 ≤ D.c + quad (swB C.B) y - 2 * (Wf (sides - 1)).f y) ∧ (0 ≤ D.lam → omega (coords y) ≤ localEnergy ν (pot Numerics.energy) (Wf (sides - 1)) y + D.lam * Real.exp (-(D.c + quad (swB C.B) y - 2 * (Wf (sides - 1)).f y)))
    simp only [S.lam, S.c] at p1
    --> p1 : ∀ (y : Y), Good y → y ∈ Side → Dom (coords y) → (D.flag = 1 → 0 ≤ C.c + quad (swB C.B) y - 2 * (Wf (sides - 1)).f y) ∧ (0 ≤ C.lam → omega (coords y) ≤ … + C.lam * Real.exp (-(C.c + quad (swB C.B) y - 2 * (Wf (sides - 1)).f y)))
    refine temple S.nonneg δ0 (pot_tame _) (W_sob F) (C := max b0 b1) (fun y => ?_) (c := C.c) G (ae_two (fun y g a d => ?_) fun y n g a d => ?_) φ (v0.two v1).1 ?_
      (ae_two (fun y g a d => ?_) fun y n g a d => ?_)
    --> y : Y  ⊢ (glue (Wf 0) (Wf (sides - 1))).f y ≤ max b0 b1
    · simp only [glue, two]; split_ifs with h
      --> h : y ∈ Side  ⊢ (Wf 0).f y ≤ max b0 b1
      exacts [le_max_of_le_left (le_of_abs_le (h0 y h)), le_max_of_le_right (le_of_abs_le (h1 _ (sw_side h)))]
    --> y : Y;  g : Good y;  a : y ∈ Side;  d : Dom (coords y)
    --> ⊢ 0 ≤ C.c + quad C.B y - 2 * (glue (Wf 0) (Wf (sides - 1))).f y
    · simpa only [glue, two, a, if_true] using (p0 _ g a d).1 f0
    --> y : Y;  n : y ∉ Side;  g : Good (sw y);  a : sw y ∈ Side;  d : Dom (coords (sw y))
    --> ⊢ 0 ≤ C.c + quad C.B y - 2 * (glue (Wf 0) (Wf (sides - 1))).f y
    · simpa only [glue, two, n, if_false, quad_sw] using (p1 _ g a d).1 f1
    --> ⊢ ∫ (y : Y), two (fun y => MX 0 (coords y)) (fun y => MX (sides - 1) (coords y)) y < ∫ (y : Y), (glue (phi 0) (phi (sides - 1))).f y * resid μ (pot Numerics.energy) (glue (phi 0) (phi (sides - 1))) y
    · rw [mean.2, (v0.two v1).2]; /-> ⊢ k * (Numerics.variance 0 / (Numerics.gap * Numerics.scale ^ 2)) + k * (Numerics.variance (sides - 1) / (Numerics.gap * Numerics.scale ^ 2)) < k * (Numerics.mean 0 / Numerics.scale) + k * (Numerics.mean (sides - 1) / Numerics.scale) -/ simpa only [← mul_add, ← add_div] using mul_lt_mul_of_pos_left lo k0
    --> y : Y;  g : Good y;  a : y ∈ Side;  d : Dom (coords y)
    --> ⊢ ∀ (a b : ℝ), 0 ≤ a * a * (localEnergy μ (pot Numerics.energy) (glue (Wf 0) (Wf (sides - 1))) y + C.lam * Real.exp (-(C.c + quad C.B y - 2 * (glue (Wf 0) (Wf (sides - 1))).f y))) + 2 * b * (a * resid μ (pot Numerics.energy) (glue (phi 0) (phi (sides - 1))) y) + b ^ 2 * two (fun y => MX 0 (coords y)) (fun y => MX (sides - 1) (coords y)) y
    · rw [glue_local, glue_resid]; simp only [glue, two, a, if_true, t0.values F s0 c0.ne' g a]
      --> ⊢ ∀ (a b : ℝ), 0 ≤ a * a * (localEnergy μ (pot Numerics.energy) (Wf 0) y + C.lam * Real.exp (-(C.c + quad C.B y - 2 * (Wf 0).f y))) + 2 * b * (a * (PX 0 (coords y) / (Numerics.scale * rho (coords y)))) + b ^ 2 * MX 0 (coords y)
      exact quadratic d _ S.w g0 c0 ((p0 _ g a d).2 G.pos)
    --> y : Y;  n : y ∉ Side;  g : Good (sw y);  a : sw y ∈ Side;  d : Dom (coords (sw y))
    --> ⊢ ∀ (a b : ℝ), 0 ≤ a * a * (localEnergy μ (pot Numerics.energy) (glue (Wf 0) (Wf (sides - 1))) y + C.lam * Real.exp (-(C.c + quad C.B y - 2 * (glue (Wf 0) (Wf (sides - 1))).f y))) + 2 * b * (a * resid μ (pot Numerics.energy) (glue (phi 0) (phi (sides - 1))) y) + b ^ 2 * two (fun y => MX 0 (coords y)) (fun y => MX (sides - 1) (coords y)) y
    · rw [glue_local, glue_resid, S.nu, ← quad_sw]; simp only [glue, two, n, if_false, t1.values F s1 c0.ne' g a]
      --> ⊢ ∀ (a b : ℝ), 0 ≤ a * a * (localEnergy ν (pot Numerics.energy) (Wf (sides - 1)) (sw y) + C.lam * Real.exp (-(C.c + quad (swB C.B) (sw y) - 2 * (Wf (sides - 1)).f (sw y)))) + 2 * b * (a * (PX (sides - 1) (coords (sw y)) / (Numerics.scale * rho (coords (sw y))))) + b ^ 2 * MX (sides - 1) (coords (sw y))
      exact quadratic d _ S.w g0 c0 ((p1 _ g a d).2 G.pos)
  --> ⊢ Numerics.upper ≠ 0 → ¬Nonneg μ (pot Numerics.upper)
  · intro ne N
    --> ne : Numerics.upper ≠ 0;  N : Nonneg μ (pot Numerics.upper)  ⊢ False
    obtain ⟨lt, hi⟩ := hi.resolve_left ne
    --> lt : Numerics.energy < Numerics.upper
    --> hi : (Numerics.mean 0 + Numerics.mean (sides - 1)) / Numerics.scale < (Numerics.upper - Numerics.energy) * (Numerics.mass 0 + Numerics.mass (sides - 1))
    have h := N.sob S.nonneg (pot_tame _) (pot_cont _) φ.toSob δ0
    --> h : 0 ≤ ∫ (y : Y), energy μ (pot Numerics.upper) (glue (phi 0) (phi (sides - 1))).f (glue (phi 0) (phi (sides - 1))).d y
    rw [φ.energy_eq μ δ0 (pot_tame _)] at h
    --> h : 0 ≤ ∫ (y : Y), (glue (phi 0) (phi (sides - 1))).f y * resid μ (pot Numerics.upper) (glue (phi 0) (phi (sides - 1))) y
    have b := mean.add ((n0.two n1).mul (Numerics.energy - Numerics.upper))
    have := h.trans (integral_mono (Tame.integrable (φ.t.mul ((φ.tame_resid μ (pot_tame _)).weaken δ0.le)) δ0) b.1 fun y => by
      --> y : Y
      --> ⊢ (glue (phi 0) (phi (sides - 1))).f y * resid μ (pot Numerics.upper) (glue (phi 0) (phi (sides - 1))) y ≤ (glue (phi 0) (phi (sides - 1))).f y * resid μ (pot Numerics.energy) (glue (phi 0) (phi (sides - 1))) y + (Numerics.energy - Numerics.upper) * two (fun y => u0 y * (2 * (phi 0).f y - u0 y)) (fun y => u1 y * (2 * (phi (sides - 1)).f y - u1 y)) y
      simp only [resid, pot, glue, two]; split_ifs
      --> h✝ : y ∈ Side
      --> ⊢ (phi 0).f y * ((phi 0).f y * (min (len 0 y + len 1 y) (len 2 y + len 3 y) - Numerics.upper) - trace μ ((phi 0).dd y)) ≤ (phi 0).f y * ((phi 0).f y * (min (len 0 y + len 1 y) (len 2 y + len 3 y) - Numerics.energy) - trace μ ((phi 0).dd y)) + (Numerics.energy - Numerics.upper) * (u0 y * (2 * (phi 0).f y - u0 y))
      · linarith [mul_nonneg (sub_pos.2 lt).le (sq_nonneg ((phi 0).f y - u0 y))]
      --> h✝ : y ∉ Side  ⊢ (long)
      · linarith [mul_nonneg (sub_pos.2 lt).le (sq_nonneg ((phi (sides - 1)).f (sw y) - u1 (sw y)))])
    --> this : 0 ≤ ∫ (x : Y), (glue (phi 0) (phi (sides - 1))).f x * resid μ (pot Numerics.energy) (glue (phi 0) (phi (sides - 1))) x + (Numerics.energy - Numerics.upper) * two (fun y => u0 y * (2 * (phi 0).f y - u0 y)) (fun y => u1 y * (2 * (phi (sides - 1)).f y - u1 y)) x
    rw [b.2] at this
    --> this : 0 ≤ k * (Numerics.mean 0 / Numerics.scale) + k * (Numerics.mean (sides - 1) / Numerics.scale) + (Numerics.energy - Numerics.upper) * (k * Numerics.mass 0 + k * Numerics.mass (sides - 1))
    rw [add_div] at hi
    --> hi : Numerics.mean 0 / Numerics.scale + Numerics.mean (sides - 1) / Numerics.scale < …
    linarith [mul_lt_mul_of_pos_left hi k0]

end FF
end

/-! # This system -/
noncomputable section
namespace FF
set_option maxHeartbeats 20000000
set_option maxRecDepth 100000
def mu0 : Fin 4 → ℝ := ![(1 / 2), (1 / 2), (1 / 2), (1 / 2)]
def cert0 : Cert := ⟨(137 / 256), (-63867 / 2048), 1, 1, ![![(5841 / 4096), (0), (0)], ![(0), (8491 / 8192), (0)], ![(0), (0), (8491 / 8192)]], 2, fun σ a τ b => 290 * σ ^ (0:ℕ) * a ^ (5:ℕ) * τ ^ (1:ℕ) * b ^ (3:ℕ) + 826 * σ ^ (1:ℕ) * a ^ (4:ℕ) * τ ^ (0:ℕ) * b ^ (4:ℕ) + 4657 * σ ^ (1:ℕ) * a ^ (4:ℕ) * τ ^ (1:ℕ) * b ^ (3:ℕ) + 919 * σ ^ (2:ℕ) * a ^ (3:ℕ) * τ ^ (0:ℕ) * b ^ (4:ℕ) + 2105 * σ ^ (2:ℕ) * a ^ (3:ℕ) * τ ^ (1:ℕ) * b ^ (3:ℕ)⟩
theorem w0_5 : LinkAt 0 mu0 cert0 5 := .of 2 0 [⟨-1, 0, 2, 2, 1, 0, 0, 0, 7, 0, 0, 1, 0⟩, ⟨1, 0, 2, 2, 1, 2, 0, 0, 7, 0, 0, 1, 0⟩, ⟨-4, 0, 3, 1, 1, 0, 0, 0, 6, 1, 0, 1, 0⟩, ⟨4, 0, 3, 1, 1, 2, 0, 0, 6, 1, 0, 1, 0⟩, ⟨-4, 0, 4, 0, 1, 0, 0, 0, 5, 2, 0, 1, 0⟩, ⟨4, 0, 4, 0, 1, 0, 2, 0, 5, 2, 0, 1, 0⟩, ⟨4, 0, 4, 0, 1, 2, 0, 0, 5, 2, 0, 1, 0⟩, ⟨-4, 0, 4, 0, 1, 2, 2, 0, 5, 2, 0, 1, 0⟩] (by decide +kernel) (by link_w mu0 cert0)
theorem w0_6 : LinkAt 0 mu0 cert0 6 := .of 0 0 [] (by decide +kernel) (by link_w mu0 cert0)

-- Left out here: 34 repetitive declarations (w0_7, w0_8, w0_9, …, w0_40).
theorem w0_41 : LinkAt 0 mu0 cert0 41 := .of 2 0 [⟨-1, 0, 0, 0, 1, 0, 0, 0, 2, 2, 0, 0, 0⟩] (by decide +kernel) (by link_w mu0 cert0)
theorem w0_42 : LinkAt 0 mu0 cert0 42 := .of 1 0 [⟨-1, 0, 0, 0, 0, 0, 0, 0, 0, 0, 0, 0, 0⟩] (by decide +kernel) (by link_w mu0 cert0)
theorem w0_43 : LinkAt 0 mu0 cert0 43 := .of 1 0 [⟨1, 0, 0, 0, 0, 0, 0, 0, 0, 0, 0, 0, 2⟩] (by decide +kernel) (by link_w mu0 cert0)
theorem w0_44 : LinkAt 0 mu0 cert0 44 := .of 1 0 [⟨1, 0, 0, 0, 0, 0, 0, 0, 0, 0, 0, 0, 3⟩] (by decide +kernel) (by link_w mu0 cert0)
theorem w0_49 : LinkAt 0 mu0 cert0 49 := …  -- left out, as it's much like another proof
theorem w0_50 : LinkAt 0 mu0 cert0 50 := …  -- left out, as it's much like another proof
theorem w0_51 : LinkAt 0 mu0 cert0 51 := …  -- left out, as it's much like another proof
theorem linkW0 : LinkW 0 mu0 cert0 := by
  refine ⟨by norm_num [cert0], fun σ a τ b _ _ _ _ => by simp only [cert0] <;> positivity,
    .of 1 0 [⟨1, 0, 0, 0, 0, 0, 0, 0, 0, 0, 0, 0, 0⟩, ⟨-1, 0, 1, 0, 0, 0, 0, 0, 0, 0, 0, 0, 0⟩] (by decide +kernel) (by link_t mu0), .of 1 0 [⟨1, 0, 0, 0, 0, 0, 0, 0, 0, 0, 0, 0, 0⟩, ⟨-1, 0, 0, 1, 0, 0, 0, 0, 0, 0, 0, 0, 0⟩] (by decide +kernel) (by link_t mu0), w0_49, w0_50, w0_51, fun p _ _ => ?_⟩
  --> p : ℕ;  x✝¹ : 5 ≤ p;  x✝ : p < 45  ⊢ LinkAt 0 mu0 cert0 p
  interval_cases p
  --> x✝¹ : 5 ≤ 5;  x✝ : 5 < 45  ⊢ LinkAt 0 mu0 cert0 5
  exacts [w0_5, w0_6, w0_7, w0_8, w0_9, w0_10, w0_11, w0_12, w0_13, w0_14, w0_15, w0_16, w0_17, w0_18, w0_19, w0_20, w0_21, w0_22, w0_23, w0_24, w0_25, w0_26, w0_27, w0_28, w0_29, w0_30, w0_31, w0_32, w0_33, w0_34, w0_35, w0_36, w0_37, w0_38, w0_39, w0_40, w0_41, w0_42, w0_43, w0_44]
theorem t0_0_0 : Spells 0 (64 + 49 * 0 + 0) (trialTarget mu0 0 0) := …  -- left out, as it's much like another proof
theorem t0_0_1 : Spells 0 (64 + 49 * 0 + 1) (trialTarget mu0 0 1) := .of 0 0 [] (by decide +kernel) (by link_t mu0)

-- Left out here: 47 repetitive declarations (t0_0_2, t0_0_3, t0_0_4, …, t0_0_48).
theorem t0_1_0 : Spells 0 (64 + 49 * 1 + 0) (trialTarget mu0 1 0) := t0_0_0.again 1 (by decide +kernel)

-- Left out here: 195 repetitive declarations (t0_1_1, t0_1_2, t0_1_3, …, t0_4_48).
theorem linkT0 : LinkT 0 mu0 := by
  refine ⟨.of 1 0 [⟨1, 0, 2, 2, 0, 0, 0, 0, 0, 0, 0, 0, 0⟩, ⟨-1, 0, 2, 2, 0, 2, 0, 0, 0, 0, 0, 0, 0⟩, ⟨2, 0, 3, 1, 0, 0, 0, 0, 0, 0, 0, 0, 0⟩, ⟨-2, 0, 3, 1, 0, 2, 0, 0, 0, 0, 0, 0, 0⟩, ⟨1, 0, 4, 0, 0, 0, 0, 0, 0, 0, 0, 0, 0⟩, ⟨-1, 0, 4, 0, 0, 0, 2, 0, 0, 0, 0, 0, 0⟩, ⟨-1, 0, 4, 0, 0, 2, 0, 0, 0, 0, 0, 0, 0⟩, ⟨1, 0, 4, 0, 0, 2, 2, 0, 0, 0, 0, 0, 0⟩] (by decide +kernel) (by link_t mu0), .of 1 0 [⟨1, 0, 0, 0, 0, 0, 0, 0, 0, 0, 0, 0, 0⟩] (by decide +kernel) (by link_t mu0), fun l (_ : l < 5) n _ => ?_⟩
  --> l : ℕ;  x✝¹ : l < 5;  n : ℕ;  x✝ : n < 49  ⊢ Spells 0 (64 + 49 * l + n) (trialTarget mu0 l n)
  interval_cases l <;> interval_cases n
  exacts [t0_0_0, t0_0_1, t0_0_2, t0_0_3, t0_0_4, t0_0_5, t0_0_6, t0_0_7, t0_0_8, t0_0_9, t0_0_10, t0_0_11, t0_0_12, t0_0_13, t0_0_14, t0_0_15, t0_0_16, t0_0_17, t0_0_18, t0_0_19, t0_0_20, t0_0_21, t0_0_22, t0_0_23, t0_0_24, t0_0_25, t0_0_26, t0_0_27, t0_0_28, t0_0_29, t0_0_30, t0_0_31, t0_0_32, t0_0_33, t0_0_34, t0_0_35, t0_0_36, t0_0_37, t0_0_38, t0_0_39, t0_0_40, t0_0_41, t0_0_42, t0_0_43, t0_0_44, t0_0_45, t0_0_46, t0_0_47, t0_0_48, t0_1_0, t0_1_1, t0_1_2, t0_1_3, t0_1_4, t0_1_5, t0_1_6, t0_1_7, t0_1_8, t0_1_9, t0_1_10, t0_1_11, t0_1_12, t0_1_13, t0_1_14, t0_1_15, t0_1_16, t0_1_17, t0_1_18, t0_1_19, t0_1_20, t0_1_21, t0_1_22, t0_1_23, t0_1_24, t0_1_25, t0_1_26, t0_1_27, t0_1_28, t0_1_29, t0_1_30, t0_1_31, t0_1_32, t0_1_33, t0_1_34, t0_1_35, t0_1_36, t0_1_37, t0_1_38, t0_1_39, t0_1_40, t0_1_41, t0_1_42, t0_1_43, t0_1_44, t0_1_45, t0_1_46, t0_1_47, t0_1_48, t0_2_0, t0_2_1, t0_2_2, t0_2_3, t0_2_4, t0_2_5, t0_2_6, t0_2_7, t0_2_8, t0_2_9, t0_2_10, t0_2_11, t0_2_12, t0_2_13, t0_2_14, t0_2_15, t0_2_16, t0_2_17, t0_2_18, t0_2_19, t0_2_20, t0_2_21, t0_2_22, t0_2_23, t0_2_24, t0_2_25, t0_2_26, t0_2_27, t0_2_28, t0_2_29, t0_2_30, t0_2_31, t0_2_32, t0_2_33, t0_2_34, t0_2_35, t0_2_36, t0_2_37, t0_2_38, t0_2_39, t0_2_40, t0_2_41, t0_2_42, t0_2_43, t0_2_44, t0_2_45, t0_2_46, t0_2_47, t0_2_48, t0_3_0, t0_3_1, t0_3_2, t0_3_3, t0_3_4, t0_3_5, t0_3_6, t0_3_7, t0_3_8, t0_3_9, t0_3_10, t0_3_11, t0_3_12, t0_3_13, t0_3_14, t0_3_15, t0_3_16, t0_3_17, t0_3_18, t0_3_19, t0_3_20, t0_3_21, t0_3_22, t0_3_23, t0_3_24, t0_3_25, t0_3_26, t0_3_27, t0_3_28, t0_3_29, t0_3_30, t0_3_31, t0_3_32, t0_3_33, t0_3_34, t0_3_35, t0_3_36, t0_3_37, t0_3_38, t0_3_39, t0_3_40, t0_3_41, t0_3_42, t0_3_43, t0_3_44, t0_3_45, t0_3_46, t0_3_47, t0_3_48, t0_4_0, t0_4_1, t0_4_2, t0_4_3, t0_4_4, t0_4_5, t0_4_6, t0_4_7, t0_4_8, t0_4_9, t0_4_10, t0_4_11, t0_4_12, t0_4_13, t0_4_14, t0_4_15, t0_4_16, t0_4_17, t0_4_18, t0_4_19, t0_4_20, t0_4_21, t0_4_22, t0_4_23, t0_4_24, t0_4_25, t0_4_26, t0_4_27, t0_4_28, t0_4_29, t0_4_30, t0_4_31, t0_4_32, t0_4_33, t0_4_34, t0_4_35, t0_4_36, t0_4_37, t0_4_38, t0_4_39, t0_4_40, t0_4_41, t0_4_42, t0_4_43, t0_4_44, t0_4_45, t0_4_46, t0_4_47, t0_4_48]
theorem setup : Setup mu0 mu0 cert0 cert0 := by
  refine ⟨?_, ?_, ?_, rfl, rfl, ?_, linkW0, linkW0, fun m => ?_⟩
  --> ⊢ ∀ (p : Fin 4), 0 < masses p
  · intro p; /-> p : Fin 4 -/ fin_cases p <;> norm_num [masses, firstQuarkMass, secondQuarkMass, antiquarkMass]
  --> ⊢ (fun p => 1 / (2 * masses p)) = mu0
  · ext p; /-> p : Fin 4  ⊢ 1 / (2 * masses p) = mu0 p -/ fin_cases p <;> norm_num [mu0, masses, firstQuarkMass, secondQuarkMass, antiquarkMass]
  --> ⊢ swm mu0 = mu0
  · ext p; /-> p : Fin 4  ⊢ swm mu0 p = mu0 p -/ fin_cases p <;> rfl
  --> ⊢ ∀ (X : ℕ → ℝ), quadX cert0.B X = quadX (swB cert0.B) X
  · intro X; /-> X : ℕ → ℝ -/ simp only [quadX, swB, cert0, cert0, Fin.sum_univ_three, Matrix.cons_val] <;> ring
  --> m : ℝ  ⊢ 0 < wm Numerics.weight m
  · norm_num [wm, Finset.sum_range_succ, Numerics.weight] <;> linarith [sq_nonneg (2 * (3 / 64) * m + (-3 / 8))]
theorem gaussian : Gaussian mu0 cert0.lam ![![(4096 / 5841), (0), (0)], ![(0), (8192 / 8491), (0)], ![(0), (0), (8192 / 8491)]] cert0.B := by
  refine ⟨by norm_num [cert0], fun i j => ?_, fun i j => ?_, fun a => ?_⟩
  --> i j : Fin 3  ⊢ ∑ k, cert0.B i k * … j k = if i = j then 1 else 0
  iterate 2 · fin_cases i <;> fin_cases j <;> simp [cert0, Fin.sum_univ_three] <;> norm_num
  --> a : Fin 3 → ℝ
  --> ⊢ cert0.lam / 0.999 * ∑ j, (∑ k, … j k * a k) ^ 2 ≤ ∑ p, mu0 p * (∑ k, eps p k * a k) ^ 2
  simp only [cert0, mu0, eps, Fin.sum_univ_three, Fin.sum_univ_four, Matrix.cons_val]
  --> ⊢ 137 / 256 / 0.999 * ((4096 / 5841 * a 0 + 0 * a 1 + 0 * a 2) ^ 2 + (0 * a 0 + 8192 / 8491 * a 1 + 0 * a 2) ^ 2 + (0 * a 0 + 0 * a 1 + 8192 / 8491 * a 2) ^ 2) ≤ 1 / 2 * (1 / 2 * a 0 + 1 / 2 * a 1 + 1 / 2 * a 2) ^ 2 + 1 / 2 * (1 / 2 * a 0 + -1 / 2 * a 1 + -1 / 2 * a 2) ^ 2 + 1 / 2 * (-1 / 2 * a 0 + -1 / 2 * a 1 + 1 / 2 * a 2) ^ 2 + 1 / 2 * (-1 / 2 * a 0 + 1 / 2 * a 1 + -1 / 2 * a 2) ^ 2
  linarith [sq_nonneg ((1) * a 0 + (0) * a 1 + (0) * a 2), sq_nonneg ((1) * a 1 + (0) * a 2), sq_nonneg ((1) * a 2)]
end FF
end

theorem main : Facts → Claim (4.6325373772623849) ∧ ¬Claim (4.6325373772674069) := by
  intro F
  --> F : Facts
  rw [← show Numerics.energy = 4.6325373772623849 by norm_num [Numerics.energy], ← show Numerics.upper = 4.6325373772674069 by norm_num [Numerics.upper]]
  --> ⊢ Claim Numerics.energy ∧ ¬Claim Numerics.upper
  exact (FF.setup.sharp F FF.gaussian rfl rfl FF.linkT0 FF.linkT0 (by decide)).imp id fun h => h (by norm_num [Numerics.upper])
```
